# Entropy of matchings of the stacked triangular lattice: bounds proved in Lean

## Problem

In the stacked triangular lattice, two sites of Z³ are joined by a bond if they differ by ±(1,0,0), ±(0,1,0), ±(1,1,0) or ±(0,0,1). Let N(L) be the number of matchings of an L by L by L block: sets of its bonds, of any size, no two of which share a site. The number is the monomer-dimer entropy per site: the limit of log N(L) / L³, with the natural logarithm.

## Result

The exact value is between 0.878653781431031456732043 and 0.878653781431031457662550. The gap is 1.1e-18 of its size. This result is probabilistic: some of the numerical facts use random numbers, and the proof shows that the chance of a false bound passing is at most 10⁻⁹.

## The claim in Lean 4

```lean
import Mathlib

namespace Problem

noncomputable section

abbrev Site := ℤ × ℤ × ℤ

def cube (L : ℕ) : Finset Site :=
  Finset.Ico (0 : ℤ) L ×ˢ Finset.Ico (0 : ℤ) L ×ˢ Finset.Ico (0 : ℤ) L

def steps : Finset Site := {(1, 0, 0), (0, 1, 0), (1, 1, 0), (0, 0, 1)}

/-- `fromRel` makes the relation symmetric. -/
def grid (L : ℕ) : SimpleGraph (cube L) := SimpleGraph.fromRel fun x y => y.val - x.val ∈ steps

def count (L : ℕ) : ℕ :=
  Nat.card {G : SimpleGraph (cube L) // G ≤ grid L ∧ ∀ x y z, G.Adj x y → G.Adj x z → y = z}

end

end Problem

noncomputable def value : ℝ :=
  Filter.limsup (fun L : ℕ => Real.log (Problem.count L) / (L : ℝ) ^ 3) Filter.atTop

def Lower (b : ℝ) : Prop := b ≤ value

def Upper (b : ℝ) : Prop := value ≤ b
```

## Numerical facts for the lower bound

The proof assumes some finite numerical facts, as the proposition `Facts`, with their definitions in the namespace `Numerics`. They were checked in ball arithmetic by a generated program, which isn't shown.

Some assertions are random. `Passes d` says that those hold for a draw `d` of independent uniform numbers, whose law is `Chance.law`. Of them, `Facts` says only that they hold with probability above 10⁻⁹.

## Proof for the lower bound

Comments that start with `-->` or `/->` are Lean's own output: what is new in the first goal and its hypotheses before the next tactic, apart from very long entries. In them, … is a subterm that hasn't changed since that goal or hypothesis was last shown.

```lean
section
open Lean Meta Elab

/-- A proof that `e` equals the same term with `Numerics` for `Numerics1`. -/
partial def sealEq (e : Expr) : MetaM Expr := do
  let env ← getEnv
  let used (e : Expr) := e.getUsedConstants.filter (`Numerics1).isPrefixOf
  let e' := e.replace fun c => do
    let info ← env.find? (← c.constName?.filter (`Numerics1).isPrefixOf)
    guard !(used info.type).isEmpty
    return (← info.value? true).instantiateLevelParams info.levelParams c.constLevels!
  if e' != e then return ← sealEq e'
  let ns ← (used e).filterM fun n => return (← getConstInfo n) matches .defnInfo _
  for n in ns do
    unless (← getEnv).contains (n ++ `seal_eq) do
      let type ← mkEq (mkConst n) (mkConst (n.replacePrefix `Numerics1 `Numerics))
      addDecl <| .thmDecl { name := n ++ `seal_eq, levelParams := [], type, value := ← sealEq (← getConstInfoDefn n).value }
  let f ← withLocalDeclsDND (← ns.mapM fun n => return (`f, ← inferType (mkConst n))) fun xs =>
    mkLambdaFVars xs <| e.replace fun c => do xs[← ns.idxOf? (← c.constName?)]?
  ns.foldlM (fun p n => mkCongr p (mkConst (n ++ `seal_eq))) (← mkEqRefl f)

elab "sealed_copy " x:ident : command => Command.liftTermElabM do
  let name := `Numerics1 ++ x.getId
  let env ← getEnv
  unless env.contains name do
    let info ← getConstInfoDefn (`Numerics ++ x.getId)
    let value := info.value.replace fun c => ((c.constName?.map (·.replacePrefix `Numerics `Numerics1)).filter (env.contains ·)).map (.const · c.constLevels!)
    addDecl <| .defnDecl { info with name, value, all := [name], hints := .regular (getMaxHeight env value + 1) }
    modifyEnv (addNoncomputable · name)
    enableRealizationsForConst name
  discard <| sealEq (mkConst name)

elab "sealed% " t:term : term <= goal => do
  let goal ← instantiateMVars goal
  let eq ← sealEq goal
  let plain := (← inferType eq).appArg!.headBeta
  return mkApp4 (mkConst ``Eq.mpr [0]) goal plain eq (← Term.elabTermEnsuringType t plain)

end
namespace Numerics1 export Numerics (erf boys psd) end Numerics1
sealed_copy «topOut»
namespace Numerics1 export Numerics («nlCount») end Numerics1
namespace Numerics1 export Numerics («nlD») end Numerics1
namespace Numerics1 export Numerics («nlM») end Numerics1
namespace Numerics1 export Numerics («nlTr») end Numerics1
namespace Numerics1 export Numerics («nlBase») end Numerics1
set_option allowUnsafeReducibility true in attribute [irreducible] Numerics.«nlPtr»
noncomputable opaque Wrapped.«nlPtr» : {f // f = Numerics.«nlPtr»} := ⟨_, rfl⟩
@[irreducible] noncomputable def Numerics1.«nlPtr» := Wrapped.«nlPtr».1
theorem Numerics1.«nlPtr».seal_eq : Numerics1.«nlPtr» = Numerics.«nlPtr» := by delta Numerics1.«nlPtr»; exact Wrapped.«nlPtr».2
set_option allowUnsafeReducibility true in attribute [irreducible] Numerics.«nlEnt»
noncomputable opaque Wrapped.«nlEnt» : {f // f = Numerics.«nlEnt»} := ⟨_, rfl⟩
@[irreducible] noncomputable def Numerics1.«nlEnt» := Wrapped.«nlEnt».1
theorem Numerics1.«nlEnt».seal_eq : Numerics1.«nlEnt» = Numerics.«nlEnt» := by delta Numerics1.«nlEnt»; exact Wrapped.«nlEnt».2
set_option allowUnsafeReducibility true in attribute [irreducible] Numerics.«nlFind»
noncomputable opaque Wrapped.«nlFind» : {f // f = Numerics.«nlFind»} := ⟨_, rfl⟩
@[irreducible] noncomputable def Numerics1.«nlFind» := Wrapped.«nlFind».1
theorem Numerics1.«nlFind».seal_eq : Numerics1.«nlFind» = Numerics.«nlFind» := by delta Numerics1.«nlFind»; exact Wrapped.«nlFind».2
sealed_copy «nlN»
sealed_copy «nlStart»
sealed_copy «nlLen»
sealed_copy «nlNeg»
sealed_copy «nlCol»
sealed_copy «nlMag»
sealed_copy «nlUnit»
sealed_copy «nlVal»
sealed_copy «nlGet»
sealed_copy «nlHas»
sealed_copy «nlRowOK»
sealed_copy «nlShape»
sealed_copy «nlRowFrob»
sealed_copy «nlFrob»
namespace Numerics1 export Numerics («hxSlabs») end Numerics1
set_option allowUnsafeReducibility true in attribute [irreducible] Numerics.«hxDim»
noncomputable opaque Wrapped.«hxDim» : {f // f = Numerics.«hxDim»} := ⟨_, rfl⟩
@[irreducible] noncomputable def Numerics1.«hxDim» := Wrapped.«hxDim».1

-- Left out here: 153 repetitive declarations (seal_eq, hxV, hxV, …, Holds).
theorem Top.Out.holds (h : Facts) : _root_.Top.Out.Holds := @_root_.Top.Out.Holds.mk 
class NL.Store.Holds : Prop where
  «pair» : (∀ «t» : ℕ, «t» < (Numerics1.«nlCount») → (((Numerics1.«nlTr» «t») < (Numerics1.«nlCount»)) ∧ (((Numerics1.«nlTr» (Numerics1.«nlTr» «t»)) = «t») ∧ (((Numerics1.«nlD» (Numerics1.«nlTr» «t»)) = (Numerics1.«nlD» «t»)) ∧ ((Numerics1.«nlD» «t») ≤ (256 : ℕ))))))
  «rows» : (∀ «s» : ℕ, «s» < (256 : ℕ) → (∀ «t» : ℕ, «t» < (Numerics1.«nlCount») → (((Numerics1.«nlD» «t») ≤ «s») ∨ (∀ «a» : ℕ, «a» < (Numerics1.«nlM» «t») → ((Numerics1.«nlRowOK» «t» «s» «a») = (1 : ℕ))))))
theorem NL.Store.holds (h : Facts) : _root_.NL.Store.Holds := @_root_.NL.Store.Holds.mk (sealed% h.1) (sealed% h.2.1)
class NL.Sides.Holds : Prop where
  [parent0 : _root_.NL.Store.Holds]
  «shapes» : (∀ «e» : ℕ, «e» < ((2 : ℕ) * (Numerics1.«hxSlabs»)) → (((0 : ℕ) < (Numerics1.«hxDim» («e» / (2 : ℕ)))) ∧ (((0 : ℕ) < (Numerics1.«hxChi» «e»)) ∧ (((Numerics1.«nlTr» (Numerics1.«hxGam» «e»)) = (Numerics1.«hxGam» «e»)) ∧ ((Numerics1.«nlShape» (Numerics1.«hxGam» «e») (Numerics1.«hxDim» («e» / (2 : ℕ))) (Numerics1.«hxChi» «e») (Numerics1.«hxChi» «e»)) = (1 : ℕ))))))
attribute [instance] NL.Sides.Holds.parent0
theorem NL.Sides.holds (h : Facts) : _root_.NL.Sides.Holds := @_root_.NL.Sides.Holds.mk (_root_.NL.Store.holds h) (sealed% h.2.2.1)
class Peps.Slab.Holds : Prop where
  [parent0 : _root_.NL.Sides.Holds]
  «hxDim_eq» : ∀ («slab» : ℕ), Numerics1.«hxDim» «slab» = ((Numerics1.«pepsDim» «slab»))
  «built» : (∀ «n» : ℕ, «n» < (Numerics1.«hxSlabs») → ((«n» ≤ (2 : ℕ)) ∧ (((0 : ℝ) < ((Numerics1.«pepsScale» «n» (0 : ℕ)) * (Numerics1.«pepsScale» «n» (1 : ℕ)))) ∧ (∀ «k» : ℕ, «k» < (Numerics1.«pepsDim» «n») → ((0 : ℝ) < (Numerics1.«pepsInv» «n» «k» «k» (1 : ℕ) «k»))))))
  «hxV_eq» : ∀ («e» : ℕ) («a» : ℕ) («b» : ℕ) («c» : ℕ), Numerics1.«hxV» «e» «a» «b» «c» = ((Numerics1.«pepsW3» («e» / (2 : ℕ)) («e» % (2 : ℕ)) (max (max «a» «b») «c») (max (min «a» «b») (min (max «a» «b») «c»)) (min (min «a» «b») (min (max «a» «b») «c»))))
attribute [instance] Peps.Slab.Holds.parent0
theorem Peps.Slab.holds (h : Facts) : _root_.Peps.Slab.Holds := @_root_.Peps.Slab.Holds.mk (_root_.NL.Sides.holds h) (sealed% Numerics.«hxDim».eq_def) (sealed% h.2.2.2.1) (sealed% Numerics.«hxV».eq_def)
class Walk.Num.Holds : Prop where
  «first» : (∀ «m» : ℕ, «m» < (2 : ℕ) → (((5 : ℕ) ≤ (Numerics1.«wkQ» «m»)) ∧ (((0 : ℕ) < (Numerics1.«wkLen» «m» (1 : ℕ))) ∧ (((Numerics1.«wkPt» «m» (1 : ℕ) (0 : ℕ) (0 : ℕ)) = (16912 : ℕ)) ∧ (∀ «k» : ℕ, «k» < (3 : ℕ) → (((Numerics1.«wkLen» «m» («k» + (2 : ℕ))) = (0 … (the rest restates the numerics in Lean)
theorem Walk.Num.holds (h : Facts) : _root_.Walk.Num.Holds := @_root_.Walk.Num.Holds.mk (sealed% h.2.2.2.2.1) (sealed% h.2.2.2.2.2.1) (sealed% h.2.2.2.2.2.2.1) (sealed% h.2.2.2.2.2.2.2.1) (sealed% h.2.2.2.2.2.2.2.2.1)
class Peps.Tori.Holds : Prop where
  [parent0 : _root_.Peps.Slab.Holds]
  [parent1 : _root_.Walk.Num.Holds]
  «sizes» : (∀ «k» : ℕ, «k» < ((Numerics1.«hxLast») + (1 : ℕ)) → (((2 : ℕ) < (Numerics1.«hxL» «k»)) ∧ ((Numerics1.«hxL» «k») ≤ (Numerics1.«hxN» «k»))))
  «wide» : (∀ «k» : ℕ, «k» < ((Numerics1.«hxLast») + (1 : ℕ)) → ((16 : ℕ) < (Numerics1.«hxL» «k»)))
attribute [instance] Peps.Tori.Holds.parent0
attribute [instance] Peps.Tori.Holds.parent1
theorem Peps.Tori.holds (h : Facts) : _root_.Peps.Tori.Holds := @_root_.Peps.Tori.Holds.mk (_root_.Peps.Slab.holds h) (_root_.Walk.Num.holds h) (sealed% h.2.2.2.2.2.2.2.2.2.1) (sealed% h.2.2.2.2.2.2.2.2.2.2.1)
class Zip.Names.Holds : Prop where
  [parent0 : _root_.NL.Sides.Holds]
  «vac» : (∀ «e» : ℕ, «e» < ((2 : ℕ) * (Numerics1.«hxSlabs»)) → ((Numerics1.«hxNeg» «e» (0 : ℕ)) = (0 : ℕ)))
attribute [instance] Zip.Names.Holds.parent0
theorem Zip.Names.holds (h : Facts) : _root_.Zip.Names.Holds := @_root_.Zip.Names.Holds.mk (_root_.NL.Sides.holds h) (sealed% h.2.2.2.2.2.2.2.2.2.2.2.1)
class Blk.Schur.Holds : Prop where
  [parent0 : _root_.NL.Sides.Holds]
attribute [instance] Blk.Schur.Holds.parent0
theorem Blk.Schur.holds (h : Facts) : _root_.Blk.Schur.Holds := @_root_.Blk.Schur.Holds.mk (_root_.NL.Sides.holds h)
class NL.Norms.Holds : Prop where
  [parent0 : _root_.Blk.Schur.Holds]
attribute [instance] NL.Norms.Holds.parent0
theorem NL.Norms.holds (h : Facts) : _root_.NL.Norms.Holds := @_root_.NL.Norms.Holds.mk (_root_.Blk.Schur.holds h)
class Zip.Crude.Holds : Prop where
  [parent0 : _root_.Zip.Names.Holds]
  [parent1 : _root_.NL.Norms.Holds]
  [parent2 : _root_.Peps.Slab.Holds]
  «theta» : (∀ «e» : ℕ, «e» < ((2 : ℕ) * (Numerics1.«hxSlabs»)) → (((∑ «j» ∈ Finset.range (4 : ℕ), (∑ «k» ∈ Finset.range (4 : ℕ), ((Numerics1.«zipTheta» … (the rest restates the numerics in Lean)
attribute [instance] Zip.Crude.Holds.parent0
attribute [instance] Zip.Crude.Holds.parent1
attribute [instance] Zip.Crude.Holds.parent2
theorem Zip.Crude.holds (h : Facts) : _root_.Zip.Crude.Holds := @_root_.Zip.Crude.Holds.mk (_root_.Zip.Names.holds h) (_root_.NL.Norms.holds h) (_root_.Peps.Slab.holds h) (sealed% h.2.2.2.2.2.2.2.2.2.2.2.2.1) (sealed% h.2.2.2.2.2.2.2.2.2.2.2.2.2.1) (sealed% h.2.2.2.2.2.2.2.2.2.2.2.2.2.2.1) (sealed% Numerics.«zipC».eq_def)
class Zip.Overlap.Holds : Prop where
  [parent0 : _root_.Zip.Crude.Holds]
attribute [instance] Zip.Overlap.Holds.parent0
theorem Zip.Overlap.holds (h : Facts) : _root_.Zip.Overlap.Holds := @_root_.Zip.Overlap.Holds.mk (_root_.Zip.Crude.holds h)
class Zip.Ring.Holds : Prop where
  [parent0 : _root_.Zip.Overlap.Holds]
  «zipLen_eq» : ∀ («e» : ℕ) («L» : ℕ), Numerics1.«zipLen» «e» «L» = ((((∑ «m» ∈ Finset.range «L», (Real.sqrt (Numerics1.«zipCut» «e» («L» - «m») «m» (0 : ℕ) (0 : ℕ)))) + (Numerics1.«zipLoop» «e» «L»)) / ((Numerics1.«zipLam» … (the rest restates the numerics in Lean)
attribute [instance] Zip.Ring.Holds.parent0
theorem Zip.Ring.holds (h : Facts) : _root_.Zip.Ring.Holds := @_root_.Zip.Ring.Holds.mk (_root_.Zip.Overlap.holds h) (sealed% Numerics.«zipLen».eq_def) (sealed% Numerics.«zipEps».eq_def)
class Sketch.Probe.Holds : Prop where
theorem Sketch.Probe.holds (h : Facts) : _root_.Sketch.Probe.Holds := @_root_.Sketch.Probe.Holds.mk 
class Sketch.Plan.Holds : Prop where
  [parent0 : _root_.Zip.Crude.Holds]
  [parent1 : _root_.Sketch.Probe.Holds]
  «plan» : (∀ «e» : ℕ, «e» < ((2 : ℕ) * (Numerics1.«hxSlabs»)) → (((Numerics1.«skK» «e») ≤ (100 : ℕ)) ∧ (((Numerics1.«skR» «e» (0 : ℕ)) = (Numerics1.«hxDim» («e» / (2 : ℕ)))) ∧ (((0 : ℝ) < (Numerics1.«skEnd» «e»)) ∧ (∀ «i» : ℕ, «i» < ((Numerics1.«skK» «e») + (1 : ℕ)) → (((Numerics1.«skR» «e» «i») ≤ (256 : ℕ)) ∧ (((0 : ℝ) < (Numerics1.«skA» «e» «i»)) ∧ (((0 : ℝ) < (Numerics1.«skE» «e» «i»)) ∧ ((0 : ℝ) < (Numerics1.«skT» «e» «i»))))))))))
attribute [instance] Sketch.Plan.Holds.parent0
attribute [instance] Sketch.Plan.Holds.parent1
theorem Sketch.Plan.holds (h : Facts) : _root_.Sketch.Plan.Holds := @_root_.Sketch.Plan.Holds.mk (_root_.Zip.Crude.holds h) (_root_.Sketch.Probe.holds h) (sealed% h.2.2.2.2.2.2.2.2.2.2.2.2.2.2.2.1)
class Sketch.Piece.Holds : Prop where
  [parent0 : _root_.Sketch.Plan.Holds]
  «moment» : (∀ «e» : ℕ, «e» < ((2 : ℕ) * (Numerics1.«hxSlabs»)) → (∀ «k» : ℕ, «k» < ((Numerics1.«skK» «e») + (1 : ℕ)) → (((0 : ℕ) < (Numerics1.«skQ» «e» «k»)) ∧ (∀ «i» : ℕ, «i» < «k» → (((2 : ℕ) * (Numerics1.«skQ» «e» «k»)) < (Numerics1.«skR» «e» («i» + (1 : ℕ))))))))
  «pos» : (∀ «e» : ℕ, «e» < ((2 : ℕ) * (Numerics1.«hxSlabs»)) → (((0 : ℝ) < (Numerics1.«zipC» «e»)) ∧ ((0 : ℝ) < (Numerics1.«zipNu» «e»))))
  «zipPiece_eq» : ∀ («e» : ℕ) («n» : ℕ), Numerics1.«zipPiece» «e» «n» = ((if («n» < (3 : ℕ)) then (Numerics1.«skShort» «e» «n») else (Numerics1.«skLong» «e» («n» - (3 : ℕ)))))
attribute [instance] Sketch.Piece.Holds.parent0
theorem Sketch.Piece.holds (h : Facts) : _root_.Sketch.Piece.Holds := @_root_.Sketch.Piece.Holds.mk (_root_.Sketch.Plan.holds h) (sealed% h.2.2.2.2.2.2.2.2.2.2.2.2.2.2.2.2.1) (sealed% h.2.2.2.2.2.2.2.2.2.2.2.2.2.2.2.2.2.1) (sealed% Numerics.«zipPiece».eq_def)
class NL.Fast.Holds : Prop where
theorem NL.Fast.holds (h : Facts) : _root_.NL.Fast.Holds := @_root_.NL.Fast.Holds.mk 
class Vm.Cell.Holds : Prop where
  [parent0 : _root_.NL.Fast.Holds]
attribute [instance] Vm.Cell.Holds.parent0
theorem Vm.Cell.holds (h : Facts) : _root_.Vm.Cell.Holds := @_root_.Vm.Cell.Holds.mk (_root_.NL.Fast.holds h)
class Vm.Triple.Holds : Prop where
  [parent0 : _root_.Vm.Cell.Holds]
  [parent1 : _root_.Zip.Names.Holds]
attribute [instance] Vm.Triple.Holds.parent0
attribute [instance] Vm.Triple.Holds.parent1
theorem Vm.Triple.holds (h : Facts) : _root_.Vm.Triple.Holds := @_root_.Vm.Triple.Holds.mk (_root_.Vm.Cell.holds h) (_root_.Zip.Names.holds h)
class Vm.Model.Holds : Prop where
  [parent0 : _root_.Vm.Triple.Holds]
  [parent1 : _root_.Sketch.Plan.Holds]
  «setup» : (∀ «e» : ℕ, «e» < ((2 : ℕ) * (Numerics1.«hxSlabs»)) → ((Numerics1.«vmSetup» «e» (Numerics1.«hxDim» («e» / (2 : ℕ)))) = (1 : ℕ)))
  «gauge» : (∀ «e» : ℕ, «e» < ((2 : ℕ) * (Numerics1.«hxSlabs»)) → (∀ «b» : ℕ, «b» < (Numerics1.«hxChi» «e») → ((((16384 : ℕ) % (Numerics1.«vmMul» «e» «b»)) = (0 : ℕ)) ∧ ((Numerics1.«vmW» «e» «b») = ((Nat.cast (Numerics1.«vmMul» «e» «b») : ℝ) / (16384 : ℝ))))))
attribute [instance] Vm.Model.Holds.parent0
attribute [instance] Vm.Model.Holds.parent1
theorem Vm.Model.holds (h : Facts) : _root_.Vm.Model.Holds := @_root_.Vm.Model.Holds.mk (_root_.Vm.Triple.holds h) (_root_.Sketch.Plan.holds h) (sealed% h.2.2.2.2.2.2.2.2.2.2.2.2.2.2.2.2.2.2.1) (sealed% h.2.2.2.2.2.2.2.2.2.2.2.2.2.2.2.2.2.2.2.1)
class Vm.Run.Holds : Prop where
  [parent0 : _root_.Vm.Model.Holds]
  «run» : (1 : ℝ) / 10 ^ 9 < Chance.law.real {«draw» : Chance.Draw | (∀ «e» : ℕ, «e» < ((2 : ℕ) * (Numerics1.«hxSlabs»)) → ((Numerics1.«vmRun» «draw» «e» (Numerics1.«hxDim» («e» / (2 : ℕ))) (Numerics1.«hxChi» «e»)) = (1 : ℕ)))}
attribute [instance] Vm.Run.Holds.parent0
theorem Vm.Run.holds (h : Facts) : _root_.Vm.Run.Holds := @_root_.Vm.Run.Holds.mk (_root_.Vm.Model.holds h) (sealed% (lt_of_lt_of_le h.2.2.2.2.2.2.2.2.2.2.2.2.2.2.2.2.2.2.2.2.2.2.2.2.2.2.2.2.2.2.2.2.2.2.1 (MeasureTheory.measureReal_mono fun d (p : Passes d) => p.1)))
class Zip.All.Holds : Prop where
  [parent0 : _root_.Zip.Ring.Holds]
  [parent1 : _root_.Sketch.Piece.Holds]
  [parent2 : _root_.Vm.Run.Holds]
attribute [instance] Zip.All.Holds.parent0
attribute [instance] Zip.All.Holds.parent1
attribute [instance] Zip.All.Holds.parent2
theorem Zip.All.holds (h : Facts) : _root_.Zip.All.Holds := @_root_.Zip.All.Holds.mk (_root_.Zip.Ring.holds h) (_root_.Sketch.Piece.holds h) (_root_.Vm.Run.holds h)
class First.Mod.Holds : Prop where
  [parent0 : _root_.NL.Sides.Holds]
  «primes» : (∀ «i» : ℕ, «i» < (32768 : ℕ) → (((33554432 : ℕ) ≤ (Numerics1.«fsPrime» «i»)) ∧ (((Numerics1.«fsPrime» «i») < (Numerics1.«fsPrime» («i» + (1 : ℕ)))) ∧ (((Numerics1.«fsPrime» «i») < (36000000 : ℕ)) ∧ (∀ «q» : ℕ, «q» … (the rest restates the numerics in Lean)
attribute [instance] First.Mod.Holds.parent0
theorem First.Mod.holds (h : Facts) : _root_.First.Mod.Holds := @_root_.First.Mod.Holds.mk (_root_.NL.Sides.holds h) (sealed% h.2.2.2.2.2.2.2.2.2.2.2.2.2.2.2.2.2.2.2.2.1) (sealed% h.2.2.2.2.2.2.2.2.2.2.2.2.2.2.2.2.2.2.2.2.2.1) (sealed% h.2.2.2.2.2.2.2.2.2.2.2.2.2.2.2.2.2.2.2.2.2.2.1)
class First.Test.Holds : Prop where
  [parent0 : _root_.First.Mod.Holds]
  [parent1 : _root_.NL.Fast.Holds]
  «loop» : (1 : ℝ) / 10 ^ 9 < Chance.law.real {«draw» : Chance.Draw | (∀ «i» : ℕ, «i» < (Numerics1.«hxSlabs») → ((Numerics1.«fsThrice» «draw» (0 : ℕ) ((2 : ℕ) * «i») (((2 : ℕ) * «i») + (1 : … (the rest restates the numerics in Lean)
attribute [instance] First.Test.Holds.parent0
attribute [instance] First.Test.Holds.parent1
theorem First.Test.holds (h : Facts) : _root_.First.Test.Holds := @_root_.First.Test.Holds.mk (_root_.First.Mod.holds h) (_root_.NL.Fast.holds h) (sealed% (lt_of_lt_of_le h.2.2.2.2.2.2.2.2.2.2.2.2.2.2.2.2.2.2.2.2.2.2.2.2.2.2.2.2.2.2.2.2.2.2.1 (MeasureTheory.measureReal_mono fun d (p : Passes d) => p.2.1))) (sealed% (lt_of_lt_of_le h.2.2.2.2.2.2.2.2.2.2.2.2.2.2.2.2.2.2.2.2.2.2.2.2.2.2.2.2.2.2.2.2.2.2.1 (MeasureTheory.measureReal_mono fun d (p : Passes d) => p.2.2.1))) (sealed% (lt_of_lt_of_le h.2.2.2.2.2.2.2.2.2.2.2.2.2.2.2.2.2.2.2.2.2.2.2.2.2.2.2.2.2.2.2.2.2.2.1 (MeasureTheory.measureReal_mono fun d (p : Passes d) => p.2.2.2.1)))
class Chan.Num.Holds : Prop where
  [parent0 : _root_.Top.Out.Holds]
attribute [instance] Chan.Num.Holds.parent0
theorem Chan.Num.holds (h : Facts) : _root_.Chan.Num.Holds := @_root_.Chan.Num.Holds.mk (_root_.Top.Out.holds h)
class Chan.Narrow.Holds : Prop where
  [parent0 : _root_.Chan.Num.Holds]
  [parent1 : _root_.Zip.Crude.Holds]
attribute [instance] Chan.Narrow.Holds.parent0
attribute [instance] Chan.Narrow.Holds.parent1
theorem Chan.Narrow.holds (h : Facts) : _root_.Chan.Narrow.Holds := @_root_.Chan.Narrow.Holds.mk (_root_.Chan.Num.holds h) (_root_.Zip.Crude.holds h)
class First.Out.Holds : Prop where
  [parent0 : _root_.First.Test.Holds]
  [parent1 : _root_.Chan.Narrow.Holds]
  [parent2 : _root_.Peps.Slab.Holds]
attribute [instance] First.Out.Holds.parent0
attribute [instance] First.Out.Holds.parent1
attribute [instance] First.Out.Holds.parent2
theorem First.Out.holds (h : Facts) : _root_.First.Out.Holds := @_root_.First.Out.Holds.mk (_root_.First.Test.holds h) (_root_.Chan.Narrow.holds h) (_root_.Peps.Slab.holds h)
class Tube.Names.Holds : Prop where
  [parent0 : _root_.Zip.Names.Holds]
attribute [instance] Tube.Names.Holds.parent0
theorem Tube.Names.holds (h : Facts) : _root_.Tube.Names.Holds := @_root_.Tube.Names.Holds.mk (_root_.Zip.Names.holds h)
class Tube.Layer.Holds : Prop where
  [parent0 : _root_.Tube.Names.Holds]
  [parent1 : _root_.NL.Fast.Holds]
  «runs» : (∀ «c» : ℕ, «c» < ((6 : ℕ) * (Numerics1.«hxSlabs»)) → (∀ «w» : ℕ, «w» < (2 : ℕ) → (((Numerics1.«tubeRuns» «c» «w» (1 : ℕ)) ≤ (Numerics1.«tubeRuns» «c» «w» (0 : ℕ))) ∧ (∀ «r» : ℕ, … (the rest restates the numerics in Lean)
attribute [instance] Tube.Layer.Holds.parent0
attribute [instance] Tube.Layer.Holds.parent1
theorem Tube.Layer.holds (h : Facts) : _root_.Tube.Layer.Holds := @_root_.Tube.Layer.Holds.mk (_root_.Tube.Names.holds h) (_root_.NL.Fast.holds h) (sealed% h.2.2.2.2.2.2.2.2.2.2.2.2.2.2.2.2.2.2.2.2.2.2.2.1) (sealed% h.2.2.2.2.2.2.2.2.2.2.2.2.2.2.2.2.2.2.2.2.2.2.2.2.1) (sealed% h.2.2.2.2.2.2.2.2.2.2.2.2.2.2.2.2.2.2.2.2.2.2.2.2.2.1) (sealed% h.2.2.2.2.2.2.2.2.2.2.2.2.2.2.2.2.2.2.2.2.2.2.2.2.2.2.1)
class Tube.Wide.Holds : Prop where
  [parent0 : _root_.Tube.Names.Holds]
  [parent1 : _root_.Chan.Narrow.Holds]
  «above» : (∀ «e» : ℕ, «e» < ((2 : ℕ) * (Numerics1.«hxSlabs»)) → (∀ «s» : ℕ, «s» < (Numerics1.«hxDim» («e» / (2 : ℕ))) → (∀ «a» : ℕ, «a» < (Numerics1.«hxDim» («e» / (2 : ℕ))) → (∀ «b» : … (the rest restates the numerics in Lean)
attribute [instance] Tube.Wide.Holds.parent0
attribute [instance] Tube.Wide.Holds.parent1
theorem Tube.Wide.holds (h : Facts) : _root_.Tube.Wide.Holds := @_root_.Tube.Wide.Holds.mk (_root_.Tube.Names.holds h) (_root_.Chan.Narrow.holds h) (sealed% h.2.2.2.2.2.2.2.2.2.2.2.2.2.2.2.2.2.2.2.2.2.2.2.2.2.2.2.1) (sealed% h.2.2.2.2.2.2.2.2.2.2.2.2.2.2.2.2.2.2.2.2.2.2.2.2.2.2.2.2.1) (sealed% Numerics.«tubeOff».eq_def) (sealed% Numerics.«tubeOp».eq_def) (sealed% Numerics.«tubeFrob».eq_def)
class Tube.Out.Holds : Prop where
  [parent0 : _root_.Tube.Layer.Holds]
  [parent1 : _root_.Tube.Wide.Holds]
attribute [instance] Tube.Out.Holds.parent0
attribute [instance] Tube.Out.Holds.parent1
theorem Tube.Out.holds (h : Facts) : _root_.Tube.Out.Holds := @_root_.Tube.Out.Holds.mk (_root_.Tube.Layer.holds h) (_root_.Tube.Wide.holds h)
class Top.Encl.Holds : Prop where
  [parent0 : _root_.Top.Out.Holds]
  [parent1 : _root_.Peps.Tori.Holds]
  [parent2 : _root_.Zip.All.Holds]
  [parent3 : _root_.First.Out.Holds]
  [parent4 : _root_.Tube.Out.Holds]
  «first» : (∀ «i» : ℕ, «i» < (Numerics1.«hxSlabs») → (∀ «k» : ℕ, «k» < … (the rest restates the numerics in Lean)
attribute [instance] Top.Encl.Holds.parent0
attribute [instance] Top.Encl.Holds.parent1
attribute [instance] Top.Encl.Holds.parent2
attribute [instance] Top.Encl.Holds.parent3
attribute [instance] Top.Encl.Holds.parent4
theorem Top.Encl.holds (h : Facts) : _root_.Top.Encl.Holds := @_root_.Top.Encl.Holds.mk (_root_.Top.Out.holds h) (_root_.Peps.Tori.holds h) (_root_.Zip.All.holds h) (_root_.First.Out.holds h) (_root_.Tube.Out.holds h) (sealed% h.2.2.2.2.2.2.2.2.2.2.2.2.2.2.2.2.2.2.2.2.2.2.2.2.2.2.2.2.2.1) (sealed% h.2.2.2.2.2.2.2.2.2.2.2.2.2.2.2.2.2.2.2.2.2.2.2.2.2.2.2.2.2.2.1) (sealed% h.2.2.2.2.2.2.2.2.2.2.2.2.2.2.2.2.2.2.2.2.2.2.2.2.2.2.2.2.2.2.2.1) (sealed% Numerics.«hxLo».eq_def) (sealed% Numerics.«hxHi».eq_def)
class Peps.Low.Holds : Prop where
  [parent0 : _root_.Peps.Tori.Holds]
  «slabs» : ((Numerics1.«hxSlabs») = (2 : ℕ))
attribute [instance] Peps.Low.Holds.parent0
theorem Peps.Low.holds (h : Facts) : _root_.Peps.Low.Holds := @_root_.Peps.Low.Holds.mk (_root_.Peps.Tori.holds h) (sealed% h.2.2.2.2.2.2.2.2.2.2.2.2.2.2.2.2.2.2.2.2.2.2.2.2.2.2.2.2.2.2.2.2.1)
class Top.BoundL.Holds : Prop where
  [parent0 : _root_.Top.Encl.Holds]
  [parent1 : _root_.Peps.Low.Holds]
  «bound» : ((0.878653781431031456732043 : ℝ) ≤ Numerics1.«pepsLower»)
attribute [instance] Top.BoundL.Holds.parent0
attribute [instance] Top.BoundL.Holds.parent1
theorem Top.BoundL.holds (h : Facts) : _root_.Top.BoundL.Holds := @_root_.Top.BoundL.Holds.mk (_root_.Top.Encl.holds h) (_root_.Peps.Low.holds h) (sealed% h.2.2.2.2.2.2.2.2.2.2.2.2.2.2.2.2.2.2.2.2.2.2.2.2.2.2.2.2.2.2.2.2.2.1)

-- Left out here: 84 repetitive declarations (instNonemptyOfAddGroup_proof, instAddLeftMonoReal_proof, instAddRightMonoReal_proof, …, Known).
section
namespace Cyl
open Matrix Finset
variable {ι : Type*} [Fintype ι] [DecidableEq ι] {A T : Matrix ι ι ℝ} {r l u w : ι → ℝ} {α β Λ ν1 ν F S e : ℝ}

theorem Known.trace {a b εr εl R R' p0 p1 w0 w1 : ℝ} (h : Known T r l a b εr εl R R' p0 p1 w0 w1 ν1 ν F) (n : ℕ) :
    let q0 := w0 / p1
    let q1 := w1 / p0
    let α := (εr + max (a - q0) (q1 - a) * R) / q0
    let β := (εl + max (b - q0) (q1 - b) * R') / q0 / p0
    let e := α * (β + R' / p0 + ν1 / q0 * (R' / p0))
    let S := α * β * (1 + (ν1 / q0 + e)) / (1 - (ν / q0 ^ 2 + e))
    let err := (1 + S) ^ (2 * (n + 2)) - 1 + (ν / q0 ^ 2 + e) ^ n * (F / q0 ^ 2 + e) ^ 2
    0 < p0 ∧ 0 < w0 ∧ 0 ≤ ν1 ∧ 0 ≤ ν ∧ ν / q0 ^ 2 + e < 1 ∧ err ≤ 1 →
      trace (T ^ (2 * (n + 2))) ∈ Set.Icc (q0 ^ (2 * (n + 2)) * (1 - err)) (q1 ^ (2 * (n + 2)) * (1 + err)) := by
  intro q0 q1 α β e S err ⟨hp, hw, ν10, ν0, hν, herr⟩
  --> q0 q1 α β e S err : ℝ;  hp : 0 < p0;  hw : 0 < w0;  ν10 : 0 ≤ ν1;  ν0 : 0 ≤ ν
  --> hν : ν / q0 ^ 2 + e < 1;  herr : err ≤ 1
  obtain ⟨hr, hl, hR, hR', ⟨hp0, hp1⟩, ⟨hw0, hw1⟩, n1, n2, hF⟩ := h
  --> hr : len (T *ᵥ r - a • r) ≤ εr;  hl : len (l ᵥ* T - b • l) ≤ εl;  hR : len r ≤ R;  hR' : len l ≤ R'
  --> n1 : Hex.NearLine T r ν1;  n2 : Hex.NearLine (T ^ 2) r ν;  hF : Cyl.frob (T ^ 2) ≤ F
  --> hp0 : p0 ≤ l ⬝ᵥ r;  hp1 : l ⬝ᵥ r ≤ p1;  hw0 : w0 ≤ l ⬝ᵥ T *ᵥ r;  hw1 : l ⬝ᵥ T *ᵥ r ≤ w1
  generalize ep : l ⬝ᵥ r = p at *
  --> p : ℝ;  ep : l ⬝ᵥ r = p;  hp0 : p0 ≤ p;  hp1 : p ≤ p1
  generalize ew : l ⬝ᵥ T *ᵥ r = w at *
  --> w : ℝ;  ew : l ⬝ᵥ T *ᵥ r = w;  hw0 : w0 ≤ w;  hw1 : w ≤ w1
  have pp := hp.trans_le hp0
  --> pp : 0 < p
  have ww := hw.trans_le hw0
  --> ww : 0 < w
  have qq0 : 0 < q0 := div_pos hw (pp.trans_le hp1)
  obtain ⟨q, eq, hq0, hq1⟩ : ∃ q, q = w / p ∧ q0 ≤ q ∧ q ≤ q1 :=
    ⟨_, rfl, div_le_div₀ ww.le hw0 pp hp1, div_le_div₀ (ww.le.trans hw1) hw1 hp hp0⟩
  have qq := qq0.trans_le hq0
  --> qq : 0 < q
  have res {x r : ι → ℝ} {a ε R} (h : len (x - a • r) ≤ ε) (hr : len r ≤ R) :
      len (q⁻¹ • x - r) ≤ (ε + max (a - q0) (q1 - a) * R) / q0 := by
    have hδ : |a - q| ≤ max (a - q0) (q1 - a) :=
      abs_le'.2 ⟨le_max_of_le_left (by linarith), le_max_of_le_right (by linarith)⟩
    exact (len_resid h hr qq hδ).trans (div_le_div_of_nonneg_left (add_nonneg ((len_nonneg _).trans h)
      (mul_nonneg ((abs_nonneg _).trans hδ) ((len_nonneg _).trans hr))) qq0 hq0)
  have scale {x : ι → ℝ} {c} (h : len x ≤ c) : len (p⁻¹ • x) ≤ c / p0 := by
    rw [len_smul, abs_inv, abs_of_pos pp, inv_mul_eq_div]
    --> ⊢ len x / p ≤ c / p0
    exact div_le_div₀ ((len_nonneg _).trans h) h hp hp0
  have key : _ ≤ err := trace_normalised (T := q⁻¹ • T) (l := p⁻¹ • l) (r := r) (α := α) (β := β) (S := S)
    (e := e) (ν := ν / q0 ^ 2) (ν1 := ν1 / q0) (F := F / q0 ^ 2) (Λ := R' / p0)
    (by simp [ep, pp.ne']) (by simp [smul_mulVec, ew, eq]; /-> ⊢ p / w * (p⁻¹ * w) = 1 -/ field_simp)
    (by rw [smul_mulVec]; /-> ⊢ len (q⁻¹ • T *ᵥ r - r) ≤ α -/ exact res hr hR)
    (by rw [smul_vecMul, ← smul_sub, vecMul_smul]; exact scale (res hl hR')) (scale hR')
    (by rw [Matrix.mul_smul]; /-> ⊢ OpLe (q⁻¹ • (perp r * T)) (ν1 / q0) -/ exact (OpLe.of_nearLine n1 ν10).div qq0 hq0)
    (by rw [smul_pow, Matrix.mul_smul, inv_pow]; /-> ⊢ OpLe ((q ^ 2)⁻¹ • (perp r * T ^ 2)) (ν / q0 ^ 2) -/ exact (OpLe.of_nearLine n2 ν0).div (by positivity) (by gcongr))
    (by
      --> ⊢ Cyl.frob (perp r * (q⁻¹ • T) ^ 2) ≤ F / q0 ^ 2
      rw [smul_pow, Matrix.mul_smul, inv_pow]
      --> ⊢ Cyl.frob ((q ^ 2)⁻¹ • (perp r * T ^ 2)) ≤ F / q0 ^ 2
      rw [frob_smul, abs_inv, abs_of_pos (by positivity), inv_mul_eq_div]
      --> ⊢ Cyl.frob (perp r * T ^ 2) / q ^ 2 ≤ F / q0 ^ 2
      exact div_le_div₀ ((frob_nonneg _).trans hF) (((opLe_perp r).frob_mul hF).trans_eq (one_mul F))
        (by positivity) (by gcongr))
    le_rfl hν (mul_div_cancel₀ _ (sub_pos.2 hν).ne').ge n
  --> key : |((q⁻¹ • T) ^ (2 * (n + 2))).trace - 1| ≤ err
  clear_value err S e α β q0 q1
  generalize 2 * (n + 2) = N at key ⊢
  --> N : ℕ;  key : |((q⁻¹ • T) ^ N).trace - 1| ≤ err
  --> ⊢ (T ^ N).trace ∈ Set.Icc (q0 ^ N * (1 - err)) (q1 ^ N * (1 + err))
  rw [smul_pow, trace_smul, inv_pow, smul_eq_mul, abs_le] at key
  --> key : -err ≤ (q ^ N)⁻¹ * (T ^ N).trace - 1 ∧ (q ^ N)⁻¹ * (T ^ N).trace - 1 ≤ err
  constructor
  --> ⊢ q0 ^ N * (1 - err) ≤ (T ^ N).trace
  · have := sub_nonneg.2 herr
    --> this : 0 ≤ 1 - err
    grw [hq0]
    --> ⊢ q ^ N * (1 - err) ≤ (T ^ N).trace
    exact (le_inv_mul_iff₀ (by positivity)).1 (by linarith [key.1])
  --> ⊢ (T ^ N).trace ≤ q1 ^ N * (1 + err)
  · have : 0 ≤ 1 + err := by linarith [key.1, key.2]
    grw [← hq1]
    --> ⊢ (T ^ N).trace ≤ q ^ N * (1 + err)
    exact (inv_mul_le_iff₀ (by positivity)).1 (by linarith [key.2])

end Cyl

end

section -- Top.Known



namespace Cyl
open Matrix Numerics1

theorem Known.out {ι : Type*} [Fintype ι] [DecidableEq ι] {T : Matrix ι ι ℝ} {r l : ι → ℝ}
    {a b εr εl R R' p0 p1 w0 w1 ν1 ν F : ℝ} (h : Known T r l a b εr εl R R' p0 p1 w0 w1 ν1 ν F) {N : ℕ}
    (h0 : 0 < topOut 0 N a b εr εl R R' p0 p1 w0 w1 ν1 ν F) : Matrix.trace (T ^ N) ∈
    Set.Icc (topOut 0 N a b εr εl R R' p0 p1 w0 w1 ν1 ν F) (topOut 1 N a b εr εl R R' p0 p1 w0 w1 ν1 ν F) := by
  unfold topOut at h0 ⊢
  dsimp only at h0 ⊢
  rw [if_neg Nat.zero_ne_one] at h0 ⊢
  have c := (ite_ne_right_iff.1 h0.ne').1
  rw [if_pos c, if_pos rfl]
  have e : 2 * (N / 2 - 2 + 2) = N := by have := c.1; have := c.2.1; /-> this✝ : N % 2 = 0;  this : 4 ≤ N -/ omega
  have k := h.trace (N / 2 - 2)
  rw [e] at k
  exact k c.2.2

-- Left out here: 211 repetitive declarations (Symm, Z, add, …, disc).
end Cyl
namespace Disc
open Matrix Metric Set Polynomial

lemma disc_nhds : disc ∈ nhds 0 := ball_mem_nhds _ one_pos

/-- Zeros enter a disc only through its boundary. -/
lemma homotopy {P : ℝ × ℂ → ℂ} {r : ℝ} (hr : r ≠ 0) (hc : ContinuousOn P (Icc 0 1 ×ˢ closedBall 0 r))
    (hd : ∀ u, DifferentiableOn ℂ (fun z => P (u, z)) (closedBall 0 r)) (h0 : ∀ z ∈ closedBall 0 r, P (0, z) ≠ 0)
    (h1 : ∀ p ∈ Icc 0 1 ×ˢ sphere 0 r, P p ≠ 0) : ∀ p ∈ Icc 0 1 ×ˢ closedBall 0 r, P p ≠ 0 := …  -- left out, as it's much like another proof

lemma sub_mul_ne_iff {n d : ℂ} : (∀ w : ℂ, ‖w‖ < 1 → d - w * n ≠ 0) ↔ d ≠ 0 ∧ ‖n‖ ≤ ‖d‖ := …  -- left out, as it's much like another proof

lemma blaschke {n d : ℂ} {γ : ℝ} (h : ‖n‖ ≤ ‖d‖) (hγ : |γ| < 1) : ‖n - γ * d‖ ≤ ‖d - γ * n‖ := …  -- left out, as it's much like another proof

variable {ι : Type*} {K N D : ℂ → Matrix ι ι ℂ} {n d : ℂ → ℂ[X]} {z ξ : ℂ}

def Hol (K : ℂ → Matrix ι ι ℂ) : Prop := ∀ i j, DifferentiableOn ℂ (K · i j) disc

lemma Hol.sub (hN : Hol N) (hD : Hol D) (w : ℂ) : Hol fun z => N z - w • D z := fun i j => (hN i j).sub ((hD i j).const_mul w)

noncomputable def quo (K : ℂ → Matrix ι ι ℂ) (z : ℂ) : Matrix ι ι ℂ := of fun i j => dslope (K · i j) 0 z

lemma quo_zero {A : Matrix ι ι ℂ} (h : ∀ i j, HasDerivAt (K · i j) (A i j) 0) : quo K 0 = A :=
  Matrix.ext fun i j => (dslope_same ..).trans (h i j).deriv

lemma Hol.deriv (h : Hol K) (i j) : HasDerivAt (K · i j) (quo K 0 i j) 0 := by
  rw [quo, of_apply, dslope_same]; /-> ⊢ HasDerivAt (fun x => K x i j) (_root_.deriv (fun x => K x i j) 0) 0 -/ exact (h i j).hasDerivAt disc_nhds

variable [Fintype ι]

lemma Hol.mul (hN : Hol N) (hD : Hol D) : Hol fun z => N z * D z := fun i j => .fun_sum fun k _ => (hN i k).mul (hD k j)

variable [DecidableEq ι]

lemma Hol.det (h : Hol K) : DifferentiableOn ℂ (fun z => (K z).det) disc := by
  simp only [det_apply']
  --> ⊢ DifferentiableOn ℂ (fun z => ∑ σ, ↑↑(Equiv.Perm.sign σ) * ∏ i, K z (σ i) i) disc
  exact .fun_sum fun σ _ => .const_mul (.fun_finsetProd fun i _ => h _ _) _

/-- `N / D` is the function `n / d` of `K`, and its spectrum lies in the closed disc. -/
structure Good (K N D : ℂ → Matrix ι ι ℂ) (n d : ℂ → ℂ[X]) : Prop where
  num : Hol N
  den : Hol D
  eq : ∀ z ≠ 0, N z = aeval (K z) (n z) ∧ D z = aeval (K z) (d z)
  det : ∀ z ∈ disc, ∀ w : ℂ, ‖w‖ < 1 → (D z - w • N z).det ≠ 0

variable [Nonempty ι]

lemma det_aeval (A : Matrix ι ι ℂ) (n d : ℂ[X]) (w : ℂ) :
    (aeval A d - w • aeval A n).det ≠ 0 ↔ ∀ ξ ∈ spectrum ℂ A, d.eval ξ - w * n.eval ξ ≠ 0 := by
  rw [← _root_.map_smul, ← _root_.map_sub, ← isUnit_iff_ne_zero, ← isUnit_iff_isUnit_det, ← spectrum.zero_notMem_iff ℂ,
    spectrum.map_polynomial_aeval_of_nonempty _ _ (spectrum.nonempty_of_isAlgClosed_of_finiteDimensional ..)]
  --> ⊢ 0 ∉ (fun k => eval k (d - w • n)) '' spectrum ℂ A ↔ ∀ ξ ∈ spectrum ℂ A, eval ξ d - w * eval ξ n ≠ 0
  simp

lemma Good.bound (h : Good K N D n d) (hz : z ∈ disc) (z0 : z ≠ 0) (hξ : ξ ∈ spectrum ℂ (K z)) :
    (d z).eval ξ ≠ 0 ∧ ‖(n z).eval ξ‖ ≤ ‖(d z).eval ξ‖ :=
  sub_mul_ne_iff.1 fun w hw => (det_aeval ..).1 ((h.eq z z0).1 ▸ (h.eq z z0).2 ▸ h.det z hz w hw) ξ hξ

theorem Good.step (hK : Good K K (fun _ => 1) (fun _ => X) fun _ => 1) (h : Good K N D n d) {γ : ℝ} (hγ : |γ| < 1)
    (h0 : K 0 * (N 0 - (γ : ℂ) • D 0) = 0) :
    Good K (quo fun z => K z * (N z - (γ : ℂ) • D z)) (fun z => D z - (γ : ℂ) • N z)
      (fun z => z⁻¹ • (X * (n z - (γ : ℂ) • d z))) fun z => d z - (γ : ℂ) • n z := …  -- left out, as it's much like another proof

theorem schur (hK : Hol K) (h : ∀ z ∈ disc, z ≠ 0 → ∀ w : ℂ, ‖w‖ < 1 → ∀ v, w • K z *ᵥ v = v → v = 0) {e l : ι → ℂ} {a γ : ℝ}
    (ha : |a| < 1) (hγ : |γ| < 1) (h0 : K 0 = vecMulVec e l) (h1 : l ⬝ᵥ e = a)
    (h2 : HasDerivAt (fun z => l ⬝ᵥ K z *ᵥ e) (γ * (1 - a ^ 2)) 0) (hz : z ∈ disc) (z0 : z ≠ 0) (hξ : ξ ∈ spectrum ℂ (K z)) :
    ‖ξ‖ ≤ 1 ∧ ‖z⁻¹ * (ξ * (ξ - a))‖ ≤ ‖1 - a * ξ‖ ∧
      ‖z⁻¹ * (ξ * (z⁻¹ * (ξ * (ξ - a)) - γ * (1 - a * ξ)))‖ ≤ ‖1 - a * ξ - γ * (z⁻¹ * (ξ * (ξ - a)))‖ := by
  have rank (A : Matrix ι ι ℂ) : K 0 * (A * K 0) = (l ⬝ᵥ A *ᵥ e) • K 0 := by
    rw [h0, mul_vecMulVec A, vecMulVec_mul_vecMulVec, vecMulVec_smul]
  have sq : K 0 * K 0 = (a : ℂ) • K 0 := by simpa only [one_mul, one_mulVec, h1] using rank 1
  have G : Good K K (fun _ => 1) (fun _ => X) fun _ => 1 := by
    refine ⟨hK, fun _ _ => differentiableOn_const _, by simp, fun z hz w hw E => ?_⟩
    --> hz✝ : z✝ ∈ disc;  z0 : z✝ ≠ 0;  hξ : ξ ∈ spectrum ℂ (K z✝);  w : ℂ;  hw : ‖w‖ < 1
    --> E : (1 - w • K z).det = 0  ⊢ False
    obtain ⟨v, v0, E⟩ := exists_mulVec_eq_zero_iff.2 E
    --> v : ι → ℂ;  v0 : v ≠ 0;  E : (1 - w • K z) *ᵥ v = 0
    rw [sub_mulVec, one_mulVec, smul_mulVec, sub_eq_zero] at E
    --> E : v = w • K z *ᵥ v
    obtain rfl : z = 0 := not_not.1 fun z0 => v0 (h z hz z0 w hw v E.symm)
    have : (1 - w * a) • v = 0 := by
      rw [sub_smul, one_smul, sub_eq_zero]
      --> ⊢ v = (w * ↑a) • v
      conv_lhs => rw [E, E, mulVec_smul, mulVec_mulVec, sq, smul_mulVec, smul_comm w (a : ℂ), ← E, smul_smul]
    exact smul_ne_zero (sub_mul_ne_iff.2 ⟨one_ne_zero, by simpa using ha.le⟩ w hw) v0 this
  --> G : Good K K (fun x => 1) (fun x => X) fun x => 1
  have G1 := G.step G ha (by simp only [mul_sub, sq, Matrix.mul_smul, mul_one, sub_self])
  --> G1 : Good K (quo fun z => K z * (K z - ↑a • 1)) (fun z => 1 - ↑a • K z) (fun z => z⁻¹ • (X * (X - ↑a • 1))) fun z => 1 - ↑a • X
  have G2 := G.step G1 hγ (by
    --> ⊢ K 0 * (quo (fun z => K z * (K z - ↑a • 1)) 0 - ↑γ • (1 - ↑a • K 0)) = 0
    have t : l ⬝ᵥ quo K 0 *ᵥ e = _ := HasDerivAt.unique
      (.fun_sum fun i _ => .const_mul _ (.fun_sum fun j _ => (hK.deriv i j).mul_const _)) h2
    --> t : l ⬝ᵥ quo K 0 *ᵥ e = ↑γ * (1 - ↑a ^ 2)
    rw [quo_zero (A := quo K 0 * (K 0 - (a : ℂ) • 1) + K 0 * quo K 0) fun i j => by
      --> i j : ι
      --> ⊢ HasDerivAt (fun x => (K x * (K x - ↑a • 1)) i j) ((quo K 0 * (K 0 - ↑a • 1) + K 0 * quo K 0) i j) 0
      exact (HasDerivAt.fun_sum fun k _ => (hK.deriv i k).fun_mul ((hK.deriv k j).sub_const _)).congr_deriv Finset.sum_add_distrib]
    --> ⊢ K 0 * (quo K 0 * (K 0 - ↑a • 1) + K 0 * quo K 0 - ↑γ • (1 - ↑a • K 0)) = 0
    simp only [mul_sub, mul_add, Matrix.mul_smul, mul_one, rank, t, ← mul_assoc (K 0) (K 0), sq, Matrix.smul_mul]
    --> ⊢ (↑γ - ↑γ * ↑a ^ 2) • K 0 - ↑a • (K 0 * quo K 0) + ↑a • (K 0 * quo K 0) - ↑γ • (K 0 - ↑a • ↑a • K 0) = 0
    module)
  --> G2 : Good K (quo fun z => K z * (quo (fun z => K z * (K z - ↑a • 1)) z - ↑γ • (1 - ↑a • K z))) (fun z => 1 - ↑a • K z - ↑γ • quo (fun z => K z * (K z - ↑a • 1)) z) (fun z => z⁻¹ • (X * (z⁻¹ • (X * (X - ↑a • 1)) - ↑γ • (1 - ↑a • X)))) fun z => 1 - ↑a • X - ↑γ • z⁻¹ • (X * (X - ↑a • 1))
  simpa only [eval_sub, eval_smul, eval_mul, eval_X, eval_one, smul_eq_mul, mul_one, norm_one] using
    And.intro (G.bound hz z0 hξ).2 (And.intro (G1.bound hz z0 hξ).2 (G2.bound hz z0 hξ).2)

end Disc

end

section -- Disc.Limit


/-! A holomorphic transfer matrix without zeros, of rank one at the origin, has a dominant eigenvalue and the gap `‖z‖`. -/

namespace Disc
open Matrix Metric Filter Topology Asymptotics Finset

variable {ι : Type*} [Fintype ι] {T : ℂ → Matrix ι ι ℂ} {G : ℕ → ℂ → Matrix ι ι ℂ} {o : ι} {C : ℝ} {z : ℂ}

lemma schwarz {f : ℂ → ℂ} {n : ℕ} (hf : DifferentiableOn ℂ f disc) (hC : ∀ z ∈ disc, ‖f z‖ ≤ C) (h : f =O[𝓝 0] (· ^ n))
    (hz : z ∈ disc) : ‖f z‖ ≤ C * ‖z‖ ^ n := by
  obtain _ | n := n
  --> h : f =O[𝓝 0] fun x => x ^ 0  ⊢ ‖f z‖ ≤ C * ‖z‖ ^ 0
  · simpa using hC z hz
  --> h : f =O[𝓝 0] fun x => x ^ (n + 1)  ⊢ ‖f z‖ ≤ C * ‖z‖ ^ (n + 1)
  have f0 : f 0 = 0 := h.eq_zero_imp.self_of_nhds (by simp)
  simpa [f0] using Complex.dist_le_mul_div_pow_of_mapsTo_ball_of_isLittleO (n := n) (R₂ := C) hf
    (fun z hz => by simpa [f0] using hC z hz) (by simpa [f0] using (h.trans_isLittleO (isLittleO_pow_pow n.lt_succ_self)).norm_right) hz

structure Chain (T : ℂ → Matrix ι ι ℂ) (G : ℕ → ℂ → Matrix ι ι ℂ) (o : ι) (C : ℝ) : Prop where
  holT : Hol T
  holG : Hol (G 0)
  succ : ∀ n z, G (n + 1) z = T z * G n z
  zero : ∀ i j, j ≠ o → T 0 i j = 0
  ne : ∀ n, ∀ z ∈ disc, G n z o o ≠ 0
  le : ∀ n i j, ∀ z ∈ disc, ‖G n z i j / G n z o o‖ ≤ C
  grow : ∀ n, ∀ z ∈ disc, ‖G n z o o / G (n + 1) z o o‖ ≤ C

noncomputable def vac (G : ℕ → ℂ → Matrix ι ι ℂ) (o : ι) (z : ℂ) (i : ι) : ℂ := limUnder atTop fun n => G n z i o / G n z o o

noncomputable def top (T : ℂ → Matrix ι ι ℂ) (G : ℕ → ℂ → Matrix ι ι ℂ) (o : ι) (z : ℂ) : ℂ := (T z *ᵥ vac G o z) o

namespace Chain
variable (h : Chain T G o C)
include h

lemma hol (n : ℕ) : Hol (G n) := …  -- left out, as it's much like another proof

lemma minor (n k : ℕ) (i j a b : ι) : (fun z => G n z i a * G (k + n) z j b - G n z j a * G (k + n) z i b) =O[𝓝 0] (· ^ n) := by
  have bd {F : ℂ → Matrix ι ι ℂ} (h : Hol F) (i j) : (F · i j) =O[𝓝 0] fun _ => (1 : ℂ) := (h.deriv i j).continuousAt.tendsto.isBigO_one ℂ
  --> bd : ∀ {F : ℂ → Matrix ι ι ℂ}, Hol F → ∀ (i j : ι), (fun x => F x i j) =O[𝓝 0] fun x => 1
  induction n generalizing i j with
  --> ⊢ (fun z => G 0 z i a * G (k + 0) z j b - G 0 z j a * G (k + 0) z i b) =O[𝓝 0] fun x => x ^ 0
  | zero => simpa using ((bd (h.hol 0) i a).mul (bd (h.hol k) j b)).sub ((bd (h.hol 0) j a).mul (bd (h.hol k) i b))
  | succ n ih =>
    --> ih : ∀ (i j : ι), (fun z => G n z i a * G (k + n) z j b - G n z j a * G (k + n) z i b) =O[𝓝 0] fun x => x ^ n
    --> ⊢ (fun z => G (n + 1) z i a * G (k + (n + 1)) z j b - G (n + 1) z j a * G (k + (n + 1)) z i b) =O[𝓝 0] fun x => x ^ (n + 1)
    refine IsBigO.congr_left (f₁ := fun z => ∑ x, ∑ y, (G n z x a * G (k + n) z y b - G n z y a * G (k + n) z x b) * (T z i x * T z j y))
      (.fun_sum fun x _ => .fun_sum fun y _ => ?_) fun z => ?_
    --> x : ι;  x✝¹ : x ∈ univ;  y : ι;  x✝ : y ∈ univ
    --> ⊢ (fun z => (G n z x a * G (k + n) z y b - G n z y a * G (k + n) z x b) * (T z i x * T z j y)) =O[𝓝 0] fun x => x ^ (n + 1)
    · have sm (i j) (e : j ≠ o) : (T · i j) =O[𝓝 0] fun z => z := by simpa [h.zero i j e] using (h.holT.deriv i j).isBigO_sub
      obtain rfl | e := eq_or_ne x y
      --> ⊢ (fun z => (G n z x a * G (k + n) z x b - G n z x a * G (k + n) z x b) * (T z i x * T z j x)) =O[𝓝 0] fun x => x ^ (n + 1)
      · simpa using isBigO_zero ..
      --> e : x ≠ y
      refine (ih x y).mul ?_
      --> ⊢ (fun z => T z i x * T z j y) =O[𝓝 0] fun x => x
      obtain e | e := e.ne_or_ne o
      --> e : x ≠ o
      · simpa using (sm i x e).mul (bd h.holT j y)
      --> e : y ≠ o
      · simpa using (bd h.holT i x).mul (sm j y e)
    --> z : ℂ
    --> ⊢ ∑ x, ∑ y, (G n z x a * G (k + n) z y b - G n z y a * G (k + n) z x b) * (T z i x * T z j y) = …
    · simp only [← add_assoc, h.succ, Matrix.mul_apply, sum_mul_sum, sub_mul, sum_sub_distrib]
      --> ⊢ ∑ x, ∑ x_1, G n z x a * G (k + n) z x_1 b * (T z i x * T z j x_1) - ∑ x, ∑ x_1, G n z x_1 a * G (k + n) z x b * (T z i x * T z j x_1) = ∑ i_1, ∑ j_1, T z i i_1 * G n z i_1 a * (T z j j_1 * G (k + n) z j_1 b) - ∑ i_1, ∑ j_1, T z j i_1 * G n z i_1 a * (T z i j_1 * G (k + n) z j_1 b)
      refine congrArg₂ _ ?_ (sum_comm.trans ?_) <;> exact sum_congr rfl fun _ _ => sum_congr rfl fun _ _ => by ring

lemma holDiv (n : ℕ) (i j : ι) : DifferentiableOn ℂ (fun z => G n z i j / G n z o o) disc := (h.hol n i j).div (h.hol n o o) (h.ne n)

lemma cross (hz : z ∈ disc) {n k : ℕ} (l : n ≤ k) (i j : ι) :
    ‖G n z i j / G n z o o - G n z o j / G n z o o * (G k z i o / G k z o o)‖ ≤ (C + C * C) * ‖z‖ ^ n := by
  refine schwarz ((h.holDiv n i j).sub ((h.holDiv n o j).mul (h.holDiv k i o)))
    (fun z hz => norm_sub_le_of_le (h.le _ _ _ z hz) (norm_mul_le_of_le (h.le _ _ _ z hz) (h.le _ _ _ z hz))) ?_ hz
  --> ⊢ ((fun z => G n z i j / G n z o o) - (fun z => G n z o j / G n z o o) * fun z => G k z i o / G k z o o) =O[𝓝 0] fun x => x ^ n
  have bd (n) := (((h.hol n).deriv o o).continuousAt.tendsto.inv₀ (h.ne n 0 (by simp))).isBigO_one ℂ
  --> bd : ∀ (n : ℕ), (fun x => (G n x o o)⁻¹) =O[𝓝 0] fun _x => 1
  refine (((h.minor n (k - n) i o j o).mul (bd n)).mul (bd k)).congr' (eventually_of_mem disc_nhds fun z hz => ?_) (by simp)
  --> hz✝ : z✝ ∈ disc
  --> ⊢ (fun x => (G n x i j * G (k - n + n) x o o - G n x o j * G (k - n + n) x i o) * (G n x o o)⁻¹ * (G k x o o)⁻¹) z = … z
  have := h.ne k z hz
  --> this : G k z o o ≠ 0
  simp only [Nat.sub_add_cancel l, Pi.sub_apply, Pi.mul_apply]
  --> ⊢ (G n z i j * G k z o o - G n z o j * G k z i o) * (G n z o o)⁻¹ * (G k z o o)⁻¹ = G n z i j / G n z o o - G n z o j / G n z o o * (G k z i o / G k z o o)
  field_simp

omit h in
lemma geom {r : ℝ} (h0 : 0 ≤ r) (h1 : r < 1) : Tendsto (fun n => C * r ^ n) atTop (𝓝 0) := by
  simpa using (tendsto_pow_atTop_nhds_zero_of_lt_one h0 h1).const_mul C

lemma tendsto_vac (hz : z ∈ disc) (i : ι) : Tendsto (fun n => G n z i o / G n z o o) atTop (𝓝 (vac G o z i)) := …  -- left out, as it's much like another proof

lemma near (hz : z ∈ disc) (n : ℕ) (i j : ι) : ‖G n z i j / G n z o o - G n z o j / G n z o o * vac G o z i‖ ≤ |C + C * C| * ‖z‖ ^ n := …  -- left out, as it's much like another proof

lemma holVac (i : ι) : DifferentiableOn ℂ (vac G o · i) disc := fun z hz => by
  --> ⊢ DifferentiableWithinAt ℂ (fun x => vac G o x i) disc z
  obtain ⟨r, hr, r1⟩ := exists_between (mem_ball.1 hz)
  --> r : ℝ;  hr : dist z 0 < r;  r1 : r < 1
  have sub : ball 0 r ⊆ disc := ball_subset_ball r1.le
  refine (((tendstoUniformlyOn_iff (p := atTop).2 fun ε ε0 => ?_).tendstoLocallyUniformlyOn.differentiableOn
    (.of_forall fun n => (h.holDiv n i o).mono sub) isOpen_ball).differentiableAt (isOpen_ball.mem_nhds hr)).differentiableWithinAt
  --> ε : ℝ;  ε0 : ε > 0
  --> ⊢ ∀ᶠ (n : ℕ) in atTop, ∀ x ∈ ball 0 r, dist (vac G o x i) (G n x i o / G n x o o) < ε
  refine ((geom (C := |C + C * C|) (dist_nonneg.trans hr.le) r1).eventually_lt_const ε0).mono fun n l y hy => l.trans_le' ?_
  --> n : ℕ;  l : |C + C * C| * r ^ n < ε;  y : ℂ;  hy : y ∈ ball 0 r
  --> ⊢ dist (vac G o y i) (G n y i o / G n y o o) ≤ |C + C * C| * r ^ n
  grw [← (mem_ball_zero_iff.1 hy).le]
  --> ⊢ dist (vac G o y i) (G n y i o / G n y o o) ≤ |C + C * C| * ‖y‖ ^ n
  simpa [h.ne n y (sub hy), dist_eq_norm'] using h.near (sub hy) n i o

-- Left out here: 33 repetitive declarations (vac_one, tendsto_mulVec, eigen, …, add).
end Chain
end Disc
namespace Disc
open Finset MD
section
variable {x y : ℝ} {a b : ℕ}

lemma Up.mono (h : Up x a) (k : y ≤ x) : Up y a := by grw [Up, k]; exact h

-- Left out here: 12 repetitive declarations (mul, Box, zero, …, children).
end

noncomputable def tree (w : ℕ → ℕ) (k : ℕ) : ℕ → ℕ → Box :=
  k.rec (fun _ _ => ⟨200000, 450000, 0, 22500, 202500, 414000, 414000, 202500, 414000⟩) fun _ f p E =>
    .node (w p) (children f p (E.lor (Nat.pow 2 p)))

-- Left out here: 12 repetitive declarations (flat, flat_pos, jet0, …, point).
noncomputable section
variable {V : Type*} [DecidableEq V] [AddCommGroup V] (g h : V) (σ : V → ℝ) (S : Finset V) (v : V)
variable {g h σ S v}

def Room (k p : ℕ) : Prop := (point p).1.natAbs + k ≤ 8 ∧ (point p).2.natAbs + k ≤ 8

theorem jet_tree (inj : Set.InjOn (fun p => triMap g h (point p)) {p | Room 0 p}) (hσ : ∀ v, |σ v| ≤ 1) {w : ℕ → ℕ}
    (hw : ∀ p, σ ≠ 1 → Up |σ (triMap g h (point p))| (w p)) (k : ℕ) {p E : ℕ} (hp : Room k p) (e : triMap g h (point p) ∈ S)
    (hS : ∀ q, Room 0 q → (triMap g h (point q) ∈ S ↔ E.testBit q = false)) :
    In (σ = 1) (jet g h σ S (triMap g h (point p))) (tree w k p E) := by
  induction k generalizing p E S with
  | zero =>
    --> hp : Room 0 p  ⊢ In (σ = 1) (jet g h σ S (triMap g h (point p))) (tree w 0 p E)
    have := jet_le (g := g) (h := h) hσ S (triMap g h (point p))
    --> this : have x := jet g h σ S (triMap g h (point p)); (triMap g h (point p) ∈ S → 0.2 ≤ x.1) ∧ x.1 ≤ 0.45 ∧ |x.2.1| ≤ x.1 * 0.45 ∧ |x.2.2.1| ≤ x.1 * 0.45 ∧ |x.2.2.2| ≤ x.1 * 0.92 ∧ x.2.1 ≤ x.1 * 5e-2
    have p (e : σ = 1) : (jet g h σ S (triMap g h (point p))).2.2.1 = (jet g h σ S (triMap g h (point p))).2.1 := by rw [e]; /-> ⊢ (jet g h 1 S (triMap g h (point p))).2.2.1 = (jet g h 1 S (triMap g h (point p))).2.1 -/ rfl
    --> ⊢ In (σ = 1) (jet g h σ S (triMap g h (point p✝))) (tree w 0 p✝ E)
    generalize jet g h σ S _ = x at this p
    --> x : ℝ × ℝ × ℝ × ℝ;  this : have x := x; …;  p : σ = 1 → x.2.2.1 = x.2.1
    --> ⊢ In (σ = 1) x (tree w 0 p✝ E)
    obtain ⟨lo, hi, d, b, a, dl⟩ := this
    --> lo : triMap g h (point p✝) ∈ S → 0.2 ≤ x.1;  hi : x.1 ≤ 0.45;  d : |x.2.1| ≤ x.1 * 0.45
    --> b : |x.2.2.1| ≤ x.1 * 0.45;  a : |x.2.2.2| ≤ x.1 * 0.92;  dl : x.2.1 ≤ x.1 * 5e-2
    obtain ⟨k1, k2, k3⟩ : Up x.1 450000 ∧ Up (x.1 * 0.45) 202500 ∧ Up (x.1 * 0.92) 414000 := by
      simp only [Up, Nat.cast_ofNat]; /-> ⊢ 1000000 * x.1 ≤ 450000 ∧ 1000000 * (x.1 * 0.45) ≤ 202500 ∧ 1000000 * (x.1 * 0.92) ≤ 414000 -/ and_intros <;> linarith only [hi]
    refine ⟨?_, k1, ?_, k2.mono (abs_le'.1 d).2, fun e => ⟨p e, (abs_le'.1 a).imp k3.mono k3.mono⟩, fun _ => k2.mono b, fun _ => k3.mono a⟩ <;>
      simp only [tree, Nat.rec_zero, Nat.cast_ofNat, Nat.cast_zero] <;> linarith only [lo e, hi, dl]
  | succ k ih =>
    --> ih : ∀ {S : Finset V} {p E : ℕ}, Room k p → triMap g h (point p) ∈ S → (∀ (q : ℕ), Room 0 q → (triMap g h (point q) ∈ S ↔ E.testBit q = false)) → In (σ = 1) (jet g h σ S (triMap g h (point p))) (tree w k p E)
    --> hp : Room (k + 1) p  ⊢ In (σ = 1) (jet g h σ S (triMap g h (point p))) (tree w (k + 1) p E)
    have p0 : Room 0 p := by unfold Room at hp ⊢; /-> hp : (point p).1.natAbs + (k + 1) ≤ 8 ∧ (point p).2.natAbs + (k + 1) ≤ 8  ⊢ (point p).1.natAbs + 0 ≤ 8 ∧ (point p).2.natAbs + 0 ≤ 8 -/ omega
    rw [jet_rec e]
    --> ⊢ In (σ = 1) (node (σ (triMap g h (point p))) (∑ d ∈ triDirs, jet g h σ (S.erase (triMap g h (point p))) (triMap g h (point p) + triMap g h d))) (tree w (k + 1) p E)
    refine .node (s := children (tree w k) _ _) ?_ sum_jet_nonneg (hw p) (congrFun · _)
    --> ⊢ In (σ = 1) … (children (tree w k) p (E.lor (Nat.pow 2 p)))
    rw [children, show triDirs = (steps.map fun d => point (d + 495)).toFinset by decide, List.sum_toFinset _ (by decide)]
    --> ⊢ In (σ = 1) (List.map (fun d => …) (List.map (fun d => point (d + 495)) steps)).sum (List.rec Box.zero (fun d x s => (Bool.rec (tree w k ((p.add d).sub 33) (E.lor (Nat.pow 2 p))) Box.zero ((E.lor (Nat.pow 2 p)).testBit ((p.add d).sub 33))).add s) steps)
    have : ∀ d ∈ steps, d % 32 ≤ 2 ∧ d / 32 ≤ 2 := by decide
    generalize steps = l at this
    --> l : List ℕ;  this : ∀ d ∈ l, d % 32 ≤ 2 ∧ d / 32 ≤ 2
    --> ⊢ In (σ = 1) (List.map … (List.map (fun d => point (d + 495)) l)).sum (List.rec Box.zero … l)
    induction l with
    --> this : ∀ d ∈ [], d % 32 ≤ 2 ∧ d / 32 ≤ 2
    --> ⊢ In (σ = 1) (List.map … (List.map (fun d => point (d + 495)) [])).sum (List.rec Box.zero … [])
    | nil => exact .zero
    | cons d l r =>
      --> d : ℕ
      --> r : (∀ d ∈ l, d % 32 ≤ 2 ∧ d / 32 ≤ 2) → In (σ = 1) (List.map (fun d => jet g h σ (S.erase (triMap g h (point p))) (triMap g h (point p) + triMap g h d)) (List.map (fun d => point (d + 495)) l)).sum (List.rec Box.zero (fun d x s => (Bool.rec (tree w k ((p.add d).sub 33) (E.lor (Nat.pow 2 p))) Box.zero ((E.lor (Nat.pow 2 p)).testBit ((p.add d).sub 33))).add s) l)
      --> this : ∀ d_1 ∈ d :: l, d_1 % 32 ≤ 2 ∧ d_1 / 32 ≤ 2
      --> ⊢ In (σ = 1) (List.map … (List.map (fun d => point (d + 495)) (d :: l))).sum (List.rec Box.zero … (d :: l))
      obtain ⟨hd, this⟩ := List.forall_mem_cons.1 this
      --> hd : d % 32 ≤ 2 ∧ d / 32 ≤ 2;  this : ∀ x ∈ l, x % 32 ≤ 2 ∧ x / 32 ≤ 2
      refine .add ?_ (r this)
      --> ⊢ In (σ = 1) (… ((fun d => point (d + 495)) d)) …
      obtain ⟨a, b, c⟩ : point p + point (d + 495) = point (p + d - 33) ∧ Room k (p + d - 33) ∧ Room 0 (p + d - 33) := by
        simp only [Room, point, Prod.mk_add_mk, Prod.mk.injEq] at hp ⊢; /-> hp : (↑p % 32 - 16).natAbs + (k + 1) ≤ 8 ∧ (↑p / 32 - 16).natAbs + (k + 1) ≤ 8  ⊢ (↑p % 32 - 16 + (↑(d + 495) % 32 - 16) = ↑(p + d - 33) % 32 - 16 ∧ ↑p / 32 - 16 + (↑(d + 495) / 32 - 16) = ↑(p + d - 33) / 32 - 16) ∧ ((↑(p + d - 33) % 32 - 16).natAbs + k ≤ 8 ∧ (↑(p + d - 33) / 32 - 16).natAbs + k ≤ 8) ∧ (↑(p + d - 33) % 32 - 16).natAbs + 0 ≤ 8 ∧ (↑(p + d - 33) / 32 - 16).natAbs + 0 ≤ 8 -/ omega
      have m (q) (hq : Room 0 q) : triMap g h (point q) ∈ S.erase (triMap g h (point p)) ↔ (E.lor (Nat.pow 2 p)).testBit q = false := by
        simp [hS q hq, inj.eq_iff hq p0, Nat.testBit_two_pow, and_comm, eq_comm (a := q)]
      simp only [← triMap_add, a]
      --> ⊢ In (σ = 1) (jet g h σ (S.erase (triMap g h (point p))) (triMap g h (point (p + d - 33)))) …
      cases t : Nat.testBit _ _
      --> t : (E.lor (Nat.pow 2 p)).testBit ((p.add d).sub 33) = false
      --> ⊢ In (σ = 1) … (Bool.rec … Box.zero false)
      · exact ih b ((m _ c).2 t) m
      --> t : (E.lor (Nat.pow 2 p)).testBit ((p.add d).sub 33) = true
      --> ⊢ In (σ = 1) … (Bool.rec … Box.zero true)
      · rw [jet_zero ((m _ c).not.2 (Bool.not_eq_false _ ▸ t))]; /-> ⊢ In (σ = 1) 0 (Bool.rec (tree w k ((p.add d).sub 33) (E.lor (Nat.pow 2 p))) Box.zero true) -/ exact .zero

-- Left out here: 27 repetitive declarations (Invar, avg, invar_avg, …, one_add_ne).
end
end Disc
namespace Disc
open Finset Matrix MD Gap Pointwise Filter Topology
noncomputable section

lemma deriv_mono : HasDerivAt mono (-4 * radius) 0 := by
  unfold mono
  --> ⊢ HasDerivAt (fun z => ↑(2.2362 - 2 * radius) + 2 * (↑radius * ((1 - z) / (1 + z)))) (-4 * ↑radius) 0
  exact ((((((hasDerivAt_id' (0 : ℂ)).const_sub _).fun_div ((hasDerivAt_id' (0 : ℂ)).const_add _) (by simp)).const_mul _).const_mul _).const_add _).congr_deriv (by ring)

lemma deriv_rate : HasDerivAt rate (-2 * rate 0) 0 := by
  unfold rate
  --> ⊢ HasDerivAt (fun z => 4 * ↑radius ^ 2 / (1 + z) ^ 2) (-2 * (4 * ↑radius ^ 2 / (1 + 0) ^ 2)) 0
  exact ((hasDerivAt_const (0 : ℂ) (_ : ℂ)).fun_div (((hasDerivAt_id' (0 : ℂ)).const_add _).fun_pow 2) (by simp)).congr_deriv (by ring)

lemma deriv_weight (k : ℕ) {f : ℂ → ℂ} {d : ℂ} (h : HasDerivAt f d 0) :
    HasDerivAt (fun z => f z * (z * rate z) ^ k) ((if k = 0 then d else 0) + if k = 1 then f 0 * rate 0 else 0) 0 :=
  (h.fun_mul (((hasDerivAt_id' (0 : ℂ)).fun_mul deriv_rate).fun_pow k)).congr_deriv (by obtain _ | _ | k := k <;> simp)

lemma hol_rate : DifferentiableOn ℂ rate disc := .fun_div (by fun_prop) (by fun_prop) fun _ h => pow_ne_zero _ (one_add_ne h)

lemma hol_mono : DifferentiableOn ℂ mono disc := by unfold mono; /-> ⊢ DifferentiableOn ℂ (fun z => ↑(2.2362 - 2 * radius) + 2 * (↑radius * ((1 - z) / (1 + z)))) disc -/ fun_prop (disch := exact @one_add_ne)

variable {V : Type*} [DecidableEq V] [AddCommGroup V] [Fintype V] (g h : V) {z : ℂ} (X Y : Finset V)

def part (z : ℂ) : Finset V → ℂ := Z (fun _ => mono z) fun u v => triAdj g h u v

lemma invar_part (z : ℂ) : Invar (part g h z) := invar_Z g h _ _

lemma part_zero : part g h 0 X = flat g h X :=
  .trans (by simp [part, mono]) (map_Z Complex.ofRealHom (triAdj_symm g h) X).symm

lemma part_ne : part g h 0 X ≠ 0 := by simp [part_zero, (flat_pos g h X).ne']

lemma deriv_Z {w : V → V → ℂ} (hw : Symm w) (m : ℂ) : HasDerivAt (fun m => Z (fun _ => m) w X) (der 1 (Z (fun _ => m) w) X) m := by
  induction X using MD.induction with
  --> ⊢ HasDerivAt (fun m => Z (fun x => m) w ∅) (der 1 (Z (fun x => m) w) ∅) m
  | empty => simpa [der] using hasDerivAt_const ..
  | step v S hv h1 h2 =>
    --> v : V;  S : Finset V;  hv : v ∉ S
    --> h1 : HasDerivAt (fun m => Z (fun x => m) w S) (der 1 (Z (fun x => m) w) S) m
    --> h2 : ∀ u ∈ S, HasDerivAt (fun m => Z (fun x => m) w (S.erase u)) (der 1 (Z (fun x => m) w) (S.erase u)) m
    --> ⊢ HasDerivAt (fun m => Z (fun x => m) w (insert v S)) (der 1 (Z (fun x => m) w) (insert v S)) m
    rw [der_rec (H := 0) (m := m) (α := w v) (fun S hv => by simp [Z_insert hw hv, der]) 1 S hv]
    --> ⊢ HasDerivAt … (1 v * Z (fun x => m) w S + der 1 0 S + m * der 1 (Z (fun x => m) w) S + der (w v) (der 1 (Z (fun x => m) w)) S) m
    simp only [Z_insert hw hv]
    --> ⊢ HasDerivAt (fun m => m * Z (fun x => m) w S + ∑ u ∈ S, w v u * Z (fun x => m) w (S.erase u)) … m
    exact (((hasDerivAt_id' m).fun_mul h1).fun_add (.fun_sum fun u hu => (h2 u hu).const_mul _)).congr_deriv (by simp [der])

lemma deriv_part : HasDerivAt (part g h · X) (der 1 (part g h 0) X * (-4 * radius)) 0 :=
  ((deriv_Z X (w := fun u v => triAdj g h u v) (fun u v => by rw [Complex.ofReal_inj, triAdj_symm]) _).comp 0 deriv_mono :)

lemma deriv_der : HasDerivAt (fun z => der 1 (part g h z) X) (der 1 (der 1 (part g h 0)) X * (-4 * radius)) 0 :=
  (HasDerivAt.fun_sum fun u _ => (deriv_part g h _).const_mul _).congr_deriv (by simp only [der.eq_1 1 (der _ _), sum_mul, mul_assoc])

lemma hol_layer : Hol fun z => sym (hankel (part g h z)) := fun X Y => .div_const (.fun_sum fun t _ => by
  --> ⊢ DifferentiableOn ℂ (fun y => (fun x => hankel (part g h y) x Y) (t +ᵥ X)) disc
  simp only [hankel, of_apply]
  --> ⊢ DifferentiableOn ℂ (fun y => if Disjoint (t +ᵥ X) Y then part g h y ((t +ᵥ X) ∪ Y)ᶜ else 0) disc
  split
  --> h✝ : Disjoint (t +ᵥ X) Y  ⊢ DifferentiableOn ℂ (fun y => part g h y ((t +ᵥ X) ∪ Y)ᶜ) disc
  · exact (Differentiable.comp_differentiableOn (fun m => (deriv_Z _ (w := fun u v => triAdj g h u v)
      (fun u v => by rw [Complex.ofReal_inj, triAdj_symm]) m).differentiableAt) hol_mono :)
  --> h✝ : ¬Disjoint (t +ᵥ X) Y  ⊢ DifferentiableOn ℂ (fun y => 0) disc
  · fun_prop) _

def trans (z : ℂ) := sym (hankel (part g h z)) * prodDiag fun _ : V => z * rate z

lemma trans_apply : trans g h z X Y = sym (hankel (part g h z)) X Y * (z * rate z) ^ #Y := by simp [trans, prodDiag]

def slabs (n : ℕ) (z : ℂ) := sym (stackM (fun _ _ => mono z) (fun _ u v => triAdj g h u v) (fun _ _ => z * rate z) n)

theorem chain : Chain (trans g h) (slabs g h) ∅ ((2.2362 - 2 * radius) ^ (Fintype.card V * 2))⁻¹ := …  -- left out, as it's much like another proof

def out (z : ℂ) : ℂ := (trans g h z *ᵥ vac (slabs g h) ∅ z) X

lemma vac_eq (hz : z ∈ disc) : vac (slabs g h) ∅ z X = out g h X z / out g h ∅ z := …  -- left out, as it's much like another proof

lemma invar_out (z : ℂ) : Invar (out g h · z) := by simp only [out, trans, ← mulVec_mulVec, sym_mulVec]; exact invar_avg _

lemma out_eq : out g h X = fun z => ∑ Y, sym (hankel (part g h z)) Y X * vac (slabs g h) ∅ z Y * (z * rate z) ^ #Y := …  -- left out, as it's much like another proof

lemma out_zero : out g h X 0 = part g h 0 Xᶜ := by simp [out_eq, zero_pow_eq, hankel_empty, (chain g h).vac_one]

lemma deriv_out : HasDerivAt (out g h X) (der 1 (part g h 0) Xᶜ * (rate 0 * (part g h 0 {0}ᶜ / part g h 0 univ) - 4 * radius)) 0 := by
  rw [out_eq]
  --> ⊢ HasDerivAt (fun z => ∑ Y, sym (hankel (part g h z)) Y X * vac (slabs g h) ∅ z Y * (z * rate z) ^ #Y) … 0
  refine (HasDerivAt.fun_sum fun Y _ => deriv_weight _ (((hol_layer g h Y X).fun_mul ((chain g h).holVac Y)).hasDerivAt disc_nhds)).congr_deriv ?_
  --> ⊢ ∑ i, ((if #i = 0 then deriv (fun i_1 => (fun z => sym (hankel (part g h z))) i_1 i X * vac (slabs g h) ∅ i_1 i) 0 else 0) + if #i = 1 then (fun z => sym (hankel (part g h z))) 0 i X * vac (slabs g h) ∅ 0 i * rate 0 else 0) = der 1 (part g h 0) Xᶜ * …
  simp only [sum_add_distrib, card_eq_zero, sum_ite_eq', mem_univ, if_true, hankel_empty, vac_eq g h _ (mem_of_mem_nhds disc_nhds)]
  --> ⊢ (deriv (fun i => part g h i Xᶜ * vac (slabs g h) ∅ i ∅) 0 + ∑ x, if #x = 1 then sym (hankel (part g h 0)) x X * (out g h x 0 / out g h ∅ 0) * rate 0 else 0) = …
  rw [Invar.sum_one fun t Y => by simp only [(invar_part g h 0).symm _ X, (invar_part g h 0).row X t, invar_out g h 0 t Y],
    ((deriv_part g h Xᶜ).congr_of_eventuallyEq (eventually_of_mem disc_nhds fun z hz => by simp only [(chain g h).vac_one hz, mul_one])).deriv,
    hankel_single, out_zero, out_zero, compl_empty]
  --> ⊢ der 1 (part g h 0) Xᶜ * (-4 * ↑radius) + ↑(Fintype.card V) * (der 1 (part g h 0) Xᶜ / ↑(Fintype.card V) * (part g h 0 {0}ᶜ / part g h 0 univ) * rate 0) = …
  field_simp
  --> ⊢ der 1 (part g h 0) Xᶜ * (-(4 * ↑radius) + part g h 0 {0}ᶜ * rate 0 / part g h 0 univ) = der 1 (part g h 0) Xᶜ * (part g h 0 {0}ᶜ * rate 0 / part g h 0 univ - 4 * ↑radius)
  ring

/-- The transfer matrix modulo its dominant eigenvector, divided by `z` and by the dominant eigenvalue. -/
def reduced (z : ℂ) : Matrix (Finset V) (Finset V) ℂ := of fun X Y =>
  (sym (hankel (part g h z)) X Y - out g h X z / out g h ∅ z * sym (hankel (part g h z)) ∅ Y) / out g h ∅ z * rate z * (z * rate z) ^ (#X - 1)

lemma hol_reduced : Hol (reduced g h) := fun X Y =>
  have o (X) : DifferentiableOn ℂ (out g h X) disc := .fun_sum fun Y _ => ((chain g h).holT X Y).mul ((chain g h).holVac Y)
  ((((hol_layer g h X Y).sub (((o X).div (o ∅) fun _ => (chain g h).top_ne).mul (hol_layer g h ∅ Y))).div (o ∅)
    fun _ => (chain g h).top_ne).mul hol_rate).mul ((differentiableOn_id.mul hol_rate).pow _)

def ones : Finset V → ℂ := fun X => if #X = 1 then 1 else 0

def slope {R : Type*} [Field R] (F : Finset V → R) (X : Finset V) : R := (der 1 F Xᶜ - F Xᶜ / F univ * der 1 F univ) / F univ

lemma invar_slope : Invar (slope (part g h 0)) := fun t X => by simp only [slope, vadd_compl, invar_part g h 0 t, (invar_part g h 0).der t]

def dual : Finset V → ℂ := fun X => slope (part g h 0) X * rate 0 / Fintype.card V

lemma reduced_zero : reduced g h 0 = vecMulVec ones (dual g h) := …  -- left out, as it's much like another proof

lemma Invar.dot_ones {f : Finset V → ℂ} (h : Invar f) : f ⬝ᵥ ones = Fintype.card V * f {0} := by
  simp only [dotProduct, ones, mul_boole, h.sum_one]

lemma dual_ones : dual g h ⬝ᵥ ones = slope (part g h 0) {0} * rate 0 := by
  rw [Invar.dot_ones fun t X => by simp only [dual, invar_slope g h t], dual]; field_simp

lemma reduced_ones : (reduced g h z *ᵥ ones) X =
    (der 1 (part g h z) Xᶜ - out g h X z / out g h ∅ z * der 1 (part g h z) univ) / out g h ∅ z * rate z * (z * rate z) ^ (#X - 1) := …  -- left out, as it's much like another proof

lemma deriv_reduced : let F := part g h 0; let y := F {0}ᶜ / F univ; let y' := slope F {0}
    HasDerivAt (fun z => dual g h ⬝ᵥ reduced g h z *ᵥ ones) (rate 0 ^ 2 * y' * (-2 * y' - 2 * rate 0 * Fintype.card V * y ^ 2 * y' -
      4 * radius * ((der 1 (der 1 F) {0}ᶜ - y' * der 1 F univ - y' * der 1 F univ - y * der 1 (der 1 F) univ) / F univ)) +
      rate 0 ^ 3 / 2 * ∑ r ∈ {0}ᶜ, slope F {r, 0} ^ 2) 0 := by
  have ne : out g h ∅ 0 ≠ 0 := out_zero g h ∅ ▸ part_ne g h _
  have i := invar_part g h 0
  --> i : Invar (part g h 0)
  simp only [dotProduct, reduced_ones]
  refine (HasDerivAt.fun_sum fun X _ => .const_mul _ (deriv_weight _ ((((deriv_der g h _).fun_sub (((deriv_out g h X).fun_div
    (deriv_out g h ∅) ne).fun_mul (deriv_der g h _))).fun_div (deriv_out g h ∅) ne).fun_mul deriv_rate))).congr_deriv ?_
  have e (X) (a b : ℂ) : dual g h X * ((if #X - 1 = 0 then a else 0) + if #X - 1 = 1 then b else 0) =
      (if #X = 1 then dual g h X * a else 0) + if #X = 2 then dual g h X * b else 0 := by
    rcases e : #X with _ | _ | k
    --> e : #X = 0
    --> ⊢ dual g h X * ((if 0 - 1 = 0 then a else 0) + if 0 - 1 = 1 then b else 0) = (if 0 = 1 then dual g h X * a else 0) + if 0 = 2 then dual g h X * b else 0
    · simp [card_eq_zero.1 e, dual, slope, part_ne]
    --> e : #X = 0 + 1
    --> ⊢ dual g h X * ((if 0 + 1 - 1 = 0 then a else 0) + if 0 + 1 - 1 = 1 then b else 0) = (if 0 + 1 = 1 then dual g h X * a else 0) + if 0 + 1 = 2 then dual g h X * b else 0
    all_goals simp
  have e2 (X) : dual g h X * (slope (part g h 0) X * rate 0 * rate 0) = rate 0 ^ 3 / Fintype.card V * slope (part g h 0) X ^ 2 := by rw [dual]; /-> ⊢ slope (part g h 0) X * rate 0 / ↑(Fintype.card V) * … = … -/ ring
  simp only [e, sum_add_distrib, out_zero, compl_empty, ← slope.eq_1, e2]
  rw [Invar.sum_one fun t X => by simp only [dual, invar_slope g h t, vadd_compl, i t, i.der t, i.der.der t],
    Invar.sum_two fun t X => by simp only [invar_slope g h t], ← mul_sum]
  have := part_ne g h univ
  --> this : part g h 0 univ ≠ 0  ⊢ (long)
  refine congrArg₂ _ ?_ (by field_simp)
  simp only [dual, slope, i.der_univ, i.der.der_univ]
  field_simp
  ring

def proj (z : ℂ) : Matrix (Finset V) (Finset V) ℂ := 1 - vecMulVec (vac (slabs g h) ∅ z) (Pi.single ∅ 1)

lemma proj_mulVec (e : Finset V → ℂ) : proj g h z *ᵥ e = e - e ∅ • vac (slabs g h) ∅ z := by simp [proj, sub_mulVec, vecMulVec_mulVec]

lemma proj_trans (hz : z ∈ disc) (e : Finset V → ℂ) : proj g h z *ᵥ trans g h z *ᵥ proj g h z *ᵥ e = proj g h z *ᵥ trans g h z *ᵥ e := …  -- left out, as it's much like another proof

lemma reduced_mulVec (hz : z ∈ disc) (e : Finset V → ℂ) :
    (z * out g h ∅ z) • reduced g h z *ᵥ e = prodDiag (fun _ => z * rate z) *ᵥ proj g h z *ᵥ sym (hankel (part g h z)) *ᵥ e := …  -- left out, as it's much like another proof

theorem reduced_gap (z) (hz : z ∈ disc) (z0 : z ≠ 0) (w : ℂ) (hw : ‖w‖ < 1) (v) (e : w • reduced g h z *ᵥ v = v) : v = 0 := …  -- left out, as it's much like another proof

end
end Disc

end

section -- Disc.Eval


lemma Disc.tree_eq : tree (fun p => bif p.beq 528 then 0 else 1000000) 6 528 0 = ⟨257433, 258018, 44339, 1, 46254, 23546, 12965, 50606, 56365⟩ := by
  decide +kernel

end

section -- Disc.Main



/-! Among the translation invariant states, the second largest eigenvalue is at most 0.1895 times the largest. -/

namespace Disc
open Finset Matrix MD Gap Filter Topology

variable {V : Type*} [DecidableEq V] [AddCommGroup V] [Fintype V] (g h : V)

lemma invar_flat : Invar (flat g h) := invar_Z g h _ id

lemma jet0_eq : jet0 g h univ 0 = flat g h {0}ᶜ / flat g h univ := by simp [jet0, cut, compl_singleton]

lemma jet1_eq : jet1 g h 1 univ 0 = slope (flat g h) {0} := by simp [jet1, jet0_eq, cut, slope, compl_singleton]

lemma jet2_eq (σ : V → ℝ) : let q := 2 * jet0 g h univ 0 * jet1 g h 1 univ 0
    jet2 g h σ univ 0 = ∑ r ∈ {0}ᶜ, σ r * (slope (flat g h) {r, 0} - q) - σ 0 * q := …  -- left out, as it's much like another proof

omit [AddCommGroup V] [Fintype V] in
lemma der_ofReal (F : Finset V → ℝ) : der 1 (fun X => (F X : ℂ)) = fun X => ↑(der 1 F X) := by ext; simp [der]

lemma blaschke_mono {x a x' a' b : ℝ} (x1 : x ≤ 1) (hx : x' ≤ x) (ha : a ≤ a')
    (e : 0 ≤ 1 + b * a' ∧ 0 ≤ b ∧ b ≤ 1 ∧ b * (1 - a' * x') ≤ x' - a' := by and_intros <;> norm_num1) : b * (1 - a * x) ≤ x - a := …  -- left out, as it's much like another proof

lemma solve {ξ a γ z : ℝ} (hz : z = 0.6181 ^ 2) (ha : a ≤ -0.2216) (hγ : γ ≤ 0.1952) (h0 : |ξ| ≤ 1) (h1 : |z⁻¹ * (ξ * (ξ - a))| ≤ |1 - a * ξ|)
    (h2 : |z⁻¹ * (ξ * (z⁻¹ * (ξ * (ξ - a)) - γ * (1 - a * ξ)))| ≤ |1 - a * ξ - γ * (z⁻¹ * (ξ * (ξ - a)))|) : ξ ≤ 0.496 := by
  refine le_of_not_ge fun l => ?_
  --> l : 0.496 ≤ ξ  ⊢ False
  have x0 : 0 ≤ ξ := le_trans (by norm_num1) l
  have p : 0 < 1 - a * ξ := by linear_combination ξ * ha + 0.2216 * x0
  obtain ⟨k, e⟩ : ∃ k, z⁻¹ * (ξ * (ξ - a)) = k * (1 - a * ξ) := ⟨_, (div_mul_cancel₀ _ p.ne').symm⟩
  have k0 := mul_le_mul l (blaschke_mono (b := 0.6465) (le_of_abs_le h0) l ha) (by positivity) x0
  --> k0 : 0.496 * (0.6465 * (1 - a * ξ)) ≤ ξ * (ξ - a)
  rw [e] at h1 h2
  --> h2 : |z⁻¹ * (ξ * (k * (1 - a * ξ) - γ * (1 - a * ξ)))| ≤ |1 - a * ξ - γ * (k * (1 - a * ξ))|
  --> h1 : |k * (1 - a * ξ)| ≤ |1 - a * ξ|
  generalize 1 - a * ξ = d at *
  --> d : ℝ;  p : 0 < d;  h2 : |z⁻¹ * (ξ * (k * d - γ * d))| ≤ |d - γ * (k * d)|;  h1 : |k * d| ≤ |d|
  --> e : z⁻¹ * (ξ * (ξ - a)) = k * d;  k0 : 0.496 * (0.6465 * d) ≤ ξ * (ξ - a)
  subst hz
  --> h2 : |(0.6181 ^ 2)⁻¹ * (ξ * (k * d - γ * d))| ≤ |d - γ * (k * d)|
  --> e : (0.6181 ^ 2)⁻¹ * (ξ * (ξ - a)) = k * d
  have k1 : k ≤ 1 := (mul_le_iff_le_one_left p).1 ((le_of_abs_le h1).trans_eq (abs_of_pos p))
  have k0 : 0.8393 ≤ k := le_of_mul_le_mul_right (by linarith only [k0, e, p]) p
  have q : 0 < (1 - γ * k) := by linarith only [k1, mul_le_mul_of_nonneg_right hγ (le_trans (by norm_num1) k0)]
  have k2 := mul_le_mul l (blaschke_mono (b := 0.77026) k1 k0 hγ) (by positivity) x0
  --> k2 : 0.496 * (0.77026 * (1 - γ * k)) ≤ ξ * (k - γ)
  rw [show d - γ * (k * d) = (1 - γ * k) * d by ring, abs_of_pos (mul_pos q p)] at h2
  --> h2 : |(0.6181 ^ 2)⁻¹ * (ξ * (k * d - γ * d))| ≤ (1 - γ * k) * d
  linarith only [le_of_abs_le h2, mul_pos q p, mul_le_mul_of_nonneg_right k2 p.le]

variable (inj : ∀ p : ℤ × ℤ, p.1.natAbs ≤ 16 → p.2.natAbs ≤ 16 → triMap g h p = 0 → p = 0)
include inj

lemma root {σ : V → ℝ} (hσ : ∀ v, |σ v| ≤ 1) (hw : σ ≠ 1 → σ 0 = 0) (k : ℕ) (hk : k ≤ 8 := by simp) :
    In (σ = 1) (jet g h σ univ 0) (tree (fun p => bif p.beq 528 then 0 else 1000000) k 528 0) := by
  have e : triMap g h (point 528) = 0 := triMap_zero g h
  refine e ▸ jet_tree (fun p hp q hq e => ?_) hσ (fun p s => ?_) k (by simpa [Room, point]) (mem_univ _) (by simp)
  --> p : ℕ;  hp : p ∈ {p | Room 0 p};  q : ℕ;  hq : q ∈ {p | Room 0 p}
  --> e : (fun p => triMap g h (point p)) p = (fun p => triMap g h (point p)) q  ⊢ p = q
  · have := fun a b => inj (point p - point q) a b ((add_eq_right (b := triMap g h (point q))).1 (by rwa [← triMap_add, sub_add_cancel]))
    --> this : (point p - point q).1.natAbs ≤ 16 → (point p - point q).2.natAbs ≤ 16 → point p - point q = 0
    simp only [Set.mem_ofPred, Room, point, Prod.mk_sub_mk, Prod.mk_eq_zero] at hp hq this
    --> hp : (↑p % 32 - 16).natAbs + 0 ≤ 8 ∧ (↑p / 32 - 16).natAbs + 0 ≤ 8
    --> hq : (↑q % 32 - 16).natAbs + 0 ≤ 8 ∧ (↑q / 32 - 16).natAbs + 0 ≤ 8
    --> this : (↑p % 32 - 16 - (↑q % 32 - 16)).natAbs ≤ 16 → (↑p / 32 - 16 - (↑q / 32 - 16)).natAbs ≤ 16 → ↑p % 32 - 16 - (↑q % 32 - 16) = 0 ∧ ↑p / 32 - 16 - (↑q / 32 - 16) = 0
    omega
  --> p : ℕ;  s : σ ≠ 1  ⊢ Up |σ (triMap g h (point p))| (bif p.beq 528 then 0 else 1000000)
  · cases l : p.beq 528
    --> l : p.beq 528 = false  ⊢ Up |σ (triMap g h (point p))| (bif false then 0 else 1000000)
    · simp [Up, hσ]
    --> l : p.beq 528 = true  ⊢ Up |σ (triMap g h (point p))| (bif true then 0 else 1000000)
    · simp [Up, hw s, Nat.eq_of_beq_eq_true l, e]

-- Left out here: 53 repetitive declarations (ranges, parameters, gap, …, invar_amp).
end Disc
namespace Peps
open Matrix Hex Real

lemma temple_real {θ g G0 G1 G2 X κ : ℝ} (hθ : 0 ≤ θ) (h1 : exp G1 ≤ exp g * exp G0)
    (h2 : (1 + θ) * exp g * exp G1 ≤ exp G2 + θ * exp g ^ 2 * exp G0) (hX : g - (G1 - G0) ≤ X) (hκ : 0 ≤ κ)
    (hE : exp X ≤ κ * (1 - θ * exp X)) : g ≤ G1 - G0 + κ * (G2 - 2 * G1 + G0) := by
  obtain ⟨l, rfl⟩ := add_left_surjective G0 G1
  --> l : ℝ;  h1 : rexp ((fun x => G0 + x) l) ≤ rexp g * rexp G0
  --> h2 : (1 + θ) * rexp g * rexp ((fun x => G0 + x) l) ≤ rexp G2 + θ * rexp g ^ 2 * rexp G0
  --> hX : g - ((fun x => G0 + x) l - G0) ≤ X
  --> ⊢ g ≤ (fun x => G0 + x) l - G0 + κ * (G2 - 2 * (fun x => G0 + x) l + G0)
  obtain ⟨x, rfl⟩ := add_left_surjective l g
  --> x : ℝ;  h1 : rexp ((fun x => G0 + x) l) ≤ rexp ((fun x => l + x) x) * rexp G0
  --> h2 : (1 + θ) * rexp ((fun x => l + x) x) * rexp ((fun x => G0 + x) l) ≤ rexp G2 + θ * rexp ((fun x => l + x) x) ^ 2 * rexp G0
  --> hX : (fun x => l + x) x - ((fun x => G0 + x) l - G0) ≤ X
  --> ⊢ (fun x => l + x) x ≤ (fun x => G0 + x) l - G0 + κ * (G2 - 2 * (fun x => G0 + x) l + G0)
  obtain ⟨v, rfl⟩ := add_left_surjective (G0 + l + l) G2
  --> v : ℝ;  h2 : … ≤ rexp ((fun x => G0 + l + l + x) v) + …
  --> ⊢ (fun x => l + x) x ≤ (fun x => G0 + x) l - G0 + κ * ((fun x => G0 + l + l + x) v - 2 * (fun x => G0 + x) l + G0)
  simp only [exp_add] at h1 h2 hX ⊢
  --> hX : l + x - (G0 + l - G0) ≤ X;  h1 : rexp G0 * rexp l ≤ rexp l * rexp x * rexp G0
  --> h2 : (1 + θ) * (rexp l * rexp x) * (rexp G0 * rexp l) ≤ rexp G0 * rexp l * rexp l * rexp v + θ * (rexp l * rexp x) ^ 2 * rexp G0
  --> ⊢ l + x ≤ G0 + l - G0 + κ * (G0 + l + l + v - 2 * (G0 + l) + G0)
  have k1 : 1 ≤ exp x := le_of_mul_le_mul_left (by linarith) (by positivity : 0 < exp G0 * exp l)
  have k2 : 1 + (exp x - 1) * (1 - θ * exp x) ≤ exp v :=
    le_of_mul_le_mul_left (by linarith) (by positivity : 0 < exp G0 * exp l * exp l)
  have x0 : 0 ≤ x := one_le_exp_iff.1 k1
  have hx : exp x ≤ exp X := exp_le_exp.2 (by linarith)
  have ex := add_one_le_exp x
  --> ex : x + 1 ≤ rexp x
  have p := (pos_of_mul_pos_right ((exp_pos X).trans_le hE) hκ).le
  --> p : 0 ≤ 1 - θ * rexp X
  have c0 := mul_nonneg p x0
  --> c0 : 0 ≤ (1 - θ * rexp X) * x
  have c1 : (1 - θ * exp X) * x ≤ (1 - θ * exp x) * (exp x - 1) :=
    mul_le_mul_of_nonneg (sub_le_sub_left (mul_le_mul_of_nonneg_left hx hθ) 1) (by linarith) p (by linarith)
  obtain ⟨t, ht⟩ : ∃ t, exp t = 1 + (1 - θ * exp X) * x := ⟨_, exp_log (by linarith)⟩
  have t0 : 0 ≤ t := one_le_exp_iff.1 (by linarith)
  have tv : t ≤ v := exp_le_exp.1 (by linarith)
  have tE : exp t ≤ exp X := by linarith [(by positivity : 0 ≤ θ * exp X * x)]
  have key := mul_le_mul_of_nonneg_left (add_one_le_exp (-t)) (exp_pos t).le
  --> key : rexp t * (-t + 1) ≤ rexp t * rexp (-t)
  rw [← exp_add, add_neg_cancel, exp_zero] at key
  --> key : rexp t * (-t + 1) ≤ 1
  have : (1 - θ * exp X) * x ≤ exp X * v := by linarith [mul_le_mul tE tv t0 (exp_pos X).le]
  have : x ≤ κ * v := le_of_mul_le_mul_left
    (by linarith [mul_le_mul_of_nonneg_left this hκ, mul_le_mul_of_nonneg_right hE x0]) (exp_pos X)
  linarith

variable {P0 P1 P2 : Type*} [Fintype P0] [Fintype P1] [Fintype P2] [DecidableEq P0] [DecidableEq P1] [DecidableEq P2]
  {ψ : State} {A0 B0 : Ten P0 P0 P0} {A1 B1 : Ten P1 P1 P1} {A2 B2 : Ten P2 P2 P2} {c0 c1 c2 F0 F1 F2 : ℝ} {L N n : ℕ}

lemma IsSlab.le [NeZero L] [NeZero N] (h : IsSlab ψ n c0 A0 B0) (b : torusZ L N A0 B0 ≤ exp (L * N * (F0 - c0))) :
    ψ L N ⬝ᵥ (Tz L N ^ n) *ᵥ ψ L N ≤ exp (L * N * F0) := by
  grw [h L N, b, ← exp_add, ← mul_add, add_sub_cancel]

lemma IsSlab.ge [NeZero L] [NeZero N] (h : IsSlab ψ n c0 A0 B0) (b : exp (L * N * (F0 - c0)) ≤ torusZ L N A0 B0) :
    exp (L * N * F0) ≤ ψ L N ⬝ᵥ (Tz L N ^ n) *ᵥ ψ L N := by
  grw [h L N, ← b, ← exp_add, ← mul_add, add_sub_cancel]

variable [Walk.Num.Holds] (hψ : ∀ L N [NeZero L] [NeZero N], Disc.Invar (ψ L N))
include hψ

theorem rayleigh (h0 : IsSlab ψ 0 c0 A0 B0) (h1 : IsSlab ψ 1 c1 A1 B1) (hL : 16 < L) (hN : L ≤ N)
    (b0 : torusZ L N A0 B0 ≤ exp (L * N * (F0 - c0))) (b1 : exp (L * N * (F1 - c1)) ≤ torusZ L N A1 B1) :
    F1 - F0 - finite L N ≤ value := by
  have := NeZero.of_gt hL
  --> this : NeZero L
  have := NeZero.of_gt (hL.trans_le hN)
  --> this : NeZero N
  obtain ⟨g, hg, m, -⟩ := adj_spec hL hN (hψ L N)
  --> g : ℝ;  hg : |g - ↑L * ↑N * value| ≤ ↑L * ↑N * finite L N
  --> m : ψ L N ⬝ᵥ Tz L N ^ 1 *ᵥ ψ L N ≤ rexp g * ψ L N ⬝ᵥ Tz L N ^ 0 *ᵥ ψ L N
  grw [h0.le b0, ← h1.ge b1, ← exp_add, exp_le_exp] at m
  --> m : ↑L * ↑N * F1 ≤ g + ↑L * ↑N * F0
  exact le_of_mul_le_mul_left (by linarith [(abs_le.1 hg).2]) (mul_pos (Nat.cast_pos.2 L.pos_of_neZero) (Nat.cast_pos.2 N.pos_of_neZero))

/-- One step of the bootstrap, from a known bound `U` to a better one. -/
theorem temple (h0 : IsSlab ψ 0 c0 A0 B0) (h1 : IsSlab ψ 1 c1 A1 B1) (h2 : IsSlab ψ 2 c2 A2 B2)
    (hL : 16 < L) (hN : L ≤ N) (b0 : torusZ L N A0 B0 ≤ exp (L * N * (F0 - c0)))
    (b1 : exp (L * N * (F1 - c1)) ≤ torusZ L N A1 B1) (b2 : torusZ L N A2 B2 ≤ exp (L * N * (F2 - c2)))
    {U E : ℝ} (hU : value ≤ U) (hE : E = exp (L * N * (U + finite L N - (F1 - F0)))) (hg : 0.1895 * E < 1) :
    value ≤ F1 - F0 + E / (1 - 0.1895 * E) * (F2 - 2 * F1 + F0) + finite L N := by
  have := NeZero.of_gt hL
  --> this : NeZero L
  have := NeZero.of_gt (hL.trans_le hN)
  --> this : NeZero N
  have p : (0 : ℝ) < L * N := mul_pos (Nat.cast_pos.2 L.pos_of_neZero) (Nat.cast_pos.2 N.pos_of_neZero)
  obtain ⟨g, hv, m1, m2⟩ := adj_spec hL hN (hψ L N)
  --> g : ℝ;  hv : |g - ↑L * ↑N * value| ≤ ↑L * ↑N * finite L N
  --> m1 : ψ L N ⬝ᵥ Tz L N ^ 1 *ᵥ ψ L N ≤ rexp g * ψ L N ⬝ᵥ Tz L N ^ 0 *ᵥ ψ L N
  --> m2 : (1 + 0.1895) * rexp g * ψ L N ⬝ᵥ Tz L N ^ 1 *ᵥ ψ L N ≤ ψ L N ⬝ᵥ Tz L N ^ 2 *ᵥ ψ L N + 0.1895 * rexp g ^ 2 * ψ L N ⬝ᵥ Tz L N ^ 0 *ᵥ ψ L N
  grw [h0.le b0, ← h1.ge b1] at m1 m2
  --> m1 : rexp (↑L * ↑N * F1) ≤ rexp g * rexp (↑L * ↑N * F0)
  --> m2 : (1 + 0.1895) * rexp g * rexp (↑L * ↑N * F1) ≤ ψ L N ⬝ᵥ Tz L N ^ 2 *ᵥ ψ L N + 0.1895 * rexp g ^ 2 * rexp (↑L * ↑N * F0)
  grw [h2.le b2] at m2
  --> m2 : (1 + 0.1895) * rexp g * rexp (↑L * ↑N * F1) ≤ rexp (↑L * ↑N * F2) + 0.1895 * rexp g ^ 2 * rexp (↑L * ↑N * F0)
  rw [abs_le] at hv
  --> hv : -(↑L * ↑N * finite L N) ≤ g - ↑L * ↑N * value ∧ g - ↑L * ↑N * value ≤ ↑L * ↑N * finite L N
  rw [← sub_pos] at hg
  --> hg : 0 < 1 - 0.1895 * E
  subst hE
  --> hg : 0 < 1 - 0.1895 * rexp (↑L * ↑N * (U + finite L N - (F1 - F0)))
  --> ⊢ value ≤ F1 - F0 + rexp (↑L * ↑N * (U + finite L N - (F1 - F0))) / (1 - 0.1895 * rexp (↑L * ↑N * (U + finite L N - (F1 - F0)))) * (F2 - 2 * F1 + F0) + finite L N
  have := temple_real (by norm_num) m1 m2 (by linarith [mul_le_mul_of_nonneg_left hU p.le])
    (div_pos (exp_pos _) hg).le (div_mul_cancel₀ _ hg.ne').ge
  --> this : g ≤ ↑L * ↑N * F1 - ↑L * ↑N * F0 + rexp (↑L * ↑N * (U + finite L N - (F1 - F0))) / (1 - 0.1895 * rexp (↑L * ↑N * (U + finite L N - (F1 - F0)))) * (↑L * ↑N * F2 - 2 * (↑L * ↑N * F1) + ↑L * ↑N * F0)
  exact le_of_mul_le_mul_left (by linarith) p

end Peps

end

section -- NL.Tensor



/-! What the sparse store means.  See docs/NL.md. -/

namespace NL
open Finset Numerics1 Matrix

noncomputable def entry (t s a b : ℕ) : ℝ :=
  ∑ k ∈ range (nlLen t s a), if nlCol (nlStart t s a + k) = b then nlVal (nlStart t s a + k) else 0

noncomputable def ten (t d m n : ℕ) : Hex.Ten (Fin d) (Fin m) (Fin n) := fun s => of fun a b => entry t s a b

@[simp] lemma ten_apply (t d m n : ℕ) (s a b) : ten t d m n s a b = entry t s a b := rfl

structure Shape (t d m n : ℕ) : Prop where
  lt : t < nlCount
  d_eq : nlD t = d
  m_eq : nlM t = m
  n_eq : nlN t = n

variable {t d m n s a b k : ℕ}

lemma of_ite {P : Prop} {_ : Decidable P} (h : (if P then 1 else 0 : ℕ) = 1) : P := by simpa using h

lemma shape_of (h : nlShape t d m n = 1) : Shape t d m n :=
  have ⟨h0, h1, h2, h3⟩ := of_ite h
  ⟨h0, h1, h2, h3⟩

noncomputable def intVal (p : ℕ) : ℤ := nlMag p * (1 - 2 * nlNeg p)

noncomputable def intEntry (t s a b : ℕ) : ℤ :=
  ∑ k ∈ range (nlLen t s a), if nlCol (nlStart t s a + k) = b then intVal (nlStart t s a + k) else 0

lemma neg_cases (p : ℕ) : nlNeg p = 0 ∨ nlNeg p = 1 := Nat.mod_two_eq_zero_or_one _

lemma val_eq (p : ℕ) : nlVal p = intVal p / 2 ^ 48 := by simp [nlVal, nlUnit, intVal, mul_div_assoc]

lemma abs_val (p : ℕ) : |nlVal p| = nlMag p / 2 ^ 48 := by
  rcases neg_cases p with h | h <;> simp [val_eq, intVal, h, abs_div]

lemma entry_eq (t s a b : ℕ) : entry t s a b = intEntry t s a b / 2 ^ 48 := by
  simp [entry, intEntry, val_eq, sum_div, ite_div]

variable [NL.Store.Holds]

namespace Shape
variable (h : Shape t d m n)
include h

theorem tr : Shape (nlTr t) d n m :=
  have ⟨h0, h1, h2, _⟩ := Store.Holds.pair t h.lt
  ⟨h0, h2.trans h.d_eq, h.n_eq, by rw [nlN, h1, h.m_eq]⟩

theorem tr_tr : nlTr (nlTr t) = t := (Store.Holds.pair t h.lt).2.1

theorem d_le : d ≤ 256 := h.d_eq ▸ (Store.Holds.pair t h.lt).2.2.2

section
variable (hs : s < d) (ha : a < m)
include hs ha

lemma rowOK (hk : k < nlLen t s a) : (k = 0 ∨ nlCol (nlStart t s a + (k - 1)) < nlCol (nlStart t s a + k)) ∧
    nlHas (nlTr t) s (nlCol (nlStart t s a + k)) a (nlStart t s a + k) = 1 :=
  of_ite ((Store.Holds.rows s (hs.trans_le h.d_le) t h.lt).resolve_left (h.d_eq ▸ hs.not_ge) a (h.m_eq ▸ ha)) k hk

theorem col_lt (hk : k < nlLen t s a) : nlCol (nlStart t s a + k) < n :=
  h.n_eq ▸ (of_ite (h.rowOK hs ha hk).2).1

theorem col_mono {j : ℕ} (hj : j < k) (hk : k < nlLen t s a) :
    nlCol (nlStart t s a + j) < nlCol (nlStart t s a + k) := by
  induction k, hj using Nat.le_induction with
  --> hk : j.succ < nlLen t s a  ⊢ nlCol (nlStart t s a + j) < nlCol (nlStart t s a + j.succ)
  | base => simpa using (h.rowOK hs ha hk).1
  --> hmn✝ : j.succ ≤ k;  ih : k < nlLen t s a → nlCol (nlStart t s a + j) < nlCol (nlStart t s a + k)
  --> hk : k + 1 < nlLen t s a  ⊢ nlCol (nlStart t s a + j) < nlCol (nlStart t s a + (k + 1))
  | succ k _ ih => exact (ih (by omega)).trans (by simpa using (h.rowOK hs ha hk).1)

theorem col_inj {j : ℕ} (hj : j < nlLen t s a) (hk : k < nlLen t s a)
    (e : nlCol (nlStart t s a + j) = nlCol (nlStart t s a + k)) : j = k :=
  le_antisymm (not_lt.1 fun l => (h.col_mono hs ha l hj).ne' e) (not_lt.1 fun l => (h.col_mono hs ha l hk).ne e)

theorem entry_col (hk : k < nlLen t s a) : entry t s a (nlCol (nlStart t s a + k)) = nlVal (nlStart t s a + k) := by
  rw [entry, sum_eq_single_of_mem k (mem_range.2 hk), if_pos rfl]
  --> ⊢ ∀ b ∈ range (nlLen t s a), b ≠ k → (if nlCol (nlStart t s a + b) = nlCol (nlStart t s a + k) then nlVal (nlStart t s a + b) else 0) = 0
  exact fun j hj ne => if_neg (mt (h.col_inj hs ha (mem_range.1 hj) hk) ne)

/-- **A sum over a stored row is a sum over all columns.** -/
theorem sum_row {M : Type*} [AddCommMonoid M] (f : ℕ → ℝ → M) (f0 : ∀ b, f b 0 = 0 := by simp) :
    ∑ k ∈ range (nlLen t s a), f (nlCol (nlStart t s a + k)) (nlVal (nlStart t s a + k)) =
      ∑ b ∈ range n, f b (entry t s a b) := by
  refine sum_of_injOn (fun k => nlCol (nlStart t s a + k))
    (fun j hj k hk => h.col_inj hs ha (mem_range.1 hj) (mem_range.1 hk))
    (fun k hk => mem_range.2 (h.col_lt hs ha (mem_range.1 hk))) (fun b _ hb => ?_)
    fun k hk => by rw [h.entry_col hs ha (mem_range.1 hk)]
  --> b : ℕ;  x✝ : b ∈ range n;  hb : b ∉ (fun k => nlCol (nlStart t s a + k)) '' ↑(range (nlLen t s a))
  --> ⊢ f b (entry t s a b) = 0
  rw [entry, sum_eq_zero fun k hk => if_neg fun e => hb ⟨k, hk, e⟩, f0]

/-- The linear case, in any ring. -/
theorem sum_row_int {R : Type*} [Ring R] (x : ℕ → R) :
    ∑ k ∈ range (nlLen t s a), intVal (nlStart t s a + k) * x (nlCol (nlStart t s a + k)) =
      ∑ b ∈ range n, intEntry t s a b * x b := by
  simp only [intEntry, Int.cast_sum, sum_mul]
  --> ⊢ … = ∑ x_1 ∈ range n, ∑ i ∈ range (nlLen t s a), ↑(if nlCol (nlStart t s a + i) = x_1 then intVal (nlStart t s a + i) else 0) * x x_1
  rw [sum_comm]
  --> ⊢ … = ∑ y ∈ range (nlLen t s a), ∑ x_1 ∈ range n, ↑(if nlCol (nlStart t s a + y) = x_1 then intVal (nlStart t s a + y) else 0) * x x_1
  exact sum_congr rfl fun k hk => by simp [h.col_lt hs ha (mem_range.1 hk)]

lemma entry_tr_of_ne (ne : entry t s a b ≠ 0) : entry (nlTr t) s b a = entry t s a b := by
  obtain ⟨k, hk, e⟩ := exists_ne_zero_of_sum_ne_zero ne
  --> k : ℕ;  hk : k ∈ range (nlLen t s a)
  --> e : (if nlCol (nlStart t s a + k) = b then nlVal (nlStart t s a + k) else 0) ≠ 0
  obtain ⟨rfl, -⟩ := ite_ne_right_iff.1 e
  --> ne : entry t s a (nlCol (nlStart t s a + k)) ≠ 0
  --> e : (if nlCol (nlStart t s a + k) = nlCol (nlStart t s a + k) then nlVal (nlStart t s a + k) else 0) ≠ 0
  --> ⊢ entry (nlTr t) s (nlCol (nlStart t s a + k)) a = entry t s a (nlCol (nlStart t s a + k))
  rw [mem_range] at hk
  --> hk : k < nlLen t s a
  obtain ⟨-, h1, h2, h3, h4⟩ := of_ite (h.rowOK hs ha hk).2
  --> h1 : nlFind (nlStart (nlTr t) s (nlCol (nlStart t s a + k))) (nlLen (nlTr t) s (nlCol (nlStart t s a + k))) a < nlLen (nlTr t) s (nlCol (nlStart t s a + k))
  --> h2 : nlCol (nlStart (nlTr t) s (nlCol (nlStart t s a + k)) + nlFind (nlStart (nlTr t) s (nlCol (nlStart t s a + k))) (nlLen (nlTr t) s (nlCol (nlStart t s a + k))) a) = a
  --> h3 : nlMag (nlStart (nlTr t) s (nlCol (nlStart t s a + k)) + nlFind (nlStart (nlTr t) s (nlCol (nlStart t s a + k))) (nlLen (nlTr t) s (nlCol (nlStart t s a + k))) a) = nlMag (nlStart t s a + k)
  --> h4 : nlNeg (nlStart (nlTr t) s (nlCol (nlStart t s a + k)) + nlFind (nlStart (nlTr t) s (nlCol (nlStart t s a + k))) (nlLen (nlTr t) s (nlCol (nlStart t s a + k))) a) = nlNeg (nlStart t s a + k)
  have := h.tr.entry_col hs (h.col_lt hs ha hk) h1
  --> this : entry (nlTr t) s (nlCol (nlStart t s a + k)) (nlCol (nlStart (nlTr t) s (nlCol (nlStart t s a + k)) + nlFind (nlStart (nlTr t) s (nlCol (nlStart t s a + k))) (nlLen (nlTr t) s (nlCol (nlStart t s a + k))) a)) = nlVal (nlStart (nlTr t) s (nlCol (nlStart t s a + k)) + nlFind (nlStart (nlTr t) s (nlCol (nlStart t s a + k))) (nlLen (nlTr t) s (nlCol (nlStart t s a + k))) a)
  rwa [h2, nlVal, h3, h4, ← nlVal, ← h.entry_col hs ha hk] at this

theorem entry_tr (hb : b < n) : entry (nlTr t) s b a = entry t s a b := by
  have h1 := h.entry_tr_of_ne hs ha (b := b)
  --> h1 : entry t s a b ≠ 0 → entry (nlTr t) s b a = entry t s a b
  have h2 := h.tr.entry_tr_of_ne hs hb (b := a)
  --> h2 : entry (nlTr t) s b a ≠ 0 → entry (nlTr (nlTr t)) s a b = entry (nlTr t) s b a
  rw [h.tr_tr] at h2
  --> h2 : entry (nlTr t) s b a ≠ 0 → entry t s a b = entry (nlTr t) s b a
  by_contra ne
  --> ne : ¬entry (nlTr t) s b a = entry t s a b  ⊢ False
  exact ne ((not_not.1 (mt h2 (Ne.symm ne))).trans (not_not.1 (mt h1 ne)).symm)

theorem get_eq (b : ℕ) : nlGet t s a b = entry t s a b := by
  simp only [nlGet]
  have le := min_le_right (nlFind (nlStart t s a) (nlLen t s a) b) (nlLen t s a)
  --> le : min (nlFind (nlStart t s a) (nlLen t s a) b) (nlLen t s a) ≤ nlLen t s a  ⊢ (long)
  generalize min _ (nlLen t s a) = k at *
  --> k : ℕ;  le : k ≤ nlLen t s a
  --> ⊢ (if k < nlLen t s a ∧ nlCol (nlStart t s a + k) = b then nlVal (nlStart t s a + k) else if (k = 0 ∨ nlCol (nlStart t s a + (k - 1)) < b) ∧ (k = nlLen t s a ∨ b < nlCol (nlStart t s a + k)) then 0 else ∑ i ∈ range (nlLen t s a), if nlCol (nlStart t s a + i) = b then nlVal (nlStart t s a + i) else 0) = entry t s a b
  split_ifs with h1 h2
  --> h1 : k < nlLen t s a ∧ nlCol (nlStart t s a + k) = b  ⊢ nlVal (nlStart t s a + k) = entry t s a b
  · rw [← h.entry_col hs ha h1.1, h1.2]
  --> h1 : ¬(k < nlLen t s a ∧ nlCol (nlStart t s a + k) = b)
  --> h2 : (k = 0 ∨ nlCol (nlStart t s a + (k - 1)) < b) ∧ (k = nlLen t s a ∨ b < nlCol (nlStart t s a + k))
  --> ⊢ 0 = entry t s a b
  · refine (sum_eq_zero fun j hj => if_neg ?_).symm
    --> j : ℕ;  hj : j ∈ range (nlLen t s a)  ⊢ ¬nlCol (nlStart t s a + j) = b
    rw [mem_range] at hj
    --> hj : j < nlLen t s a
    have m1 := h.col_mono hs ha (j := j) (k := k - 1)
    --> m1 : j < k - 1 → k - 1 < nlLen t s a → nlCol (nlStart t s a + j) < nlCol (nlStart t s a + (k - 1))
    have m2 := h.col_mono hs ha (j := k) (k := j)
    --> m2 : k < j → j < nlLen t s a → nlCol (nlStart t s a + k) < nlCol (nlStart t s a + j)
    grind
  --> h1 : ¬(k < nlLen t s a ∧ nlCol (nlStart t s a + k) = b)
  --> h2 : ¬((k = 0 ∨ nlCol (nlStart t s a + (k - 1)) < b) ∧ (k = nlLen t s a ∨ b < nlCol (nlStart t s a + k)))
  --> ⊢ (∑ i ∈ range (nlLen t s a), …) = entry t s a b
  · rfl

end

theorem ten_tr (s : Fin d) : ten (nlTr t) d n m s = (ten t d m n s)ᵀ :=
  Matrix.ext fun b a => h.entry_tr s.2 a.2 b.2

theorem frob_eq : nlFrob t = ∑ s, ∑ a, ∑ b, ten t d m n s a b ^ 2 := by
  rw [nlFrob, h.d_eq, h.m_eq, sum_div, sum_range]
  --> ⊢ ∑ i, (∑ a ∈ range m, nlRowFrob t (↑i) a) / 2 ^ 96 = ∑ s, ∑ a, ∑ b, ten t d m n s a b ^ 2
  congr! with s
  --> s : Fin d;  a✝ : s ∈ univ
  --> ⊢ (∑ a ∈ range m, nlRowFrob t (↑s) a) / 2 ^ 96 = ∑ a, ∑ b, ten t d m n s a b ^ 2
  rw [sum_div, sum_range]
  --> ⊢ ∑ i, nlRowFrob t ↑s ↑i / 2 ^ 96 = ∑ a, ∑ b, ten t d m n s a b ^ 2
  congr! with a
  --> a : Fin m;  a✝ : a ∈ univ  ⊢ nlRowFrob t ↑s ↑a / 2 ^ 96 = ∑ b, ten t d m n s a b ^ 2
  refine Eq.trans ?_ ((h.sum_row s.2 a.2 fun _ x => x ^ 2).trans (sum_range _))
  --> ⊢ nlRowFrob t ↑s ↑a / 2 ^ 96 = ∑ k ∈ range (nlLen t ↑s ↑a), nlVal (nlStart t ↑s ↑a + k) ^ 2
  simp only [nlRowFrob, sum_div]
  --> ⊢ ∑ i ∈ range (nlLen t ↑s ↑a), ↑(nlMag (nlStart t ↑s ↑a + i)) * ↑(nlMag (nlStart t ↑s ↑a + i)) / 2 ^ 96 = …
  congr! 1 with k
  --> k : ℕ;  a✝ : k ∈ range (nlLen t ↑s ↑a)
  --> ⊢ ↑(nlMag (nlStart t ↑s ↑a + k)) * ↑(nlMag (nlStart t ↑s ↑a + k)) / 2 ^ 96 = nlVal (nlStart t ↑s ↑a + k) ^ 2
  rw [← sq_abs, abs_val]
  --> ⊢ … = (↑(nlMag (nlStart t ↑s ↑a + k)) / 2 ^ 48) ^ 2
  ring

end Shape

theorem Shape.sym (h : Shape t d m m) (e : nlTr t = t) : Hex.Sym (ten t d m m) :=
  fun s a b => by simpa [e] using h.entry_tr s.2 b.2 a.2

end NL

end

section -- NL.Side



/-! The tensors of side `e`.  The leg dimension `d` is an argument, so that the two sides of a slab share the type `Fin d`. -/

namespace NL
open Numerics1

noncomputable def vtx (e d : ℕ) : Hex.Ten (Fin d) (Fin d) (Fin d) := fun a => .of fun b c => hxV e a b c
noncomputable def sig (e n : ℕ) (a : Fin n) : ℝ := hxSig e a
noncomputable abbrev gam (e d : ℕ) := ten (hxGam e) d (hxChi e) (hxChi e)

@[simp] lemma vtx_apply (e d : ℕ) (a b c) : vtx e d a b c = hxV e a b c := rfl

lemma hxSig_mul_self (e a : ℕ) : hxSig e a * hxSig e a = 1 := by unfold hxSig; split <;> simp

lemma signs (e n : ℕ) : Hex.Signs (sig e n) := fun a => hxSig_mul_self e a

structure Side (e d : ℕ) : Prop where
  lt : e < 2 * hxSlabs
  d_eq : hxDim (e / 2) = d

lemma Side.even {i : ℕ} (h : i < hxSlabs) : Side (2 * i) (hxDim i) := ⟨by omega, congrArg _ (by omega)⟩
lemma Side.odd {i : ℕ} (h : i < hxSlabs) : Side (2 * i + 1) (hxDim i) := ⟨by omega, congrArg _ (by omega)⟩

namespace Side
variable [NL.Sides.Holds] {e d : ℕ} (h : Side e d)
include h

lemma d_pos : 0 < d := h.d_eq ▸ (Sides.Holds.shapes e h.lt).1
lemma chi_pos : 0 < hxChi e := (Sides.Holds.shapes e h.lt).2.1
lemma gam_tr : nlTr (hxGam e) = hxGam e := (Sides.Holds.shapes e h.lt).2.2.1
lemma gam : Shape (hxGam e) d (hxChi e) (hxChi e) := h.d_eq ▸ shape_of (Sides.Holds.shapes e h.lt).2.2.2
lemma sym : Hex.Sym (NL.gam e d) := h.gam.sym h.gam_tr

end Side
end NL

end

section -- Peps.Build




/-! The tensors that numerics.py builds are the slabs of one trial state. -/

namespace Peps
open Finset Matrix Hex Numerics1
set_option backward.isDefEq.respectTransparency false

def cut (d : ℕ) (f : ℕ → ℕ → ℕ → ℝ) : Ten (Fin d) (Fin d) (Fin d) := fun a => of fun b c => f a b c

noncomputable def V0 (n side a b c : ℕ) : ℝ :=
  if max a (max b c) < pepsDim n then if side = 0 then ∑ u ∈ range 2, pepsPair n u a b c else pepsPair n 2 a b c else 0

noncomputable def V1 (n side a b c : ℕ) : ℝ :=
  if max a (max b c) < pepsDim n then ∑ i ∈ range (pepsDim n), pepsLeg n side a i * V0 n side b c i else 0

noncomputable def V2 (n side a b c : ℕ) : ℝ :=
  if max a (max b c) < pepsDim n then ∑ i ∈ range (pepsDim n), pepsLeg n side a i * V1 n side b c i else 0

noncomputable def V3 (n side a b c : ℕ) : ℝ :=
  if max a (max b c) < pepsDim n then pepsScale n side * ∑ i ∈ range (pepsDim n), pepsLeg n side a i * V2 n side b c i else 0

noncomputable def vert (n side : ℕ) := cut (pepsDim n) (V3 n side)

noncomputable def half (d m : ℕ) : State := amp (fun u => cut d (pepsHalf m u)) (cut d (pepsHalf m 2))

noncomputable def trial : State := half pepsD 0

/-- The assertion in numerics.py. -/
def Built (n : ℕ) : Prop := 0 < pepsScale n 0 * pepsScale n 1 ∧ ∀ k < pepsDim n, 0 < pepsInv n k k 1 k

lemma half_eq {m : ℕ} (hm : m ≤ 1) (L N : ℕ) [NeZero L] [NeZero N] :
    half (pepsD * (m + 1)) m L N = (Tz L N ^ m) *ᵥ trial L N := by
  obtain rfl | rfl := Nat.le_one_iff_eq_zero_or_eq_one.1 hm
  --> hm : 0 ≤ 1  ⊢ half (pepsD * (0 + 1)) 0 L N = Tz L N ^ 0 *ᵥ trial L N
  · simp [trial]
  --> hm : 1 ≤ 1  ⊢ half (pepsD * (1 + 1)) 1 L N = Tz L N ^ 1 *ᵥ trial L N
  rw [pow_one, trial, half, half, ← amp_layer, ← amp_pull L N (fun u => glue _ _) _ finProdFinEquiv.symm]
  --> ⊢ amp (fun u => cut (pepsD * (1 + 1)) (pepsHalf 1 ↑u)) (cut (pepsD * (1 + 1)) (pepsHalf 1 2)) L N = amp (fun u => pull (⇑finProdFinEquiv.symm) (glue (fun u => cut pepsD (pepsHalf 0 ↑u)) (plainS u))) (pull (⇑finProdFinEquiv.symm) (kron (cut pepsD (pepsHalf 0 2)) plainT)) L N
  have (a : Fin (pepsD * 2)) : a.1 / 2 % pepsD = a / 2 := Nat.mod_eq_of_lt a.divNat.2
  congr 1 <;> ext <;>
    simp only [cut, pepsHalf, pull, glue, kron, plainS, plainT, of_apply, one_ne_zero, if_false, if_true, Fin.is_lt,
      lt_irrefl, finProdFinEquiv_symm_apply, Fin.coe_divNat, Fin.coe_modNat, sum_range, this]

lemma isSlab_raw {n : ℕ} (hn : n ≤ 2) : IsSlab trial n 0 (cut (pepsDim n) (V0 n 0)) (cut (pepsDim n) (V0 n 1)) := by
  intro L N _ _
  --> L N : ℕ
  --> ⊢ trial L N ⬝ᵥ Tz L N ^ n *ᵥ trial L N = Real.exp (↑L * ↑N * 0) * torusZ L N (cut (pepsDim n) (V0 n 0)) (cut (pepsDim n) (V0 n 1))
  have : half _ ((n + 1) / 2) L N ⬝ᵥ half _ (n / 2) L N = _ := congrArg₂ _ (half_eq (by omega) L N) (half_eq (by omega) L N)
  --> this : half (pepsD * ((n + 1) / 2 + 1)) ((n + 1) / 2) L N ⬝ᵥ half (pepsD * (n / 2 + 1)) (n / 2) L N = Tz L N ^ ((n + 1) / 2) *ᵥ trial L N ⬝ᵥ Tz L N ^ (n / 2) *ᵥ trial L N
  rw [← vecMul_transpose, transpose_pow, Gap.layerM_transpose, ← dotProduct_mulVec, mulVec_mulVec, ← pow_add,
    show (n + 1) / 2 + n / 2 = n by omega, half, half, ← torusZ_glue, ← torusZ_pull L N _ _ finProdFinEquiv.symm] at this
  --> this : torusZ L N (pull (⇑finProdFinEquiv.symm) (glue (fun u => cut (pepsD * ((n + 1) / 2 + 1)) (pepsHalf ((n + 1) / 2) ↑u)) fun u => cut (pepsD * (n / 2 + 1)) (pepsHalf (n / 2) ↑u))) (pull (⇑finProdFinEquiv.symm) (kron (cut (pepsD * ((n + 1) / 2 + 1)) (pepsHalf ((n + 1) / 2) 2)) (cut (pepsD * (n / 2 + 1)) (pepsHalf (n / 2) 2)))) = trial L N ⬝ᵥ Gap.layerM (fun x => 1) (adj L N) ^ n *ᵥ trial L N
  rw [← this, mul_zero, Real.exp_zero, one_mul]
  --> ⊢ torusZ L N (pull (⇑finProdFinEquiv.symm) (glue (fun u => cut (pepsD * ((n + 1) / 2 + 1)) (pepsHalf ((n + 1) / 2) ↑u)) fun u => cut (pepsD * (n / 2 + 1)) (pepsHalf (n / 2) ↑u))) (pull (⇑finProdFinEquiv.symm) (kron (cut (pepsD * ((n + 1) / 2 + 1)) (pepsHalf ((n + 1) / 2) 2)) (cut (pepsD * (n / 2 + 1)) (pepsHalf (n / 2) 2)))) = …
  congr 1 <;> ext a b c <;> refine Eq.trans ?_ (if_pos (max_lt a.2 (max_lt b.2 c.2))).symm
  --> a b c : Fin (pepsD * ((n + 1) / 2 + 1) * (pepsD * (n / 2 + 1)))
  --> ⊢ pull (⇑finProdFinEquiv.symm) … a b c = if 0 = 0 then ∑ u ∈ range 2, pepsPair n u ↑a ↑b ↑c else pepsPair n 2 ↑a ↑b ↑c
  · rw [if_pos rfl, sum_range]; /-> ⊢ … = ∑ i, pepsPair n ↑i ↑a ↑b ↑c -/ rfl
  --> a b c : Fin (pepsD * ((n + 1) / 2 + 1) * (pepsD * (n / 2 + 1)))
  --> ⊢ pull (⇑finProdFinEquiv.symm) … a b c = if 1 = 0 then ∑ u ∈ range 2, pepsPair n u ↑a ↑b ↑c else pepsPair n 2 ↑a ↑b ↑c
  · rfl

variable {n : ℕ}

lemma inv_step (h : Built n) (k : ℕ) (hk : k ≤ pepsDim n) :
    (∀ i j, ∑ a ∈ range (pepsDim n), pepsG n a i * pepsInv n k j 0 a = pepsInv n k j 1 i) ∧
      ∀ i < k, ∀ j, pepsInv n k j 1 i = if i = j then 1 else 0 := by
  induction k with
  --> hk : 0 ≤ pepsDim n
  --> ⊢ (∀ (i j : ℕ), ∑ a ∈ range (pepsDim n), pepsG n a i * pepsInv n 0 j 0 a = pepsInv n 0 j 1 i) ∧ ∀ i < 0, ∀ (j : ℕ), pepsInv n 0 j 1 i = if i = j then 1 else 0
  | zero => simp [pepsInv.eq_def n 0, pepsGram]
  | succ k ih =>
    --> ih : k ≤ pepsDim n → (∀ (i j : ℕ), ∑ a ∈ range (pepsDim n), pepsG n a i * pepsInv n k j 0 a = pepsInv n k j 1 i) ∧ ∀ i < k, ∀ (j : ℕ), pepsInv n k j 1 i = if i = j then 1 else 0
    --> hk : k + 1 ≤ pepsDim n
    --> ⊢ (∀ (i j : ℕ), ∑ a ∈ range (pepsDim n), pepsG n a i * pepsInv n (k + 1) j 0 a = pepsInv n (k + 1) j 1 i) ∧ ∀ i < k + 1, ∀ (j : ℕ), pepsInv n (k + 1) j 1 i = if i = j then 1 else 0
    obtain ⟨h1, h2⟩ := ih (by omega)
    --> h1 : ∀ (i j : ℕ), ∑ a ∈ range (pepsDim n), pepsG n a i * pepsInv n k j 0 a = pepsInv n k j 1 i
    --> h2 : ∀ i < k, ∀ (j : ℕ), pepsInv n k j 1 i = if i = j then 1 else 0
    simp only [pepsInv.eq_def n (k + 1), if_pos hk, Nat.add_one_ne_zero, if_false, Nat.add_sub_cancel]
    refine ⟨fun i j => ?_, Nat.forall_lt_succ_right.2 ⟨fun i hi j => ?_, fun j => ?_⟩⟩
    --> i j : ℕ
    --> ⊢ ∑ x ∈ range (pepsDim n), pepsG n x i * (pepsInv n k j 0 x - (pepsInv n k j 1 k - if k = j then 1 else 0) / pepsInv n k k 1 k * pepsInv n k k 0 x) = pepsInv n k j 1 i - (pepsInv n k j 1 k - if k = j then 1 else 0) / pepsInv n k k 1 k * pepsInv n k k 1 i
    · simp only [mul_sub, sum_sub_distrib, mul_left_comm (pepsG _ _ _), ← mul_sum, h1]
    --> i : ℕ;  hi : i < k;  j : ℕ
    --> ⊢ pepsInv n k j 1 i - (pepsInv n k j 1 k - if k = j then 1 else 0) / pepsInv n k k 1 k * pepsInv n k k 1 i = if i = j then 1 else 0
    · rw [h2 i hi, h2 i hi, if_neg hi.ne, mul_zero, sub_zero]
    --> j : ℕ
    --> ⊢ pepsInv n k j 1 k - (pepsInv n k j 1 k - if k = j then 1 else 0) / pepsInv n k k 1 k * pepsInv n k k 1 k = if k = j then 1 else 0
    · rw [div_mul_cancel₀ _ (h.2 k hk).ne', sub_sub_cancel]

lemma vert_eq (n side : ℕ) : vert n side = fun a b c =>
    pepsScale n side * legs (fun a i : Fin (pepsDim n) => pepsLeg n side a i) (cut _ (V0 n side)) a b c := by
  ext
  --> x✝ i✝ j✝ : Fin (pepsDim n)
  --> ⊢ vert n side x✝ i✝ j✝ = pepsScale n side * legs (fun a i => pepsLeg n side ↑a ↑i) (cut (pepsDim n) (V0 n side)) x✝ i✝ j✝
  simp only [vert, cut, of_apply, legs, V3, V2, V1, sum_range, max_lt_iff, Fin.is_lt, and_self, if_true]

lemma isSlab_vert (hn : n ≤ 2) (h : Built n) :
    IsSlab trial n (-Real.log (pepsScale n 0 * pepsScale n 1)) (vert n 0) (vert n 1) := by
  rw [vert_eq, vert_eq]
  --> ⊢ IsSlab trial n … (fun a b c => pepsScale n 0 * legs (fun a i => pepsLeg n 0 ↑a ↑i) (cut (pepsDim n) (V0 n 0)) a b c) fun a b c => pepsScale n 1 * legs (fun a i => pepsLeg n 1 ↑a ↑i) (cut (pepsDim n) (V0 n 1)) a b c
  refine (isSlab_raw hn).gauge _ _ (fun i j => ?_) h.1
  --> i j : Fin (pepsDim n)  ⊢ ∑ a, pepsLeg n 0 ↑a ↑i * pepsLeg n 1 ↑a ↑j = if i = j then 1 else 0
  obtain ⟨h1, h2⟩ := inv_step h _ le_rfl
  --> h1 : ∀ (i j : ℕ), ∑ a ∈ range (pepsDim n), pepsG n a i * pepsInv n (pepsDim n) j 0 a = pepsInv n (pepsDim n) j 1 i
  --> h2 : ∀ i < pepsDim n, ∀ (j : ℕ), pepsInv n (pepsDim n) j 1 i = if i = j then 1 else 0
  simp only [pepsLeg, if_true, one_ne_zero, if_false, Fin.ext_iff, ← h2 i i.2, ← h1, sum_range]

lemma vertex_vert (n side : ℕ) : Vertex (vert n side) := by
  have s1 (k a b c : ℕ) : pepsPsi k a b c = pepsPsi k a c b := by
    rw [pepsPsi, min_comm b, max_comm b, add_right_comm, pepsPsi]
  have s2 (k a b c : ℕ) : pepsPsi k a b c = pepsPsi k b a c := by
    rw [pepsPsi, min_left_comm, max_left_comm, add_comm a, pepsPsi]
  have t1 (m k a b c : ℕ) : pepsHalf m k a b c = pepsHalf m k a c b := by
    simp only [pepsHalf, s1 _ _ (b / 2), s1 _ _ (b % _), add_right_comm _ (b % 2)]
  have t2 (m k a b c : ℕ) : pepsHalf m k a b c = pepsHalf m k b a c := by
    simp only [pepsHalf, s2 _ (a / 2), s2 _ (a % _), add_comm (a % 2)]
  have : Vertex (cut (pepsDim n) (V0 n side)) := by
    constructor <;> intro a b c <;> simp only [cut, of_apply, V0, pepsPair]
    --> a b c : Fin (pepsDim n)  ⊢ (long)
    · simp only [t1 _ _ _ (b / _), t1 _ _ _ (b % _), max_comm b.1]
    --> a b c : Fin (pepsDim n)  ⊢ (long)
    · simp only [t2 _ _ (a / _), t2 _ _ (a % _), max_left_comm a.1]
  rw [vert_eq]
  --> ⊢ Vertex fun a b c => pepsScale n side * legs (fun a i => pepsLeg n side ↑a ↑i) (cut (pepsDim n) (V0 n side)) a b c
  exact ⟨fun _ _ _ => congrArg _ ((vertex_legs _ this).sym ..), fun _ _ _ => congrArg _ ((vertex_legs _ this).swap ..)⟩

lemma W1_eq (n side c i j : ℕ) : pepsW1 n side c i j = V1 n side c i j := by
  refine ite_congr rfl (fun h => ?_) fun _ => rfl
  --> h : max c (max i j) < pepsDim n  ⊢ (long)
  have (u : ℕ) : ∑ k ∈ range (pepsD * ((n + 1) / 2 + 1)), pepsHalf ((n + 1) / 2) u (i / (pepsD * (n / 2 + 1))) (j / (pepsD * (n / 2 + 1))) k *
      pepsW0 n u c (i % (pepsD * (n / 2 + 1))) (j % (pepsD * (n / 2 + 1))) k = ∑ k : Fin (pepsDim n), pepsLeg n (u / 2) c k * pepsPair n u i j k := by
    refine .trans ?_ (finProdFinEquiv.sum_comp _)
    --> ⊢ … = ∑ i_1, pepsLeg n (u / 2) c ↑(finProdFinEquiv i_1) * pepsPair n u i j ↑(finProdFinEquiv i_1)
    simp only [pepsW0, pepsPair, sum_range, Fintype.sum_prod_type, mul_sum, finProdFinEquiv_apply_val]
    congr! 2 with k _ l
    --> k : Fin (pepsD * ((n + 1) / 2 + 1));  a✝¹ : k ∈ univ;  l : Fin (pepsD * (n / 2 + 1));  a✝ : l ∈ univ
    --> ⊢ (long)
    rw [Nat.add_mul_mod_self_left, Nat.add_mul_div_left _ _ l.pos, Nat.div_eq_of_lt l.2, Nat.mod_eq_of_lt l.2, zero_add, mul_left_comm]
  simp only [max_lt_iff] at h
  --> h : c < pepsDim n ∧ i < pepsDim n ∧ j < pepsDim n  ⊢ (long)
  simp only [this]
  --> ⊢ (if side = 0 then ∑ k, pepsLeg n (0 / 2) c ↑k * pepsPair n 0 i j ↑k + ∑ k, pepsLeg n (1 / 2) c ↑k * pepsPair n 1 i j ↑k else ∑ k, pepsLeg n (2 / 2) c ↑k * pepsPair n 2 i j ↑k) = ∑ i_1 ∈ range (pepsDim n), pepsLeg n side c i_1 * V0 n side i j i_1
  simp only [sum_range, V0, max_lt_iff, h, Fin.is_lt, and_self, if_true]
  --> ⊢ … = ∑ x, pepsLeg n side c ↑x * if side = 0 then ∑ i_1, pepsPair n (↑i_1) i j ↑x else pepsPair n 2 i j ↑x
  split_ifs with s <;> simp [pepsLeg, s, mul_add, sum_add_distrib]

lemma W3_eq {n side a b c : ℕ} (h : a ≤ b) (h' : b ≤ c) : pepsW3 n side c b a = V3 n side a b c := by
  simp only [pepsW3, pepsW2, V3, V2, W1_eq, h, h', true_and]

lemma V3_sort (n side a b c : ℕ) : V3 n side (min a b) (max a b) c = V3 n side a b c ∧
    V3 n side a (min b c) (max b c) = V3 n side a b c := by
  have : V3 n side b a c = V3 n side a b c ∧ V3 n side a c b = V3 n side a b c := by
    by_cases h : max a (max b c) < pepsDim n
    --> h : max a (max b c) < pepsDim n
    · exact ⟨(vertex_vert n side).swap ⟨b, by omega⟩ ⟨a, by omega⟩ ⟨c, by omega⟩, (vertex_vert n side).sym ⟨a, by omega⟩ ⟨c, by omega⟩ ⟨b, by omega⟩⟩
    --> h : ¬max a (max b c) < pepsDim n
    · simp only [V3, max_left_comm b, max_comm c, h, if_false, and_self]
  rcases le_total a b with h | h <;> rcases le_total b c with h' | h' <;> simp [h, h', this]

variable [Slab.Holds] {d : ℕ}

lemma vtx_eq (e : ℕ) : NL.vtx e d = cut d (V3 (e / 2) (e % 2)) := by
  ext
  --> x✝ i✝ j✝ : Fin d  ⊢ NL.vtx e d x✝ i✝ j✝ = cut d (V3 (e / 2) (e % 2)) x✝ i✝ j✝
  refine (Slab.Holds.hxV_eq ..).trans ((W3_eq min_le_max (by omega)).trans ?_)
  --> ⊢ V3 (e / 2) (e % 2) (min (min ↑x✝ ↑i✝) (min (max ↑x✝ ↑i✝) ↑j✝)) (max (min ↑x✝ ↑i✝) (min (max ↑x✝ ↑i✝) ↑j✝)) (max (max ↑x✝ ↑i✝) ↑j✝) = cut d (V3 (e / 2) (e % 2)) x✝ i✝ j✝
  rw [(V3_sort ..).1, (V3_sort ..).2, (V3_sort ..).1]
  --> ⊢ V3 (e / 2) (e % 2) ↑x✝ ↑i✝ ↑j✝ = cut d (V3 (e / 2) (e % 2)) x✝ i✝ j✝
  rfl

theorem _root_.NL.Side.vertex {e : ℕ} (h : NL.Side e d) : Vertex (NL.vtx e d) := by
  rw [vtx_eq, ← h.d_eq, Slab.Holds.hxDim_eq]
  --> ⊢ Vertex (cut (pepsDim (e / 2)) (V3 (e / 2) (e % 2)))
  exact vertex_vert ..

theorem isSlab (hn : n < hxSlabs) :
    IsSlab trial n (-Real.log (pepsScale n 0 * pepsScale n 1)) (NL.vtx (2 * n) (hxDim n)) (NL.vtx (2 * n + 1) (hxDim n)) := by
  have := Slab.Holds.built n hn
  --> this : n ≤ 2 ∧ 0 < pepsScale n 0 * pepsScale n 1 ∧ ∀ k < pepsDim n, 0 < pepsInv n k k 1 k
  rw [vtx_eq, vtx_eq, Slab.Holds.hxDim_eq]
  --> ⊢ IsSlab trial n … (cut (pepsDim n) (V3 (2 * n / 2) (2 * n % 2))) (cut (pepsDim n) (V3 ((2 * n + 1) / 2) ((2 * n + 1) % 2)))
  convert isSlab_vert this.1 this.2 using 1 <;> rw [vert] <;> congr <;> omega

end Peps

end

section -- Peps.Enclosed




/-! What the two-dimensional part has to prove. -/

namespace Peps
open Numerics1 Real Hex

def Enclosed : Prop := ∀ n < hxSlabs, ∀ k ≤ hxLast,
  torusZ (hxL k) (hxN k) (NL.vtx (2 * n) (hxDim n)) (NL.vtx (2 * n + 1) (hxDim n)) ∈
    Set.Icc (exp (hxL k * hxN k * hxLo n k)) (exp (hxL k * hxN k * hxHi n k))

lemma invar_trial (L N : ℕ) [NeZero L] [NeZero N] : Disc.Invar (trial L N) := by
  rw [trial, half]
  --> ⊢ Disc.Invar (amp (fun u => cut pepsD (pepsHalf 0 ↑u)) (cut pepsD (pepsHalf 0 2)) L N)
  exact invar_amp _ _

lemma Enclosed.shift (h : Enclosed) {k : ℕ} (hk : k ≤ hxLast) (n : ℕ) (hn : n < hxSlabs) :
    torusZ (hxL k) (hxN k) (NL.vtx (2 * n) (hxDim n)) (NL.vtx (2 * n + 1) (hxDim n)) ∈
      Set.Icc (exp (hxL k * hxN k * (hxLo n k + pepsShift n - pepsShift n)))
        (exp (hxL k * hxN k * (hxHi n k + pepsShift n - pepsShift n))) := by
  simpa only [add_sub_cancel_right] using h n hn k hk

-- Left out here: 63 repetitive declarations (mass, Decay, Zipper, …, min).
end Peps
namespace Zip
open Matrix Finset Hex Cyl
open scoped Kronecker
variable {P W : Type*} [Fintype P] [Fintype W] [DecidableEq P] {s : W → ℕ} {n i j k : ℕ} {u z : W → ℝ} {c c' : ℝ}
variable {M : Matrix W W ℝ} {A B : Ten P W W} {p : P} {N N' : ℕ → ℕ → ℕ → ℝ} {Q Q' : ℕ → ℕ → ℝ}

lemma Blk.sub_outer (h : Blk M s j k c) (x : W → ℝ) : Blk (M - vecMulVec x x) s j k (c + slen s x j * slen s x k) := by
  refine ⟨add_nonneg h.1 (mul_nonneg slen_nonneg slen_nonneg), fun u z => ?_⟩
  --> u z : W → ℝ
  --> ⊢ cut s u j ⬝ᵥ (M - vecMulVec x x) *ᵥ cut s z k ≤ (c + slen s x j * slen s x k) * slen s u j * slen s z k
  grw [sub_mulVec, dotProduct_sub, h.le, outer_mulVec, dotProduct_smul, smul_eq_mul, dotProduct_comm x,
    ← neg_abs_le (_ * _ ⬝ᵥ x), abs_mul,
    mul_le_mul abs_cut_dot abs_cut_dot (abs_nonneg _) (mul_nonneg slen_nonneg slen_nonneg)]
  --> ⊢ c * slen s u j * slen s z k - -(slen s z k * slen s x k * (slen s u j * slen s x j)) ≤ …
  linarith

lemma Blk.of_col {o : W} (h : ∀ a, s a = k ↔ a = o) : Blk M s j k (len (M · o)) := by
  classical
  refine ⟨len_nonneg _, fun u z => ?_⟩
  --> u z : W → ℝ  ⊢ cut s u j ⬝ᵥ M *ᵥ cut s z k ≤ (len fun x => M x o) * slen s u j * slen s z k
  have a : M *ᵥ cut s z k = z o • (M · o) := by ext; /-> ⊢ (M *ᵥ cut s z k) x✝ = (z o • fun x => M x o) x✝ -/ simp [mulVec, dotProduct, cut, h, mul_comm]
  have b : slen s z k = |z o| := by simp [slen, h, sum_filter, Real.sqrt_sq_eq_abs]
  grw [le_of_abs_le (abs_dot_le _ _), a, b, len_cut, len_smul]
  --> ⊢ slen s u j * (|z o| * len fun x => M x o) ≤ (len fun x => M x o) * slen s u j * |z o|
  linarith

lemma Blk.sq_le (h : Blk M s j k c) : ∑ a with s a = j, (M *ᵥ cut s z k) a ^ 2 ≤ (c * slen s z k) ^ 2 := …  -- left out, as it's much like another proof

lemma Blk.full (hs : ∀ a, s a < n) (hM : ∀ j k, Blk M s j k (Q j k)) :
    slen s (M *ᵥ z) j ^ 2 ≤ (∑ l ∈ range n, Q j l * slen s z l) ^ 2 := …  -- left out, as it's much like another proof

lemma Blk.opLe (hs : ∀ a, s a < n) (hM : ∀ j k, Blk M s j k (Q j k))
    (h : ∑ j ∈ range n, ∑ k ∈ range n, Q j k ^ 2 ≤ 1) : OpLe M 1 := by
  refine ⟨zero_le_one, fun z => (Real.sqrt_le_sqrt ?_).trans (one_mul _).ge⟩
  --> z : W → ℝ  ⊢ ∑ i, (M *ᵥ z) i ^ 2 ≤ ∑ i, z i ^ 2
  simp only [← sum_sectors hs, ← slen_sq]
  --> ⊢ ∑ x ∈ range n, slen s (M *ᵥ z) x ^ 2 ≤ ∑ x ∈ range n, slen s z x ^ 2
  grw [sum_le_sum fun _ _ => (Blk.full hs hM).trans (sum_mul_sq_le_sq_mul_sq ..), ← sum_mul, h, one_mul]

-- Left out here: 13 repetitive declarations (pos, le', full, …, quad_le).

lemma dot_sq_le_quad (hs : ∀ a, s a < n) : (u ⬝ᵥ z) ^ 2 ≤ quad n s (fun j k => slen s u j * slen s u k) z := by
  have : |u ⬝ᵥ z| ≤ ∑ k ∈ range n, slen s u k * slen s z k := by
    grw [dotProduct, ← sum_sectors hs, abs_sum_le_sum_abs]
    --> ⊢ ∑ i ∈ range n, |∑ a with s a = i, u a * z a| ≤ ∑ k ∈ range n, slen s u k * slen s z k
    exact sum_le_sum fun _ _ => by grw [← cut_dot, abs_cut_dot]
  grw [← sq_abs, this, sq, sum_mul_sum]
  --> ⊢ ∑ i ∈ range n, ∑ j ∈ range n, slen s u i * slen s z i * (slen s u j * slen s z j) ≤ …
  exact sum_le_sum fun _ _ => sum_le_sum fun _ _ => (mul_mul_mul_comm ..).le

lemma Maj.step (h : Maj A p s N) (hs : ∀ a, s a < n) (Q0 : ∀ j < n, ∀ k < n, 0 ≤ Q j k) (i0 : ℕ) :
    ∑ t with i0 ≤ sec p t, quad n s Q (A t *ᵥ z) ≤ quad n s (push n N i0 Q) z := …  -- left out, as it's much like another proof

/-- The legs `k` with `π k = 1` are excited. -/
def Exc (p : P) (π : ℕ → ℕ) (w : List P) : Prop := ∀ x ∈ w.zipIdx, π x.2 ≤ sec p x.1

instance (π w) : Decidable (Exc p π w) := by unfold Exc; infer_instance

variable [DecidableEq W]

theorem Maj.chain (h : Maj A p s N) (hs : ∀ a, s a < n) (π : ℕ → ℕ) (Q : ℕ → ℕ → ℕ → ℝ)
    (Q0 : ∀ j < n, ∀ k < n, 0 ≤ Q 0 j k) (hQ : ∀ m, ∀ j < n, ∀ k < n, push n N (π m) (Q m) j k ≤ Q (m + 1) j k) (m : ℕ) :
    (∀ j < n, ∀ k < n, 0 ≤ Q m j k) ∧
      ∀ z, ∑ w ∈ words m with Exc p π w, quad n s (Q 0) (path A w *ᵥ z) ≤ quad n s (Q m) z := …  -- left out, as it's much like another proof

variable {O : Type*} [Fintype O] {R : Matrix O W ℝ}

omit [DecidableEq P] in
lemma mass_eq_sum : mass A R k z = ∑ w ∈ words k, ∑ o, (R *ᵥ path A w *ᵥ z) o ^ 2 := by
  induction k generalizing z <;> simp [mass, sum_words_snoc, *]

theorem Maj.decay {ν : ℝ} (h : Maj A p s N) (hs : ∀ a, s a < n) (ν0 : 0 ≤ ν) (Q0 : ∀ j < n, ∀ k < n, 0 ≤ Q j k)
    (hQ : ∀ j < n, ∀ k < n, push n N 0 Q j k ≤ ν ^ 2 * Q j k) (hR : ∀ z, ∑ o, (R *ᵥ z) o ^ 2 ≤ quad n s Q z) :
    Decay A R √√(∑ j ∈ range n, ∑ k ∈ range n, Q j k ^ 2) ν := by
  refine ⟨by positivity, ν0, fun m z => ?_⟩
  --> m : ℕ;  z : W → ℝ
  --> ⊢ mass A R m z ≤ (√√(∑ j ∈ range n, ∑ k ∈ range n, Q j k ^ 2) * ν ^ m) ^ 2 * ∑ w, z w ^ 2
  have := (h.chain hs 0 (fun m j k => (ν ^ m) ^ 2 * Q j k) (by simpa) (fun m j hj k hk => by
    --> j : ℕ;  hj : j < n;  k : ℕ;  hk : k < n
    --> ⊢ push n N (0 m) (fun j k => (ν ^ m) ^ 2 * Q j k) j k ≤ (ν ^ (m + 1)) ^ 2 * Q j k
    grw [pow_succ ν, mul_pow, mul_assoc, ← hQ j hj k hk]
    --> ⊢ push n N (0 m) (fun j k => (ν ^ m) ^ 2 * Q j k) j k ≤ (ν ^ m) ^ 2 * push n N 0 Q j k
    simp only [push, mul_assoc, ← mul_sum]; rfl) m).2 z
  --> this : ∑ w ∈ words m with Exc p 0 w, quad n s (fun j k => (ν ^ 0) ^ 2 * Q j k) (path A w *ᵥ z) ≤ quad n s (fun j k => (ν ^ m) ^ 2 * Q j k) z
  grw [mass_eq_sum, sum_le_sum fun w _ => hR _, mul_pow, Real.sq_sqrt (by positivity), mul_right_comm, ← quad_le hs,
    mul_comm]
  --> ⊢ ∑ i ∈ words m, quad n s Q (path A i *ᵥ z) ≤ (ν ^ m) ^ 2 * quad n s Q z
  simpa [Exc, quad, mul_assoc, mul_sum] using this

end Zip

end

section -- Zip.Pair


/-! The algebra of the two chains side by side. -/

namespace Zip
open Matrix Finset Hex Cyl
open scoped Kronecker

variable {P W V O ι : Type*} [Fintype P] [Fintype W] [Fintype V] [Fintype O] [Fintype ι] [DecidableEq ι]

section
variable [DecidableEq W] [DecidableEq V] {A : Ten P W W} {B : Ten P V V} {c c' ν : ℝ}

lemma Decay.sum {R : Matrix O W ℝ} {R' : Matrix O V ℝ} (h : Decay A R c ν) (h' : Decay B R' c' ν) :
    Decay (fun t => fromBlocks (A t) 0 0 (B t)) (fromCols R R') √(c ^ 2 + c' ^ 2) ν := by
  refine ⟨by positivity, h.2, fun k z => ?_⟩
  --> k : ℕ;  z : W ⊕ V → ℝ  ⊢ mass … (R.fromCols R') k z ≤ (√(c ^ 2 + c' ^ 2) * ν ^ k) ^ 2 * ∑ w, z w ^ 2
  have a := h.le k (z ∘ .inl)
  --> a : mass A R k (z ∘ Sum.inl) ≤ (c * ν ^ k) ^ 2 * ∑ w, (z ∘ Sum.inl) w ^ 2
  have b := h'.le k (z ∘ .inr)
  --> b : mass B R' k (z ∘ Sum.inr) ≤ (c' * ν ^ k) ^ 2 * ∑ w, (z ∘ Sum.inr) w ^ 2
  have e : ∑ w, z w ^ 2 = len (z ∘ .inl) ^ 2 + len (z ∘ .inr) ^ 2 := by simp [len_sq]
  rw [← len_sq, ← mul_pow, mass_eq_sum, ← sum_product'] at a b
  --> a : ∑ x ∈ words k ×ˢ univ, (R *ᵥ path A x.1 *ᵥ z ∘ Sum.inl) x.2 ^ 2 ≤ (c * ν ^ k * len (z ∘ Sum.inl)) ^ 2
  --> b : ∑ x ∈ words k ×ˢ univ, (R' *ᵥ path B x.1 *ᵥ z ∘ Sum.inr) x.2 ^ 2 ≤ (c' * ν ^ k * len (z ∘ Sum.inr)) ^ 2
  have ab := sum_mul_le_of_sq (by bound [h.1, h.2, len_nonneg (z ∘ .inl)]) (by bound [h'.1, h.2, len_nonneg (z ∘ .inr)]) a b
  --> ab : ∑ x ∈ words k ×ˢ univ, (R *ᵥ path A x.1 *ᵥ z ∘ Sum.inl) x.2 * (R' *ᵥ path B x.1 *ᵥ z ∘ Sum.inr) x.2 ≤ c * ν ^ k * len (z ∘ Sum.inl) * (c' * ν ^ k * len (z ∘ Sum.inr))
  rw [e, mul_pow, Real.sq_sqrt (by positivity), mass_eq_sum, ← sum_product']
  --> ⊢ ∑ x ∈ words k ×ˢ univ, (R.fromCols R' *ᵥ path … x.1 *ᵥ z) x.2 ^ 2 ≤ (c ^ 2 + c' ^ 2) * (ν ^ k) ^ 2 * (len (z ∘ Sum.inl) ^ 2 + len (z ∘ Sum.inr) ^ 2)
  simp only [path_diag, fromBlocks_mulVec, fromCols_mulVec_sumElim, zero_mulVec, add_zero, zero_add, Pi.add_apply, add_sq,
    sum_add_distrib, mul_assoc, ← mul_sum]
  --> ⊢ ∑ x ∈ words k ×ˢ univ, (R *ᵥ path A x.1 *ᵥ z ∘ Sum.inl) x.2 ^ 2 + 2 * ∑ i ∈ words k ×ˢ univ, (R *ᵥ path A i.1 *ᵥ z ∘ Sum.inl) i.2 * (R' *ᵥ path B i.1 *ᵥ z ∘ Sum.inr) i.2 + ∑ x ∈ words k ×ˢ univ, (R' *ᵥ path B x.1 *ᵥ z ∘ Sum.inr) x.2 ^ 2 ≤ (c ^ 2 + c' ^ 2) * ((ν ^ k) ^ 2 * …)
  linarith [sq_nonneg (ν ^ k * (c * len (z ∘ .inr) - c' * len (z ∘ .inl)))]

lemma Decay.nrm_trace (h : Decay A (1 : Matrix W W ℝ) c ν) (L : ℕ) :
    nrm L (fun w => trace (path A w)) ≤ Fintype.card W * (c * ν ^ L) := by
  rw [← nsmul_eq_mul, ← card_univ, ← sum_const]
  --> ⊢ (nrm L fun w => (path A w).trace) ≤ ∑ _x, c * ν ^ L
  refine nrm_sum fun a _ => Real.sqrt_le_iff.2 ⟨by bound [h.1, h.2], ?_⟩
  --> a : W;  x✝ : a ∈ univ  ⊢ ∑ w ∈ words L, (fun w => (path A w).diag a) w ^ 2 ≤ (c * ν ^ L) ^ 2
  refine le_trans ?_ ((h.le L (Pi.single a 1)).trans (by simp [Pi.single_apply]))
  --> ⊢ ∑ w ∈ words L, (fun w => (path A w).diag a) w ^ 2 ≤ mass A 1 L (Pi.single a 1)
  simp only [mass_eq_sum, one_mulVec, mulVec_single_one]
  --> ⊢ ∑ x ∈ words L, (path A x).diag a ^ 2 ≤ ∑ x ∈ words L, ∑ x_1, (path A x).col a x_1 ^ 2
  exact sum_le_sum fun w _ => single_le_sum (fun b _ => sq_nonneg (path A w b a)) (mem_univ a)

-- Left out here: 35 repetitive declarations (nrm_amp, trace_blocks, OK, …, schur).
end
end Zip
namespace Blk
open Finset Numerics1 NL

noncomputable def mask (i s b a : ℕ) (x : ℝ) : ℝ := if min s 1 = i ∧ a ≠ 0 ∧ b ≠ 0 then 2 ^ 22 * x else 0

noncomputable def M (t i s b a : ℕ) : ℝ := mask i s b a (entry t s b a)

lemma masked_eq (t i b : ℕ) (r : ℕ × ℕ) : masked (entry t) i 1 1 r b = M t i r.1 r.2 b / 2 ^ 22 := by
  grind [masked, M, mask]

lemma val_bounds (p : ℕ) : (↑(nlEnt p / 2199023255552) : ℝ) ≤ |2 ^ 22 * nlVal p| ∧ |2 ^ 22 * nlVal p| ≤ (blkUp p : ℝ) := by
  rw [abs_mul, abs_val, abs_of_pos (by positivity), ← mul_div_assoc, le_div_iff₀ (by positivity), div_le_iff₀ (by positivity)]
  --> ⊢ ↑(nlEnt p / 2199023255552) * 2 ^ 48 ≤ 2 ^ 22 * ↑(nlMag p) ∧ 2 ^ 22 * ↑(nlMag p) ≤ ↑(blkUp p) * 2 ^ 48
  norm_cast
  --> ⊢ nlEnt p / 2199023255552 * 2 ^ 48 ≤ 2 ^ 22 * nlMag p ∧ 2 ^ 22 * nlMag p ≤ blkUp p * 2 ^ 48
  unfold nlMag blkUp
  --> ⊢ nlEnt p / 2199023255552 * 2 ^ 48 ≤ 2 ^ 22 * (nlEnt p / 32768) ∧ 2 ^ 22 * (nlEnt p / 32768) ≤ (nlEnt p / 2199023255552 + 1) * 2 ^ 48
  omega

lemma sign_le (o : ℕ) (x : ℝ) : 0 ≤ |x| - (-1) ^ o * x := sub_nonneg.2 ((le_abs_self _).trans (by simp))

lemma mul_le (p q o : ℕ) {x : ℝ} (h : x = 2 ^ 22 * nlVal p * (2 ^ 22 * nlVal q)) :
    2 * blkMul (nlEnt p) (nlEnt q) o ≤ |x| - (-1) ^ o * x := by
  have e (p) : 2 ^ 22 * nlVal p = (-1) ^ nlNeg p * |2 ^ 22 * nlVal p| := by
    rcases neg_cases p with h | h <;> simp [val_eq, intVal, h, abs_div, neg_div]
  rw [blkMul, ← nlNeg, ← nlNeg]
  --> ⊢ 2 * ↑((nlNeg p + nlNeg q + o) % 2 * (nlEnt p / 2199023255552 * (nlEnt q / 2199023255552))) ≤ |x| - (-1) ^ o * x
  rcases Nat.mod_two_eq_zero_or_one (nlNeg p + nlNeg q + o) with ho | ho <;> rw [ho]
  --> ho : (nlNeg p + nlNeg q + o) % 2 = 0
  --> ⊢ 2 * ↑(0 * (nlEnt p / 2199023255552 * (nlEnt q / 2199023255552))) ≤ |x| - (-1) ^ o * x
  · simpa using sign_le o x
  --> ho : (nlNeg p + nlNeg q + o) % 2 = 1
  --> ⊢ 2 * ↑(1 * (nlEnt p / 2199023255552 * (nlEnt q / 2199023255552))) ≤ |x| - (-1) ^ o * x
  have : (-1) ^ o * x = (-1) ^ (nlNeg p + nlNeg q + o) * |x| := by
    conv_lhs => rw [h, e p, e q]
    --> ⊢ (-1) ^ o * ((-1) ^ nlNeg p * |2 ^ 22 * nlVal p| * ((-1) ^ nlNeg q * |2 ^ 22 * nlVal q|)) = …
    rw [h, abs_mul (2 ^ 22 * _)]
    --> ⊢ … = (-1) ^ (nlNeg p + nlNeg q + o) * (|2 ^ 22 * nlVal p| * |2 ^ 22 * nlVal q|)
    ring
  rw [this, (Nat.odd_iff.2 ho).neg_one_pow, one_mul, Nat.cast_mul]
  --> ⊢ 2 * (↑(nlEnt p / 2199023255552) * ↑(nlEnt q / 2199023255552)) ≤ |x| - -1 * |x|
  have := mul_le_mul (val_bounds p).1 (val_bounds q).1 (Nat.cast_nonneg _) (abs_nonneg _)
  --> this : ↑(nlEnt p / 2199023255552) * ↑(nlEnt q / 2199023255552) ≤ |2 ^ 22 * nlVal p| * |2 ^ 22 * nlVal q|
  rw [← abs_mul, ← h] at this
  --> this : ↑(nlEnt p / 2199023255552) * ↑(nlEnt q / 2199023255552) ≤ |x|
  linarith

lemma le_sqrt_iterate {x y : ℝ} (hx : 0 ≤ x) (k N : ℕ) (e : N = 2 ^ k) (h : x ^ N ≤ y) : x ≤ (√·)^[k] y := by
  subst e
  --> h : x ^ 2 ^ k ≤ y
  induction k generalizing y with
  --> h : x ^ 2 ^ 0 ≤ y  ⊢ x ≤ (fun x => √x)^[0] y
  | zero => simpa using h
  --> ih : ∀ {y : ℝ}, x ^ 2 ^ k ≤ y → x ≤ (fun x => √x)^[k] y;  h : x ^ 2 ^ (k + 1) ≤ y
  --> ⊢ x ≤ (fun x => √x)^[k + 1] y
  | succ k ih => exact ih (Real.le_sqrt_of_sq_le (by rwa [← pow_mul]))

variable [Store.Holds] {t d n i s b c : ℕ} (h : Shape t d n n)
include h

lemma up_le (hs : s < d) (hb : b < n) (w : ℕ → ℕ) : ∑ a ∈ range n, |M t i s b a| * w a ≤ ↑(∑ k ∈ range (nlLen t s b),
    blkUp (nlStart t s b + k) * if nlCol (nlStart t s b + k) = 0 then 0 else w (nlCol (nlStart t s b + k))) := by
  rw [Nat.cast_sum]
  --> ⊢ … ≤ ∑ x ∈ range (nlLen t s b), ↑(blkUp (nlStart t s b + x) * if nlCol (nlStart t s b + x) = 0 then 0 else w (nlCol (nlStart t s b + x)))
  refine (h.sum_row hs hb (fun a x => |mask i s b a x| * w a) (by simp [mask])).ge.trans (sum_le_sum fun k _ => ?_)
  --> k : ℕ;  x✝ : k ∈ range (nlLen t s b)
  --> ⊢ |mask i s b (nlCol (nlStart t s b + k)) (nlVal (nlStart t s b + k))| * ↑(w (nlCol (nlStart t s b + k))) ≤ ↑(blkUp (nlStart t s b + k) * if nlCol (nlStart t s b + k) = 0 then 0 else w (nlCol (nlStart t s b + k)))
  rw [mask]
  --> ⊢ |if min s 1 = i ∧ nlCol (nlStart t s b + k) ≠ 0 ∧ b ≠ 0 then 2 ^ 22 * nlVal (nlStart t s b + k) else 0| * ↑(w (nlCol (nlStart t s b + k))) ≤ …
  split
  --> h✝ : min s 1 = i ∧ nlCol (nlStart t s b + k) ≠ 0 ∧ b ≠ 0
  --> ⊢ |2 ^ 22 * nlVal (nlStart t s b + k)| * ↑(w (nlCol (nlStart t s b + k))) ≤ …
  next hm => grw [if_neg hm.2.1, Nat.cast_mul, (val_bounds _).2]
  --> h✝ : ¬(min s 1 = i ∧ nlCol (nlStart t s b + k) ≠ 0 ∧ b ≠ 0)
  --> ⊢ |0| * ↑(w (nlCol (nlStart t s b + k))) ≤ …
  next => rw [abs_zero, zero_mul]; /-> ⊢ 0 ≤ ↑(blkUp (nlStart t s b + k) * if nlCol (nlStart t s b + k) = 0 then 0 else w (nlCol (nlStart t s b + k))) -/ positivity

lemma dot_le (hs : s < d) (hb : b < n) (hc : 0 < c) (hcb : c < b) (hi : min s 1 = i) (o m : ℕ) :
    2 * ↑(∑ k ∈ range (min (nlLen t s b) m), if nlCol (nlStart t s b + k) < m then
      blkMul (nlEnt (nlStart t s b + k)) (blkWord t s c (nlCol (nlStart t s b + k))) o else 0)
    ≤ ∑ a ∈ range n, (|M t i s b a * M t i s c a| - (-1) ^ o * (M t i s b a * M t i s c a)) := by
  refine le_of_le_of_eq ?_ (h.sum_row hs hb
    (fun a x => |mask i s b a x * M t i s c a| - (-1) ^ o * (mask i s b a x * M t i s c a)) (by simp [mask]))
  --> ⊢ … ≤ ∑ k ∈ range (nlLen t s b), (|mask i s b (nlCol (nlStart t s b + k)) (nlVal (nlStart t s b + k)) * M t i s c (nlCol (nlStart t s b + k))| - (-1) ^ o * (mask i s b (nlCol (nlStart t s b + k)) (nlVal (nlStart t s b + k)) * M t i s c (nlCol (nlStart t s b + k))))
  grw [min_le_left, Nat.cast_sum, mul_sum]
  --> ⊢ ∑ i ∈ range (nlLen t s b), 2 * ↑(if nlCol (nlStart t s b + i) < m then blkMul (nlEnt (nlStart t s b + i)) (blkWord t s c (nlCol (nlStart t s b + i))) o else 0) ≤ …
  refine sum_le_sum fun k _ => ?_
  --> k : ℕ;  x✝ : k ∈ range (nlLen t s b)
  --> ⊢ 2 * ↑(if nlCol (nlStart t s b + k) < m then blkMul (nlEnt (nlStart t s b + k)) (blkWord t s c (nlCol (nlStart t s b + k))) o else 0) ≤ … - …
  simp only [blkWord]
  split_ifs with _ hw
  --> _ : nlCol (nlStart t s b + k) < m
  --> hw : 0 < nlCol (nlStart t s b + k) ∧ nlFind (nlStart t s c) (nlLen t s c) (nlCol (nlStart t s b + k)) < nlLen t s c ∧ nlCol (nlStart t s c + nlFind (nlStart t s c) (nlLen t s c) (nlCol (nlStart t s b + k))) = nlCol (nlStart t s b + k)
  --> ⊢ 2 * ↑(blkMul (nlEnt (nlStart t s b + k)) (nlEnt (nlStart t s c + nlFind (nlStart t s c) (nlLen t s c) (nlCol (nlStart t s b + k)))) o) ≤ …
  · have := h.entry_col hs (hcb.trans hb) hw.2.1
    --> this : entry t s c (nlCol (nlStart t s c + nlFind (nlStart t s c) (nlLen t s c) (nlCol (nlStart t s b + k)))) = nlVal (nlStart t s c + nlFind (nlStart t s c) (nlLen t s c) (nlCol (nlStart t s b + k)))
    rw [hw.2.2] at this
    --> this : entry t s c (nlCol (nlStart t s b + k)) = …
    exact mul_le _ _ _ (by rw [M, this, mask, mask, if_pos (by omega), if_pos (by omega)])
  --> _ : nlCol (nlStart t s b + k) < m
  --> hw : ¬(0 < nlCol (nlStart t s b + k) ∧ nlFind (nlStart t s c) (nlLen t s c) (nlCol (nlStart t s b + k)) < nlLen t s c ∧ nlCol (nlStart t s c + nlFind (nlStart t s c) (nlLen t s c) (nlCol (nlStart t s b + k))) = nlCol (nlStart t s b + k))
  --> ⊢ 2 * ↑(blkMul (nlEnt (nlStart t s b + k)) 0 o) ≤ …
  all_goals exact le_trans (by simp [blkMul]) (sign_le _ _)

lemma M_symm (e : nlTr t = t) (hs : s < d) (hb : b < n) (hc : c < n) : M t i s b c = M t i s c b := by
  simp only [M, mask, ← h.entry_tr hs hb hc, e, and_comm (a := b ≠ 0)]

theorem schur_spec (e : nlTr t = t) (i m : ℕ) :
    SqLe (range d ×ˢ range n) (range n) (masked (entry t) i 1 1) (blkSchur t d n i m) := by
  unfold blkSchur
  extract_lets A dot side gain w u r v
  --> A : ℕ → ℕ → ℕ → ℕ;  dot : ℕ → ℕ → ℕ → ℕ → ℕ;  side : ℕ → ℕ → ℕ → ℕ;  gain : ℕ → ℕ → ℕ;  w : ℕ → ℕ
  --> u r : ℕ → ℕ → ℕ;  v : ℕ → ℕ
  --> ⊢ SqLe (range d ×ˢ range n) (range n) (masked (entry t) i 1 1) √√√√√√√√√√√√(∑ b ∈ range n, (↑(v b) / ↑(w b) / 17592186044416) ^ 4096)
  let H (b c) := ∑ s ∈ range d, ∑ a ∈ range n, M t i s b a * M t i s c a
  let P (b c) := ∑ s ∈ range d, ∑ a ∈ range n, |M t i s b a * M t i s c a|
  have h1 {b c} (hb : b < n) (hc : 0 < c) (hcb : c < b) (o) : 2 * side b c o ≤ P b c - (-1) ^ o * H b c := by
    rw [mul_sum, ← sum_sub_distrib, Nat.cast_sum, mul_sum]
    --> ⊢ ∑ i_1 ∈ range d, 2 * ↑(if min i_1 1 = i then dot b c o i_1 else 0) ≤ ∑ x ∈ range d, (∑ a ∈ range n, |M t i x b a * M t i x c a| - (-1) ^ o * ∑ a ∈ range n, M t i x b a * M t i x c a)
    refine sum_le_sum fun s hs => ?_
    --> s : ℕ;  hs : s ∈ range d
    --> ⊢ 2 * ↑(if min s 1 = i then dot b c o s else 0) ≤ ∑ a ∈ range n, |M t i s b a * M t i s c a| - (-1) ^ o * ∑ a ∈ range n, M t i s b a * M t i s c a
    split
    --> h✝ : min s 1 = i  ⊢ 2 * ↑(dot b c o s) ≤ …
    · rw [mul_sum, ← sum_sub_distrib]
      --> ⊢ 2 * ↑(dot b c o s) ≤ ∑ x ∈ range n, (|M t i s b x * M t i s c x| - (-1) ^ o * (M t i s b x * M t i s c x))
      exact dot_le h (mem_range.1 hs) hb hc hcb ‹_› o m
    --> h✝ : ¬min s 1 = i
    --> ⊢ 2 * ↑0 ≤ ∑ a ∈ range n, |M t i s b a * M t i s c a| - (-1) ^ o * ∑ a ∈ range n, M t i s b a * M t i s c a
    next hi => simp [M, mask, hi]
  have h2 {b} (hb : b < n) (c) : 2 * gain b c ≤ P b c - |H b c| := by
    simp only [gain]
    --> ⊢ 2 * ↑(if 0 < c ∧ c < b ∧ b < m then min (side b c 0) (side b c 1) else 0) ≤ P b c - |H b c|
    split
    --> h✝ : 0 < c ∧ c < b ∧ b < m  ⊢ 2 * ↑(min (side b c 0) (side b c 1)) ≤ P b c - |H b c|
    next hc =>
      --> hc : 0 < c ∧ c < b ∧ b < m
      rcases abs_choice (H b c) with e | e
      --> e : |H b c| = H b c
      · grw [e, min_le_left, h1 hb hc.1 hc.2.1]; /-> ⊢ P b c - (-1) ^ 0 * H b c ≤ P b c - H b c -/ simp
      --> e : |H b c| = -H b c
      · grw [e, min_le_right, h1 hb hc.1 hc.2.1]; /-> ⊢ P b c - (-1) ^ 1 * H b c ≤ P b c - -H b c -/ simp
    --> h✝ : ¬(0 < c ∧ c < b ∧ b < m)  ⊢ 2 * ↑0 ≤ P b c - |H b c|
    rw [Nat.cast_zero, mul_zero, sub_nonneg]
    --> ⊢ |H b c| ≤ P b c
    exact (abs_sum_le_sum_abs ..).trans (sum_le_sum fun _ _ => abs_sum_le_sum_abs ..)
  have h3 {b c} (hb : b < n) (hc : c < n) : 2 * ↑(max (gain b c) (gain c b)) ≤ P b c - |H b c| := by
    rcases max_choice (gain b c) (gain c b) with e | e <;> rw [e]
    --> e : max (gain b c) (gain c b) = gain b c  ⊢ 2 * ↑(gain b c) ≤ P b c - |H b c|
    exacts [h2 hb c, (h2 hc b).trans_eq (by simp only [P, H, mul_comm])]
  have h4 {b} (hb : b < n) : ∑ c ∈ range n, P b c * w c ≤ ↑(∑ s ∈ range d, if min s 1 = i then r s b else 0) := by
    simp only [P, sum_mul, Nat.cast_sum]
    --> ⊢ ∑ x ∈ range n, ∑ x_1 ∈ range d, ∑ i_1 ∈ range n, |M t i x_1 b i_1 * M t i x_1 x i_1| * ↑(w x) ≤ ∑ x ∈ range d, ↑(if min x 1 = i then r x b else 0)
    refine sum_comm.trans_le (sum_le_sum fun s hs => sum_comm.trans_le ?_)
    --> s : ℕ;  hs : s ∈ range d
    --> ⊢ ∑ y ∈ range n, ∑ x ∈ range n, |M t i s b y * M t i s x y| * ↑(w x) ≤ ↑(if min s 1 = i then r s b else 0)
    rw [mem_range] at hs
    --> hs : s < d
    split
    --> h✝ : min s 1 = i  ⊢ ∑ y ∈ range n, ∑ x ∈ range n, |M t i s b y * M t i s x y| * ↑(w x) ≤ ↑(r s b)
    · refine (sum_le_sum fun a ha => ?_).trans (up_le (i := i) h hs hb (u s))
      --> a : ℕ;  ha : a ∈ range n
      --> ⊢ ∑ x ∈ range n, |M t i s b a * M t i s x a| * ↑(w x) ≤ |M t i s b a| * ↑(u s a)
      rw [mem_range] at ha
      --> ha : a < n
      refine le_of_eq_of_le ?_ (mul_le_mul_of_nonneg_left (up_le (i := i) h hs ha w) (abs_nonneg _))
      --> ⊢ … = |M t i s b a| * ∑ a_1 ∈ range n, |M t i s a a_1| * ↑(w a_1)
      rw [mul_sum]
      --> ⊢ … = ∑ i_1 ∈ range n, |M t i s b a| * (|M t i s a i_1| * ↑(w i_1))
      exact sum_congr rfl fun c hc => by rw [M_symm h e hs ha (mem_range.1 hc), abs_mul, mul_assoc]
    --> h✝ : ¬min s 1 = i  ⊢ ∑ y ∈ range n, ∑ x ∈ range n, |M t i s b y * M t i s x y| * ↑(w x) ≤ ↑0
    next hi => simp [M, mask, hi]
  have h5 {b} (hb : b < n) : ∑ c ∈ range n, |H b c| * w c ≤ v b := by
    simp only [v]
    --> ⊢ ∑ c ∈ range n, |H b c| * ↑(w c) ≤ ↑(if b = 0 then 0 else (∑ s ∈ range d, if min s 1 = i then r s b else 0) - ∑ c ∈ range n, 2 * max (gain b c) (gain c b) * w c)
    split
    --> h✝ : b = 0  ⊢ ∑ c ∈ range n, |H b c| * ↑(w c) ≤ ↑0
    next h0 => simp [H, M, mask, h0]
    --> h✝ : ¬b = 0  ⊢ ∑ c ∈ range n, |H b c| * ↑(w c) ≤ ↑(… - …)
    refine le_trans ?_ (sub_le_iff_le_add.2 ((Nat.cast_le.2 le_tsub_add).trans_eq (Nat.cast_add _ _)))
    --> ⊢ ∑ c ∈ range n, |H b c| * ↑(w c) ≤ ↑… - ↑(∑ c ∈ range n, 2 * max (gain b c) (gain c b) * w c)
    grw [← h4 hb, Nat.cast_sum, ← sum_sub_distrib]
    --> ⊢ ∑ c ∈ range n, |H b c| * ↑(w c) ≤ ∑ x ∈ range n, (P b x * ↑(w x) - ↑(2 * max (gain b x) (gain x b) * w x))
    refine sum_le_sum fun c hc => ?_
    --> c : ℕ;  hc : c ∈ range n
    --> ⊢ |H b c| * ↑(w c) ≤ P b c * ↑(w c) - ↑(2 * max (gain b c) (gain c b) * w c)
    grw [Nat.cast_mul, Nat.cast_mul, Nat.cast_ofNat, h3 hb (mem_range.1 hc), ← sub_mul, sub_sub_cancel]
  have hw (b) : (0 : ℝ) < w b := Nat.cast_pos.2 (Nat.succ_pos _)
  clear_value v w
  refine schur (Real.sqrt_nonneg _) hw fun b hb => le_trans ?_ (le_sqrt_iterate (by positivity) 12 4096 rfl
    (single_le_sum (f := fun b => (v b / w b / 17592186044416 : ℝ) ^ 4096) (fun _ _ => by positivity) hb))
  --> b : ℕ;  hb : b ∈ range n
  --> ⊢ (∑ c ∈ range n, |∑ r ∈ range d ×ˢ range n, masked (entry t) i 1 1 r b * masked (entry t) i 1 1 r c| * ↑(w c)) / ↑(w b) ≤ ↑(v b) / ↑(w b) / 17592186044416
  rw [mem_range] at hb
  --> hb : b < n
  grw [← h5 hb, div_right_comm, sum_div (a := (17592186044416 : ℝ))]
  --> ⊢ … ≤ (∑ i ∈ range n, |H b i| * ↑(w i) / 17592186044416) / ↑(w b)
  gcongr with c hc
  --> c : ℕ;  hc : c ∈ range n  ⊢ … ≤ |H b c| * ↑(w c) / 17592186044416
  rw [mul_div_right_comm, ← abs_of_pos (a := (17592186044416 : ℝ)) (by positivity), ← abs_div, sum_product]
  --> ⊢ |∑ x ∈ range d, ∑ y ∈ range n, masked (entry t) i 1 1 (x, y) b * masked (entry t) i 1 1 (x, y) c| * ↑(w c) ≤ |H b c / 17592186044416| * ↑(w c)
  simp only [H, sum_div]
  --> ⊢ … ≤ |∑ x ∈ range d, ∑ i_1 ∈ range n, M t i x b i_1 * M t i x c i_1 / 17592186044416| * ↑(w c)
  apply le_of_eq
  --> ⊢ |∑ x ∈ range d, ∑ y ∈ range n, masked (entry t) i 1 1 (x, y) b * masked (entry t) i 1 1 (x, y) c| * ↑(w c) = |∑ x ∈ range d, ∑ i_1 ∈ range n, M t i x b i_1 * M t i x c i_1 / 17592186044416| * ↑(w c)
  congr! 4 with s hs a ha
  --> s : ℕ;  hs : s ∈ range d;  a : ℕ;  ha : a ∈ range n
  --> ⊢ masked (entry t) i 1 1 (s, a) b * masked (entry t) i 1 1 (s, a) c = M t i s b a * M t i s c a / 17592186044416
  rw [mem_range] at hs ha hc
  --> hc : c < n;  hs : s < d;  ha : a < n
  rw [masked_eq, masked_eq, M_symm h e hs ha hb, M_symm h e hs ha hc]
  --> ⊢ M t i s b a / 2 ^ 22 * (M t i s c a / 2 ^ 22) = M t i s b a * M t i s c a / 17592186044416
  ring

end Blk

end

section -- NL.Blocks



namespace NL
open Finset Numerics1

lemma blkGain_spec {e v i j k d n d' m h : ℕ} {f : ℕ → ℕ → ℕ → ℝ} {row : ℕ → ℕ → ℝ} (hd : d' ≤ d) (hm : m ≤ n) (hh : h ≤ n)
    (hf : ∀ s < d, ∀ a < n, ∀ b, (if v = 0 then nlGet (hxGam e) s a b else hxV e s a b) = f s a b)
    (hr : ∀ s < d, ∀ a < n, row s a = ∑ b ∈ range n, if min b 1 = k then f s a b ^ 2 else 0) :
    SqLe (range d ×ˢ range n) (range n) (masked f i j k) (blkGain e v i j k d' m h +
      ∑ s ∈ range d, ∑ a ∈ range n, if min s 1 = i ∧ min a 1 = j then row s a else 0) := by
  have sub := product_subset_product (range_mono hd) (range_mono hm)
  --> sub : range d' ×ˢ range m ⊆ range d ×ˢ range n
  let A := masked (fun s a b => if v = 0 then nlGet (hxGam e) s a b else hxV e s a b) i j k
  have eq (r) (hr : r ∈ range d' ×ˢ range m) : A r = masked f i j k r := by
    have := mem_product.1 (sub hr)
    --> this : r.1 ∈ range d ∧ r.2 ∈ range n
    ext b
    --> b : ℕ  ⊢ A r b = masked f i j k r b
    simp only [A, masked, hf _ (mem_range.1 this.1) _ (mem_range.1 this.2)]
  have H : SqLe (range d' ×ˢ range m) (range h) A
      (blkGain e v i j k d' m h + ∑ r ∈ range d' ×ˢ range m, ∑ b ∈ range h, A r b ^ 2) := by
    unfold blkGain
    extract_lets A' H G0 G1 G2 G3 G4
    --> A' : ℕ → ℕ → ℕ → ℝ;  H G0 G1 G2 G3 G4 : ℕ → ℕ → ℝ
    --> ⊢ SqLe (range d' ×ˢ range m) (range h) A (√√√√√(∑ b ∈ range h, ∑ c ∈ range h, G4 b c ^ 2) - ∑ s ∈ range d', ∑ a ∈ range m, ∑ b ∈ range h, A' b s a ^ 2 + …)
    have : SqLe (range h) (range h) G0 _ := .of_gram <| .of_gram (A := G1) <| .of_gram (A := G2) <|
      .of_gram (A := G3) <| sqLe_frob (range h) (range h) G4
    --> this : SqLe (range h) (range h) G0 √√√√(∑ r ∈ range h, ∑ b ∈ range h, G4 r b ^ 2)
    rw [sum_product]
    --> ⊢ SqLe (range d' ×ˢ range m) (range h) A (… + ∑ x ∈ range d', ∑ y ∈ range m, ∑ b ∈ range h, A (x, y) b ^ 2)
    refine .mono (.of_gram ?_) (sub_add_cancel _ _).ge
    --> ⊢ SqLe (range h) (range h) (fun b b' => ∑ r ∈ range d' ×ˢ range m, A r b * A r b') …
    simp only [sum_product]
    --> ⊢ SqLe (range h) (range h) (fun b b' => ∑ x ∈ range d', ∑ y ∈ range m, A (x, y) b * A (x, y) b') …
    convert! this using 1
    --> ⊢ (fun b b' => ∑ x ∈ range d', ∑ y ∈ range m, A (x, y) b * A (x, y) b') = G0
    ext b c
    --> b c : ℕ  ⊢ ∑ x ∈ range d', ∑ y ∈ range m, A (x, y) b * A (x, y) c = G0 b c
    rcases le_total b c with le | le <;> simp only [G0, H, le, min_eq_left, min_eq_right, max_eq_left, max_eq_right, if_true]
    --> le : b ≤ c  ⊢ … = ∑ x ∈ range d', ∑ x_1 ∈ range m, A' b x x_1 * A' c x x_1
    exacts [rfl, sum_congr rfl fun _ _ => sum_congr rfl fun _ _ => mul_comm ..]
  replace H : SqLe (range d' ×ˢ range m) (range h) (masked f i j k) _ :=
    ⟨H.1, fun x => le_of_eq_of_le (sum_congr rfl fun r hr => by rw [eq r hr]) (H.2 x)⟩
  --> H : SqLe (range d' ×ˢ range m) (range h) (masked f i j k) …
  refine (H.extend sub (range_mono hh)).mono (le_of_eq ?_)
  --> ⊢ blkGain e v i j k d' m h + ∑ r ∈ range d' ×ˢ range m, ∑ b ∈ range h, A r b ^ 2 - ∑ r ∈ range d' ×ˢ range m, ∑ b ∈ range h, masked f i j k r b ^ 2 + ∑ r ∈ range d ×ˢ range n, ∑ b ∈ range n, masked f i j k r b ^ 2 = blkGain e v i j k d' m h + …
  rw [sum_congr rfl fun r hr => by rw [eq r hr], add_sub_cancel_right, sum_product]
  --> ⊢ blkGain e v i j k d' m h + ∑ x ∈ range d, ∑ y ∈ range n, ∑ b ∈ range n, masked f i j k (x, y) b ^ 2 = …
  congr! 3 with s hs a ha
  --> s : ℕ;  hs : s ∈ range d;  a : ℕ;  ha : a ∈ range n
  --> ⊢ ∑ b ∈ range n, masked f i j k (s, a) b ^ 2 = if min s 1 = i ∧ min a 1 = j then row s a else 0
  simp [hr s (mem_range.1 hs) a (mem_range.1 ha), masked, ite_and]

variable {e d : ℕ}

theorem Side.blocks_vtx (h : Side e d) {p : Fin d} (hp : p.val = 0 := by simp) :
    Hex.Blocks (vtx e d) p p fun i j k => blkV e i j k := by
  obtain rfl := h.d_eq
  --> h : Side e (hxDim (e / 2));  p : Fin (hxDim (e / 2))
  --> ⊢ Hex.Blocks (vtx e (hxDim (e / 2))) p p fun i j k => blkV e ↑i ↑j ↑k
  have (i j k : ℕ) : blkV e i j k = √(blkNorm e 1 i j k) := congrArg _ (ite_eq_right_iff.2 (by simp +contextual [blkBig]))
  simp only [this, blkNorm, one_ne_zero, if_false]
  exact blocks_of_sqLe hp hp fun i j k => blkGain_spec (v := 1) (min_le_right (blkCorner 1 i j k 0) _)
    (min_le_right (blkCorner 1 i j k 1) _) (min_le_right (blkCorner 1 i j k 2) _) (fun _ _ _ _ _ => if_neg one_ne_zero) fun _ _ _ _ => rfl

theorem Side.blocks_gam [NL.Sides.Holds] (h : Side e d) {p : Fin d} {o : Fin (hxChi e)}
    (hp : p.val = 0 := by simp) (ho : o.val = 0 := by simp) : Hex.Blocks (NL.gam e d) p o fun i j k => blkGam e i j k := by
  obtain rfl := h.d_eq
  --> h : Side e (hxDim (e / 2));  p : Fin (hxDim (e / 2))
  --> ⊢ Hex.Blocks (NL.gam e (hxDim (e / 2))) p o fun i j k => blkGam e ↑i ↑j ↑k
  simp only [blkGam, blkNorm, if_true]
  --> ⊢ Hex.Blocks (NL.gam e (hxDim (e / 2))) p o fun i j k => √(if ↑j = 1 ∧ ↑k = 1 then blkExcited (↑i) e else blkGain e 0 (↑i) (↑j) (↑k) (min (blkCorner 0 (↑i) (↑j) (↑k) 0) (hxDim (e / 2))) (min (blkCorner 0 (↑i) (↑j) (↑k) 1) (hxChi e)) (min (blkCorner 0 (↑i) (↑j) (↑k) 2) (hxChi e)) + ∑ x ∈ range (hxDim (e / 2)), ∑ x_1 ∈ range (hxChi e), if min x 1 = ↑i ∧ min x_1 1 = ↑j then blkRow (hxGam e) x x_1 ↑k else 0)
  refine blocks_of_sqLe (c := fun i j k => if j = 1 ∧ k = 1 then blkExcited i e else
    blkGain e 0 i j k (min (blkCorner 0 i j k 0) (hxDim (e / 2))) (min (blkCorner 0 i j k 1) (hxChi e))
      (min (blkCorner 0 i j k 2) (hxChi e)) + ∑ s ∈ range (hxDim (e / 2)), ∑ a ∈ range (hxChi e),
        if min s 1 = i ∧ min a 1 = j then blkRow (hxGam e) s a k else 0) hp ho fun i j k => ?_
  --> i j k : ℕ
  --> ⊢ SqLe (range (hxDim (e / 2)) ×ˢ range (hxChi e)) (range (hxChi e)) (masked (entry (hxGam e)) i j k) (if j = 1 ∧ k = 1 then blkExcited i e else blkGain e 0 i j k (min (blkCorner 0 i j k 0) (hxDim (e / 2))) (min (blkCorner 0 i j k 1) (hxChi e)) (min (blkCorner 0 i j k 2) (hxChi e)) + ∑ s ∈ range (hxDim (e / 2)), ∑ a ∈ range (hxChi e), if min s 1 = i ∧ min a 1 = j then blkRow (hxGam e) s a k else 0)
  have : blkExcited i e = blkOf i e := by simp +contextual [blkExcited, blkOf0, blkOf1, ite_eq_iff']
  split
  --> h✝ : j = 1 ∧ k = 1  ⊢ SqLe … (range (hxChi e)) (masked (entry (hxGam e)) i j k) (blkExcited i e)
  next hjk => rw [hjk.1, hjk.2, this]; /-> hjk : j = 1 ∧ k = 1  ⊢ SqLe (range (hxDim (e / 2)) ×ˢ range (hxChi e)) (range (hxChi e)) (masked (entry (hxGam e)) i 1 1) (blkOf i e) -/ exact Blk.schur_spec h.gam h.gam_tr i _
  --> h✝ : ¬(j = 1 ∧ k = 1)  ⊢ SqLe … (range (hxChi e)) (masked (entry (hxGam e)) i j k) (… + …)
  exact blkGain_spec (v := 0) (row := fun s a => blkRow (hxGam e) s a k)
    (min_le_right (blkCorner 0 i j k 0) _) (min_le_right (blkCorner 0 i j k 1) _) (min_le_right (blkCorner 0 i j k 2) _)
    (fun _ hs _ ha b => (if_pos rfl).trans (h.gam.get_eq hs ha b))
    fun _ hs _ ha => h.gam.sum_row hs ha fun b x => if min b 1 = k then x ^ 2 else 0

-- Left out here: 9 repetitive declarations (other, sec1, sec2, …, gate).
end NL
namespace Zip
open Matrix Finset Numerics1 NL Hex Cyl
open scoped Kronecker
variable {e d : ℕ}

lemma decay_of {P W : Type*} [Fintype P] [DecidableEq P] [Fintype W] [DecidableEq W] {S D : Ten P W W} {p : P} {s : W → ℕ}
    {n : ℕ} {x : W → ℝ} (hs : ∀ a, s a < n) (hS : Maj S p s (zipMaj e n 0)) (hD : Maj D p s (zipMaj e n 1))
    (hx : slen s x = zipEnd e n) (ν0 : 0 ≤ zipNu e)
    (h : ∀ j < n, ∀ k < n, (if j = k then 1.0 else 0) ≤ zipW e n j k ∧ zipLast e n j k ≤ zipW e n j k ∧
      push n (zipMaj e n 1) 0 (zipW e n) j k ≤ zipNu e ^ 2 * zipW e n j k) :
    Decay D (1 : Matrix W W ℝ) (zipC1 e n) (zipNu e) ∧ Decay D (of fun t => x ᵥ* S t) (zipC1 e n) (zipNu e) := by
  rw [show (1.0 : ℝ) = 1 by norm_num] at h
  --> h : ∀ j < n, ∀ k < n, (if j = k then 1 else 0) ≤ zipW e n j k ∧ …
  constructor <;>
    refine hD.decay hs ν0 (fun j a k b => le_trans (by positivity) (h j a k b).1) (fun j a k b => (h j a k b).2.2) fun z => ?_
  --> z : W → ℝ  ⊢ ∑ o, (1 *ᵥ z) o ^ 2 ≤ quad n s (zipW e n) z
  · grw [one_mulVec, ← quad_one hs, quad_mono fun j a k b => (h j a k b).1]
  --> z : W → ℝ  ⊢ ∑ o, ((of fun t => x ᵥ* S t) *ᵥ z) o ^ 2 ≤ quad n s (zipW e n) z
  · refine le_trans ?_ ((hS.step hs (fun _ _ _ _ => ?_) 0).trans (quad_mono fun j a k b => (h j a k b).2.1)) <;> rw [← hx]
    --> ⊢ … ≤ ∑ t with 0 ≤ sec p t, quad n s (fun j j' => slen s x j * slen s x j') (S t *ᵥ z)
    · rw [filter_true_of_mem fun _ _ => Nat.zero_le _]
      --> ⊢ ∑ o, ((of fun t => x ᵥ* S t) *ᵥ z) o ^ 2 ≤ ∑ t, quad n s (fun j j' => slen s x j * slen s x j') (S t *ᵥ z)
      exact sum_le_sum fun t _ => le_of_eq_of_le (by rw [dotProduct_mulVec]; rfl) (dot_sq_le_quad hs)
    --> x✝² : x✝³ < n;  x✝ : x✝¹ < n  ⊢ 0 ≤ slen s x x✝³ * slen s x x✝¹
    · exact mul_nonneg slen_nonneg slen_nonneg

variable [Zip.Crude.Holds] (h : Side e d)
include h

lemma zipper_ok : (zipper e d).OK ⟨0, h.chi_pos⟩ where
  site t := Matrix.ext fun _ _ => h.vertex.sym ..
  tri t := Matrix.ext fun _ _ => h.other.vertex.sym ..
  gam t := Matrix.ext fun _ _ => h.sym ..
  vac := by simp [zipper, sig, hxSig, Names.Holds.vac e h.lt]
  v := by ext; /-> x✝ : Fin (hxChi e)  ⊢ (zipper e d).v x✝ = Pi.single ⟨0, ⋯⟩ 1 x✝ -/ simp [zipper, Pi.single_apply, Fin.ext_iff]

lemma lam_pos : 0 < zipLam e := (Crude.Holds.theta e h.lt).2.1

lemma maj_gam : Maj (gam e d) ⟨0, h.d_pos⟩ sec1 (blkGam e) :=
  sec1_eq h.chi_pos ▸ .of_blocks h.blocks_gam fun _ _ _ => Real.sqrt_nonneg _

lemma maj_vtx : Maj (vtx e d) ⟨0, h.d_pos⟩ sec1 (blkV e) :=
  sec1_eq h.d_pos ▸ .of_blocks h.blocks_vtx fun _ _ _ => Real.sqrt_nonneg _

lemma blk_gate (j k) : Blk (gate (vtx (zipOther e) d) (gam e d)) sec2 j k (min (zipGate e j k) (zipGate e k j)) :=
  have := (maj_vtx h.other).gate (maj_gam h) (zipper_ok h).tri
  (this j k).min ((this k j).symm (by simpa [Zipper.Θ', zipper] using (zipper_ok h).theta_sym))

omit h [Zip.Crude.Holds] in
lemma slen_x (h : Side e d) : slen sec2 (zipper e d).x = zipXi e := by
  obtain rfl := h.d_eq
  --> h : Side e (hxDim (e / 2))  ⊢ slen sec2 (zipper e (hxDim (e / 2))).x = zipXi e
  ext; simp only [slen, zipXi, sum_filter, Fintype.sum_prod_type, sum_range]; /-> ⊢ √(∑ x, ∑ y, if sec2 (x, y) = x✝ then (zipper e (hxDim (e / 2))).x (x, y) ^ 2 else 0) = √(∑ i, ∑ i_1, if 2 * min (↑i) 1 + min (↑i_1) 1 = x✝ then zipX e ↑i ↑i_1 ^ 2 else 0) -/ rfl

lemma blk_theta (j k) : Blk (zipper e d).Θ' sec2 j k (zipTheta e j k) := by
  have ok := zipper_ok h
  --> ok : (zipper e d).OK ⟨0, ⋯⟩
  have col (j) : Blk (zipper e d).Θ' sec2 j 0 (zipCol e) := by
    convert! Blk.of_col (o := (⟨0, h.d_pos⟩, ⟨0, h.chi_pos⟩)) (s := sec2) (k := 0) (by simp [sec2, sec1, Fin.ext_iff])
    --> ⊢ zipCol e = len fun x => (zipper e d).Θ' x (⟨0, ⋯⟩, ⟨0, ⋯⟩)
    obtain rfl := h.d_eq
    --> h : Side e (hxDim (e / 2));  ok : (zipper e (hxDim (e / 2))).OK ⟨0, ⋯⟩
    --> ⊢ zipCol e = len fun x => (zipper e (hxDim (e / 2))).Θ' x (⟨0, ⋯⟩, ⟨0, ⋯⟩)
    simp [zipCol, len, Fintype.sum_prod_type, sum_range, Zipper.Θ', gate, Matrix.sum_apply, zipper, vecMulVec_apply,
      h.gam.get_eq]
  unfold zipTheta
  --> ⊢ Blk (zipper e d).Θ' sec2 j k (if j = 0 ∨ k = 0 then zipCol e else min (zipGate e j k) (zipGate e k j) + zipXi e j * zipXi e k)
  split_ifs with H
  --> H : j = 0 ∨ k = 0  ⊢ Blk (zipper e d).Θ' sec2 j k (zipCol e)
  · rcases H with rfl | rfl
    --> ⊢ Blk (zipper e d).Θ' sec2 0 k (zipCol e)
    exacts [(col k).symm ok.theta_sym, col j]
  --> H : ¬(j = 0 ∨ k = 0)
  --> ⊢ Blk (zipper e d).Θ' sec2 j k (min (zipGate e j k) (zipGate e k j) + zipXi e j * zipXi e k)
  rw [← slen_x h]
  --> ⊢ Blk (zipper e d).Θ' sec2 j k (min (zipGate e j k) (zipGate e k j) + slen sec2 (zipper e d).x j * slen sec2 (zipper e d).x k)
  exact (blk_gate h j k).sub_outer _

theorem opLe_theta : OpLe (zipper e d).Θ' 1 := Blk.opLe sec2_lt (blk_theta h) (Crude.Holds.theta e h.lt).1

lemma maj_bond (c : ℕ) (σ : Fin (hxChi e) → ℝ) (hσ : ∀ a, σ a ^ 2 = if c ≤ sec1 a then 1 else 0) :
    Maj (fun t => zipLam e • (diagonal σ * gam e d t)) ⟨0, h.d_pos⟩ sec1 (zipMaj e 2 c) :=
  (maj_gam h).scale (σ := zipLam e • σ) (c := fun j => if c ≤ j then zipLam e else 0)
    (fun _ => ite_nonneg (lam_pos h).le le_rfl) (by simp [mul_pow, hσ]) (by simp)

lemma maj_excited : Maj (fun t => zipLam e • ((zipper e d).σ' * gam e d t)) ⟨0, h.d_pos⟩ sec1 (zipMaj e 2 1) := by
  have : hxSig e 0 = 1 := (zipper_ok h).vac
  convert! maj_bond h 1 (fun a => if 1 ≤ sec1 a then hxSig e a else 0) (by simp +contextual [sq, hxSig_mul_self])
  --> x✝ : Fin d  ⊢ (zipper e d).σ' = diagonal fun a => if 1 ≤ sec1 a then hxSig e ↑a else 0
  ext a b
  --> a b : Fin (hxChi e)
  --> ⊢ (zipper e d).σ' a b = diagonal (fun a => if 1 ≤ sec1 a then hxSig e ↑a else 0) a b
  simp only [Zipper.σ', Matrix.sub_apply, diagonal_apply, vecMulVec_apply, zipper, sig, sec1]
  --> ⊢ ((if a = b then hxSig e ↑a else 0) - (if ↑a = 0 then 1 else 0) * if ↑b = 0 then 1 else 0) = if a = b then if 1 ≤ min (↑a) 1 then hxSig e ↑a else 0 else 0
  grind

lemma decay_left : Decay (fun t => (zipper e d).Θ' * (zipper e d).S t) (diagonal 1) (zipC1 e 4) (zipNu e) ∧
    Decay (fun t => (zipper e d).Θ' * (zipper e d).S t) (of fun t => (zipper e d).x ᵥ* (zipper e d).S t) (zipC1 e 4) (zipNu e) :=
  have S := (maj_vtx h).left (signs e _)
  decay_of sec2_lt S (S.mul sec2_lt (blk_theta h)) (slen_x h) (Crude.Holds.theta e h.lt).2.2 (Crude.Holds.w4 e h.lt)

lemma decay_right : Decay (fun t => zipLam e • ((zipper e d).σ' * gam e d t)) (diagonal 1) (zipC1 e 2) (zipNu e) ∧
    Decay (zipper e d).D (zipper e d).last (zipC2 e) (zipNu e) := by
  refine (decay_of (x := (zipper e d).v) sec1_lt (maj_bond h 0 (fun _ => -1) (by simp)) (maj_excited h) ?_
    (Crude.Holds.theta e h.lt).2.2 (Crude.Holds.w2 e h.lt)).imp id fun H => ?_
  --> ⊢ slen sec1 (zipper e d).v = zipEnd e 2
  · ext; /-> ⊢ slen sec1 (zipper e d).v x✝ = zipEnd e 2 x✝ -/ simp [(zipper_ok h).v, slen_single, zipEnd]
  --> H : Decay (fun t => zipLam e • ((zipper e d).σ' * gam e d t)) (of fun t => (zipper e d).v ᵥ* (zipLam e • ((diagonal fun x => -1) * gam e d t))) (zipC1 e 2) (zipNu e)
  --> ⊢ Decay (zipper e d).D (zipper e d).last (zipC2 e) (zipNu e)
  convert! (decay_left h).2.sum H using 1
  --> ⊢ (zipper e d).last = (of fun t => (zipper e d).x ᵥ* (zipper e d).S t).fromCols (of fun t => (zipper e d).v ᵥ* (zipLam e • ((diagonal fun x => -1) * gam e d t)))
  ext t (a | a) <;> simp [Zipper.last, zipper, ← diagonal_neg, vecMul_neg, vecMul_smul]

theorem decay : Decay (zipper e d).D (zipper e d).out (zipC e) (zipNu e) :=
  Crude.Holds.zipC_eq e ▸ (zipper_ok h).decay_out (decay_right h).2

-- Left out here: 24 repetitive declarations (Avoid, instDecidableAvoid, avoid_cons, …, rest).
end Zip
namespace Zip
open Matrix Finset Numerics1 NL Hex Cyl
variable {P : Type*} [DecidableEq P] {p : P} {x : List P → ℕ → ℝ} {δ φ : List P → ℝ} {e d L m n q t s i : ℕ}
variable [Fintype P]

theorem Dom.first (h : Dom p x (zipPart e)) (hx : ∀ k, x [] k = if k = 0 then 1 else 0) (hφ : ∀ w, x w 0 = |φ w|)
    (h0 : ∀ w, w.head? = some p ∨ w.getLast? = some p → δ w = 0) (hδ : ∀ n, nrm (n + 1) δ ≤ zipPiece e (n + 1)) :
    nrm L (fun w => ∑ q ∈ range L, ∑ n ∈ range L, term δ φ n (w.rotate q)) ≤ zipFirst e L := by
  unfold zipFirst
  --> ⊢ … ≤ have eps := fun m => zipPiece e (m + 1); have Y := fun q => ∑ m ∈ range L, ∑ n ∈ range L, eps m * eps n * zipOverlap e L m n q; √(↑L * ∑ q ∈ range L, Y (min q (L - q)))
  extract_lets ε Y
  --> ε Y : ℕ → ℝ
  --> ⊢ (nrm L fun w => ∑ q ∈ range L, ∑ n ∈ range L, term δ φ n (w.rotate q)) ≤ √(↑L * ∑ q ∈ range L, Y (min q (L - q)))
  refine nrm_orbit (f := fun w => ∑ n ∈ range L, term δ φ n w) fun q => ?_
  --> q : ℕ
  --> ⊢ overlap L (fun w => ∑ n ∈ range L, term δ φ n w) (fun w => ∑ n ∈ range L, term δ φ n w) q ≤ Y q
  simp only [overlap, sum_mul_sum, sum_comm (s := words L)]
  --> ⊢ ∑ x ∈ range L, ∑ y ∈ range L, ∑ x_1 ∈ words L, term δ φ x x_1 * term δ φ y (x_1.rotate q) ≤ Y q
  refine sum_le_sum fun m hm => sum_le_sum fun n hn => ?_
  --> m : ℕ;  hm : m ∈ range L;  n : ℕ;  hn : n ∈ range L
  --> ⊢ ∑ x ∈ words L, term δ φ m x * term δ φ n (x.rotate q) ≤ ε m * ε n * zipOverlap e L m n q
  rw [mem_range] at hm hn
  --> hm : m < L;  hn : n < L
  have H (s i k) := h.rest (π := fun k => zipAvoid L m n q (zipSplit L m n q) s ((k + i) % L)) (fun _ => rfl) k 0
    (fun a => if a = 0 then 1 else 0) fun a => by
      --> s i k a : ℕ
      --> ⊢ moment p x (fun j => zipAvoid L m n q (zipSplit L m n q) s ((j + k + i) % L)) 0 a ≤ if a = 0 then 1 else 0
      rw [moment, words_zero, filter_true_of_mem (by simp [Avoid]), sum_singleton, hx, hx]
      --> ⊢ ((if a / 3 = 0 then 1 else 0) * if a % 3 = 0 then 1 else 0) ≤ if a = 0 then 1 else 0
      split_ifs <;> first | omega | simp
  --> H : ∀ (s i k : ℕ), moment p x (fun k => zipAvoid L m n q (zipSplit L m n q) s ((k + i) % L)) (k + 0) 0 ≤ zipRest k e L m n q (zipSplit L m n q) s i (if 0 = 0 then 1 else 0) (if 1 = 0 then 1 else 0) (if 2 = 0 then 1 else 0) (if 3 = 0 then 1 else 0) (if 4 = 0 then 1 else 0) (if 5 = 0 then 1 else 0) (if 6 = 0 then 1 else 0) (if 7 = 0 then 1 else 0) (if 8 = 0 then 1 else 0)
  simp only [moment, hφ, ← sq, sq_abs] at H
  --> H : ∀ (s i k : ℕ), ∑ x ∈ words (k + 0) with Avoid p … x, φ x ^ 2 ≤ zipRest k e L m n q (zipSplit L m n q) s i (if True then 1 else 0) (if 1 = 0 then 1 else 0) (if 2 = 0 then 1 else 0) (if 3 = 0 then 1 else 0) (if 4 = 0 then 1 else 0) (if 5 = 0 then 1 else 0) (if 6 = 0 then 1 else 0) (if 7 = 0 then 1 else 0) (if 8 = 0 then 1 else 0)
  refine (overlap_le (π := zipAvoid L m n q (zipSplit L m n q)) (S := 2 ^ zipSplit L m n q) ?_ (fun s => nrm_term hm (hδ m) (H ..))
    fun s => nrm_term hn (hδ n) (H ..)).trans_eq ((sum_congr rfl fun _ _ => mul_mul_mul_comm ..).trans (mul_sum ..).symm)
  --> ⊢ ∀ (w : List P), w.length = L → term δ φ m (w.rotate 0) ≠ 0 → term δ φ n (w.rotate q) ≠ 0 → ∃ s < 2 ^ zipSplit L m n q, Avoid p (zipAvoid L m n q (zipSplit L m n q) s) w
  rintro w rfl a b
  --> w : List P;  hm : m < w.length;  hn : n < w.length;  a : term δ φ m (w.rotate 0) ≠ 0
  --> b : term δ φ n (w.rotate q) ≠ 0
  --> ⊢ ∃ s < 2 ^ zipSplit w.length m n q, Avoid p (zipAvoid w.length m n q (zipSplit w.length m n q) s) w
  replace a := term_ends h0 hm a
  --> a : w[(0 + 0) % w.length]? ≠ some p ∧ w[(m + 0) % w.length]? ≠ some p
  replace b := term_ends h0 hn b
  --> b : w[(0 + q) % w.length]? ≠ some p ∧ w[(n + q) % w.length]? ≠ some p
  simp only [add_zero, zero_add, Nat.mod_eq_of_lt hm] at a b
  --> a : w[0 % w.length]? ≠ some p ∧ w[m]? ≠ some p
  --> b : w[q % w.length]? ≠ some p ∧ w[(n + q) % w.length]? ≠ some p
  apply exists_avoid
  --> ⊢ ∀ (k : ℕ), k = 0 ∨ k = m ∨ k = q % w.length ∨ k = (n + q) % w.length → w[k]? ≠ some p
  rintro k (rfl | rfl | rfl | rfl)
  --> ⊢ w[0]? ≠ some p
  exacts [a.1, a.2, b.1, b.2]

lemma dom_bond [Zip.Crude.Holds] (h : Side e d) : let M t := zipLam e • (diagonal (sig e (hxChi e)) * gam e d t)
    Dom ⟨0, h.d_pos⟩ (fun w => part M ⟨0, h.d_pos⟩ ⟨0, h.chi_pos⟩ (path M w *ᵥ Pi.single ⟨0, h.chi_pos⟩ 1)) (zipPart e) := by
  refine Maj.dom (sec1_eq h.chi_pos ▸ maj_bond h 0 (sig e _) (by simp [sq, signs e _ _])) (fun i => congrArg _ ?_) _
  --> i : ℕ  ⊢ (long)
  obtain rfl := h.d_eq
  --> h : Side e (hxDim (e / 2))  ⊢ (long)
  simp only [part, if_true, slen_sq, sec1_eq, sum_filter, sum_range, mulVec, dotProduct, cut, sec1, Matrix.smul_apply, diagonal_mul]
  simp [h.gam.get_eq, h.chi_pos, sig, sum_filter]

-- Left out here: 7 repetitive declarations (sum_kron_prod, trace_shift, ring_shift, …, good).
end Zip
namespace Zip
open Matrix Finset Hex Cyl
open scoped Kronecker
variable {P ι κ : Type*} [Fintype P] [Fintype ι] [DecidableEq ι] [Fintype κ] [DecidableEq κ] {L : ℕ}
variable [DecidableEq P] {p : P}
namespace Zipper
variable {Z : Zipper P ι} {o : ι} (h : Z.OK o)
include h

theorem OK.close {ε : ℕ → ℝ} {c ν G ρ ρ' B : ℝ}
    (hP : Z.Pieces p ε) (hD : Decay Z.D Z.last c ν) (h1 : nrm L (fun w => trace (path (fun t => Z.Θ' * Z.S t) w)) ≤ ρ)
    (h2 : nrm L (fun w => trace (path (fun t => Z.lam • (Z.σ' * Z.Γ t)) w)) ≤ ρ')
    (hφ : ∀ m ≤ L, nrm m (path Z.M · o o) ≤ G)
    (good : nrm L (fun w => ∑ q ∈ range L, ∑ n ∈ range L,
      Z.good p ((w.rotate q).take (n + 1)) * path Z.M ((w.rotate q).drop (n + 1)) o o) ≤ B) :
    let E := ∑ n ∈ range L, ε (n + 1) * G
    len (rowT L Z.Site Z.Tri *ᵥ ring L Z.Γ Z.σ - Z.lam ^ L • ring L Z.Γ Z.σ)
      ≤ B + L * ∑ n ∈ range L, √2 * ((if n = 0 then 1 else c * ν ^ (n - 1)) * ε 0) * G
        + ∑ q ∈ range L, E * ((1 + E) ^ q - 1) + (ρ + ρ') := by
  intro E
  --> E : ℝ
  --> ⊢ len (rowT L Z.Site Z.Tri *ᵥ ring L Z.Γ Z.σ - Z.lam ^ L • ring L Z.Γ Z.σ) ≤ B + ↑L * ∑ n ∈ range L, √2 * ((if n = 0 then 1 else c * ν ^ (n - 1)) * ε 0) * G + ∑ q ∈ range L, E * ((1 + E) ^ q - 1) + (ρ + ρ')
  have conv {f : List P → ℝ} {a : ℕ → ℝ} (hf : ∀ n, nrm (n + 1) f ≤ a n) (m) (hm : m ≤ L) :=
    nrm_sum (n := m) (s := range m) fun n hn => nrm_mul (hf n) (hφ (m - (n + 1)) (by omega)) (by rw [mem_range] at hn; /-> f : List P → ℝ;  a : ℕ → ℝ;  hf : ∀ (n : ℕ), nrm (n + 1) f ≤ a n;  m : ℕ;  hm : m ≤ L;  n : ℕ;  hn : n < m  ⊢ m = n + 1 + (m - (n + 1)) -/ omega)
  --> conv : ∀ {f : List P → ℝ} {a : ℕ → ℝ}, (∀ (n : ℕ), nrm (n + 1) f ≤ a n) → ∀ m ≤ L, (nrm m fun w => ∑ i ∈ range m, f (List.take (i + 1) w) * path Z.M (List.drop (i + 1) w) o o) ≤ ∑ i ∈ range m, a i * G
  have hE (m) (hm : m ≤ L) : nrm m (amp Z.last Z.N Z.y) ≤ E := by
    refine ((nrm_congr fun w hw => by rw [h.renew, hw]).trans_le (conv (h.nrm_δ hP) m hm)).trans ?_
    --> ⊢ ∑ i ∈ range m, ε (i + 1) * G ≤ E
    exact sum_le_sum_of_subset_of_nonneg (range_mono hm) fun n _ _ =>
      mul_nonneg (nrm_nonneg.trans (h.nrm_δ hP n)) (nrm_nonneg.trans (hφ m hm))
  have bad := nrm_sum (s := range L) fun q _ => (nrm_rotate _ q).trans_le (conv (h.nrm_bad hP hD) L le_rfl)
  --> bad : (nrm L fun w => ∑ i ∈ range L, ∑ i_1 ∈ range L, (if (List.take (i_1 + 1) (w.rotate i)).head? = some p ∨ (List.take (i_1 + 1) (w.rotate i)).getLast? = some p then Z.δ (List.take (i_1 + 1) (w.rotate i)) else 0) * path Z.M (List.drop (i_1 + 1) (w.rotate i)) o o) ≤ ∑ i ∈ range L, ∑ i ∈ range L, √2 * ((if i = 0 then 1 else c * ν ^ (i - 1)) * ε 0) * G
  rw [sum_const, card_range, nsmul_eq_mul] at bad
  --> bad : (nrm L fun w => ∑ i ∈ range L, ∑ i_1 ∈ range L, (if (List.take (i_1 + 1) (w.rotate i)).head? = some p ∨ (List.take (i_1 + 1) (w.rotate i)).getLast? = some p then Z.δ (List.take (i_1 + 1) (w.rotate i)) else 0) * path Z.M (List.drop (i_1 + 1) (w.rotate i)) o o) ≤ ↑L * ∑ i ∈ range L, √2 * ((if i = 0 then 1 else c * ν ^ (i - 1)) * ε 0) * G
  refine le_of_eq_of_le (b := nrm L fun w => trace (path (fun t => gate Z.Tri Z.Γ * Z.S t) w) - trace (path Z.M w)) ?_ ?_
  --> ⊢ … = nrm L fun w => (path (fun t => gate Z.Tri Z.Γ * Z.S t) w).trace - (path Z.M w).trace
  · simp only [nrm_eq_len, S, ← rowT_ring, trace_M]; /-> ⊢ … = len fun s => (rowT L Z.Site Z.Tri *ᵥ ring L Z.Γ Z.σ) s - Z.lam ^ L * ring L Z.Γ Z.σ s -/ rfl
  --> ⊢ (nrm L fun w => (path (fun t => gate Z.Tri Z.Γ * Z.S t) w).trace - (path Z.M w).trace) ≤ …
  refine nrm_add (nrm_add (nrm_add good bad fun _ _ => rfl) (nrm_second (fun _ => rfl) hE) fun _ _ => rfl)
    (nrm_add h1 ((nrm_mono fun _ _ => (abs_neg _).le).trans h2) fun _ _ => rfl) fun w hw => ?_
  --> w : List P;  hw : w.length = L  ⊢ (long)
  simp only [Zipper.good, trace_eq, h.renew, List.length_rotate, hw, ← sum_add_distrib, ← add_mul, ite_add_ite, add_zero, zero_add,
    ite_self]
  ring

omit [DecidableEq P] in
theorem OK.len_ring {R : ℕ → ℝ} {ρ : ℝ} (h2 : nrm L (fun w => trace (path (fun t => Z.lam • (Z.σ' * Z.Γ t)) w)) ≤ ρ)
    (hR : ∀ m, ∑ a ∈ words m, ∑ b ∈ words (L - m), (path Z.M b *ᵥ path (fun t => Z.lam • (Z.σ' * Z.Γ t)) a *ᵥ Z.v) o ^ 2
      ≤ R m) : |Z.lam ^ L| * len (ring L Z.Γ Z.σ) ≤ ∑ m ∈ range L, √(R m) + ρ := …  -- left out, as it's much like another proof

end Zipper
end Zip

end

section -- Zip.Resid




namespace Zip
open Matrix Finset Numerics1 NL Hex Cyl

variable {e d L : ℕ}

lemma le_zipTop (m : ℕ) (h : m ≤ L) : √(zipOpen e m 0 0) ≤ zipTop e L := by
  induction h <;> rw [zipTop] <;> simp [*]

lemma quad_vac {n : ℕ} (h : 0 < n) (Q) : quad 2 sec1 Q (Pi.single ⟨0, h⟩ 1) = Q 0 0 := by simp [quad, slen_single]

lemma quad_open {n : ℕ} (h : 0 < n) (z) : quad 2 sec1 (zipOpen e 0) z = z ⟨0, h⟩ ^ 2 := by
  simp [quad, zipOpen.eq_1 e 0, sum_range_succ, ← sq, slen_sq, ← sec1_eq h, sec, sum_filter]

variable [Zip.Ring.Holds] (h : Side e d)
include h

lemma chain_open (m) : (∀ j < 2, ∀ k < 2, 0 ≤ zipOpen e m j k) ∧ ∀ z, ∑ w ∈ words m with Exc ⟨0, h.d_pos⟩ 0 w,
    (path (zipper e d).M w *ᵥ z) ⟨0, h.chi_pos⟩ ^ 2 ≤ quad 2 sec1 (zipOpen e m) z := by
  simp only [← quad_open (e := e) h.chi_pos]
  --> ⊢ … ∧ ∀ (z : Fin (hxChi e) → ℝ), ∑ x ∈ words m with Exc ⟨0, ⋯⟩ 0 x, quad 2 sec1 (zipOpen e 0) (path (zipper e d).M x *ᵥ z) ≤ quad 2 sec1 (zipOpen e m) z
  exact (maj_bond h 0 (sig e _) (by simp [sq, signs e _ _])).chain sec1_lt _ (zipOpen e)
    (fun _ _ _ _ => by rw [zipOpen, if_pos rfl]; positivity) (fun _ _ _ _ _ => by rw [zipOpen]; rfl) m

theorem residual (hP : (zipper e d).Pieces ⟨0, h.d_pos⟩ (zipPiece e)) :
    len (rowT L (vtx e d) (vtx (zipOther e) d) *ᵥ ring L (gam e d) (sig e _) - zipLam e ^ L • ring L (gam e d) (sig e _))
      ≤ zipEps e L := by
  have ok := zipper_ok h
  --> ok : (zipper e d).OK ⟨0, ⋯⟩
  refine (ok.close hP (decay_right h).2 ((decay_left h).1.nrm_trace L) ((decay_right h).1.nrm_trace L)
    (fun m hm => (Real.sqrt_le_sqrt ?_).trans (le_zipTop (e := e) m hm))
    ((dom_bond h).first (φ := fun w => path (zipper e d).M w _ _) (fun _ => ?_) (fun _ => ?_) (fun _ h => if_pos h)
      fun n => (nrm_mono fun w _ => ?_).trans (ok.nrm_δ hP n))).trans_eq ?_
  --> m : ℕ;  hm : m ≤ L
  --> ⊢ ∑ w ∈ words m, (fun x => path (zipper e d).M x ⟨0, ⋯⟩ ⟨0, ⋯⟩) w ^ 2 ≤ zipOpen e m 0 0
  · simpa [quad_vac, Exc] using (chain_open h m).2 (Pi.single ⟨0, h.chi_pos⟩ 1)
  --> ⊢ part (fun t => zipLam e • (diagonal (sig e (hxChi e)) * gam e d t)) ⟨0, ⋯⟩ ⟨0, ⋯⟩ (path (fun t => zipLam e • (diagonal (sig e (hxChi e)) * gam e d t)) [] *ᵥ Pi.single ⟨0, ⋯⟩ 1) x✝ = if x✝ = 0 then 1 else 0
  · rw [path_nil, one_mulVec, part_single]
  --> x✝ : List (Fin d)
  --> ⊢ part (fun t => zipLam e • (diagonal (sig e (hxChi e)) * gam e d t)) ⟨0, ⋯⟩ ⟨0, ⋯⟩ (path (fun t => zipLam e • (diagonal (sig e (hxChi e)) * gam e d t)) x✝ *ᵥ Pi.single ⟨0, ⋯⟩ 1) 0 = |path (zipper e d).M x✝ ⟨0, ⋯⟩ ⟨0, ⋯⟩|
  · simp [part, slen_vac]; /-> ⊢ |path … x✝ ⟨0, ⋯⟩ ⟨0, ⋯⟩| = … -/ rfl
  --> n : ℕ;  w : List (Fin d);  x✝ : w.length = n + 1  ⊢ |(zipper e d).good ⟨0, ⋯⟩ w| ≤ |(zipper e d).δ w|
  · unfold Zipper.good; /-> ⊢ |if w.head? = some ⟨0, ⋯⟩ ∨ w.getLast? = some ⟨0, ⋯⟩ then 0 else (zipper e d).δ w| ≤ |(zipper e d).δ w| -/ split <;> simp
  --> ⊢ zipFirst e L + ↑L * ∑ n ∈ range L, √2 * ((if n = 0 then 1 else zipC2 e * zipNu e ^ (n - 1)) * zipPiece e 0) * zipTop e L + ∑ q ∈ range L, (∑ n ∈ range L, zipPiece e (n + 1) * zipTop e L) * ((1 + ∑ n ∈ range L, zipPiece e (n + 1) * zipTop e L) ^ q - 1) + (↑(Fintype.card (Fin d × Fin (hxChi e))) * (zipC1 e 4 * zipNu e ^ L) + ↑(Fintype.card (Fin (hxChi e))) * (zipC1 e 2 * zipNu e ^ L)) = zipEps e L
  · simp only [Ring.Holds.zipEps_eq, Fintype.card_prod, Fintype.card_fin, zipLoop, h.d_eq]

theorem len_ring (_ : 2 ≤ L) : len (ring L (gam e d) (sig e _)) ≤ zipLen e L := by
  have := pow_pos (lam_pos h) L
  --> this : 0 < zipLam e ^ L
  rw [Zip.Ring.Holds.zipLen_eq, le_div_iff₀' this, ← abs_of_pos this, zipLoop]
  --> ⊢ |zipLam e ^ L| * … ≤ ∑ m ∈ range L, √(zipCut e (L - m) m 0 0) + ↑(hxChi e) * (zipC1 e 2 * zipNu e ^ L)
  refine ((zipper_ok h).len_ring ((decay_right h).1.nrm_trace L) fun m => ?_).trans_eq (by rw [Fintype.card_fin])
  --> m : ℕ
  --> ⊢ ∑ a ∈ words m, ∑ b ∈ words (L - m), (path (zipper e d).M b *ᵥ path (fun t => (zipper e d).lam • ((zipper e d).σ' * (zipper e d).Γ t)) a *ᵥ (zipper e d).v) ⟨0, ⋯⟩ ^ 2 ≤ zipCut e (L - m) m 0 0
  have a := chain_open h (L - m)
  --> a : (∀ j < 2, ∀ k < 2, 0 ≤ zipOpen e (L - m) j k) ∧ ∀ (z : Fin (hxChi e) → ℝ), ∑ w ∈ words (L - m) with Exc ⟨0, ⋯⟩ 0 w, (path (zipper e d).M w *ᵥ z) ⟨0, ⋯⟩ ^ 2 ≤ quad 2 sec1 (zipOpen e (L - m)) z
  rw [show zipOpen e (L - m) = zipCut e (L - m) 0 by ext; rw [zipCut]; rfl] at a
  --> a : (∀ j < 2, ∀ k < 2, 0 ≤ zipCut e (L - m) 0 j k) ∧ ∀ (z : Fin (hxChi e) → ℝ), … ≤ quad 2 sec1 (zipCut e (L - m) 0) z
  grw [← quad_vac h.chi_pos (zipCut e _ m),
    ← ((maj_excited h).chain sec1_lt 0 (zipCut e _) a.1 (fun _ _ _ _ _ => by rw [zipCut]; rfl) m).2, ← (zipper_ok h).v,
    ← sum_le_sum fun _ _ => a.2 _, filter_true_of_mem (by simp [Exc]), filter_true_of_mem (by simp [Exc])]
  --> ⊢ … ≤ ∑ i ∈ words m, ∑ w ∈ words (L - m), (path (zipper e d).M w *ᵥ path (fun t => zipLam e • ((zipper e d).σ' * gam e d t)) i *ᵥ (zipper e d).v) ⟨0, ⋯⟩ ^ 2
  rfl

end Zip

end

section -- Sketch.Defs



/-! What the sketch program has to establish.  Stages count from 0, so `Z i` here is `Z_(i+1)` of docs/ZIP.md. -/

namespace Sketch
open Matrix Finset Numerics1 Chance Zip Cyl

/-- A standard Gaussian, rounded. -/
noncomputable def G (dr : Draw) (i c' c t : ℕ) : ℝ := skProbe dr i c' c t / 2 ^ 44 - 16

/-- `f` sees the draw only through the probes of the steps before `i`. -/
def Past {α : Sort*} (i : ℕ) (f : Draw → α) : Prop :=
  ∀ dr dr', (∀ j < i, skProbe dr j = skProbe dr' j) → f dr = f dr'

/-- `Z i c` is column `c` of stage `i`. -/
structure Run (e d : ℕ) (dr : Draw) (Z : ℕ → ℕ → Fin d × Fin (hxChi e) ⊕ Fin (hxChi e) → ℝ) : Prop where
  vac : ∀ p : Fin d, p.val = 0 → len ((zipper e d).D p *ᵥ (zipper e d).y) ≤ skShort e 0
  lam : ∀ p : Fin d, p.val = 0 → |((zipper e d).last *ᵥ (zipper e d).y) p| ≤ skShort e 0
  one : len ((zipper e d).last *ᵥ (zipper e d).y) ≤ skShort e 1
  two : len ((zipper e d).out *ᵥ (zipper e d).y) ≤ skShort e 2
  first : frob (of fun t : Fin d => Z 0 t - (zipper e d).D t *ᵥ (zipper e d).y) ≤ skE e 0
  step : ∀ i < skK e, frob (of fun c' : Fin (skR e (i + 1)) => Z (i + 1) c' -
    skA e i • ∑ c : Fin (skR e i), ∑ t : Fin d, G dr i c' c t • (zipper e d).D t *ᵥ Z i c) ≤ skE e (i + 1)
  out : ∀ i ≤ skK e, frob (of fun c : Fin (skR e i) => (zipper e d).out *ᵥ Z i c) ≤ skT e i
  last : frob (of fun c : Fin (skR e (skK e)) => Z (skK e) c) ≤ skEnd e

end Sketch

end

section -- Vm.Defs



/-! What a successful `vmRun` says, once the rounding of each merge has been bounded.  The definitions copy Run.nl. -/

namespace Vm
open Finset Numerics1 Chance
noncomputable section

abbrev T3 := ℕ → ℕ → ℕ → ℝ

def nrm (A B C : ℕ) (F : T3) : ℝ := √(∑ a ∈ range A, ∑ b ∈ range B, ∑ c ∈ range C, F a b c ^ 2)

def cells (T : ℕ → ℕ) (B C : ℕ) : T3 := fun a b c => vmVal (T ((a * B + b) * C + c))

def turn (F : T3) : T3 := fun a b => F b a

def merge (D H K : ℕ) (V N X : T3) : T3 := fun a b c => ∑ s ∈ range D, ∑ h ∈ range H, V s h c * ∑ k ∈ range K, N a k s * X b k h

def cp (v : ℕ) : T3 := fun s h t => vmUnitV v * ∑ r ∈ range (vmRank v), vmMat v 0 r s * vmMat v 1 r h * vmMat v 2 t r

def leg (v l n i : ℕ) (x : ℕ → ℝ) := ∑ k ∈ range n, vmMat v l i k * x k

def flag (m top : ℕ) := if m < top then 1 else 0

def Merged (e w j D H H2 M K K2 wt : ℕ) (N X Y : T3) : Prop := ∀ a < K2, ∀ b < M, ∀ c < H2,
  letI v := 4 * e + w
  |Y a b c - vmGains v j * leg v 2 (vmRank v) c fun r => ∑ k ∈ range K, leg v 0 D r (N a k) * leg v 1 H r (X b k)|
    ≤ vmUlpOut v j (flag b (vmFine e w j)) (vmUlpMid v j K wt (flag a (vmExact v)) (flag b (vmFine e w j))) c

abbrev All (n : ℕ) (P : ℕ → Prop) [DecidablePred P] := (∏ a ∈ range n, if P a then 1 else 0) = 1

abbrev All2 (m : ℕ) (n : ℕ → ℕ) (P : ℕ → ℕ → Prop) [DecidableRel P] := (∏ a ∈ range m, ∏ b ∈ range (n a), if P a b then 1 else 0) = 1

lemma of_prod {n : ℕ} {f : ℕ → ℕ} (h : ∏ a ∈ range n, f a = 1) {a} (ha : a < n) : f a = 1 := prod_eq_one_iff.1 h a (mem_range.2 ha)

lemma All.get {n P} {_ : DecidablePred P} (h : All n P) {a} (ha : a < n) : P a := NL.of_ite (of_prod h ha :)

lemma All2.get {m n P} {_ : DecidableRel P} (h : All2 m n P) {a b} (ha : a < m) (hb : b < n a) : P a b := All.get (of_prod h ha :) hb

def Fits (T : ℕ → ℕ) (n : ℕ) := n ≤ 2147483648 ∧ ∏ p ∈ range n, vmFits (T p) = 1

def pad (n : ℕ) (T : ℕ → ℕ) (p : ℕ) := if p < n then T p else 0

variable (dr : Draw) (e d : ℕ) (X : ℕ → ℕ → ℕ) (size : ℕ → ℝ) (j : ℕ)

def gamT := pad (hxChi e * hxChi e * d) fun p => vmGet e (p / d / hxChi e) (p / d % hxChi e) (p % d)

def probeT (p : ℕ) := vmProbe dr e j (p / d / vmR e j) (p / d % vmR e j) (p % d)

def probes : T3 := fun a b c => vmUnitG e j * cells (probeT dr e d j) (vmR e j) d a b c

def gauged (u : ℝ) (F : T3) : T3 := fun a b c => u * vmW e a * F a b c

def state := gauged e (vmUnit e j) (cells (X j) (vmR e j) (d + 1))

def excite (W Y : T3) : T3 := fun a b c => hxSig e a *
  if c < d then W a b c - zipX e c a * ∑ k ∈ range (hxChi e), ∑ h ∈ range d, zipX e h k * Y b k h else if a = 0 then 0 else W a b c

def nGam := √(nlFrob (hxGam e))

def unitY := vmScale (4 * e + 0) j (vmUnitG e j) (vmUnit e j)

def unitW := vmScale (4 * e + 1) j vmOne (unitY e j)

def stepErr (n : ℕ) : ℝ :=
  let nG := nrm n (vmR e j) d (probes dr e d j)
  let eY := vmErr e 0 j (d + d) (hxChi e) (vmR e j) n (vmWeight (4 * e + 0) j) (unitY e j) nG 0 (size j) 0
  let eW := vmErr e 1 j (d + 1) n (hxChi e) (hxChi e) (vmWeight (4 * e + 1) 0) (unitW e j) (nGam e) 0 (vmOp (4 * e + 0) * nG * size j) eY
  √(∑ a ∈ range (hxChi e), n * (↑(d + 1) * (14 * (unitW e j * vmW e a)) ^ 2)) + (eW + (∑ k ∈ range (hxChi e), ∑ h ∈ range d, zipX e h k ^ 2) * eY)

def glueErr (O N : T3) : ℝ :=
  let uO := vmScale (4 * e + 2) 0 vmOne (vmUnit e 1)
  nrm (vmR e 1) (hxChi e) (d + d) (fun a b c => vmUnitN e / vmW e b * N a b c -
      if c < d then gauged e (hxSig e b * vmUnit e 1) (cells (X 1) (vmR e 1) (d + 1)) b a c else gauged e uO O b a (c - d))
    + (skE e 0 + vmErr e 2 0 d (vmR e 1) (hxChi e) (hxChi e) (vmWeight (4 * e + 2) 0) uO (nGam e) 0 (size 1 + skE e 0) (skE e 0))

def outSize (O N F : T3) : ℝ :=
  let u := vmScale (4 * e + 3) j (vmUnitN e) (vmUnit e j)
  let n := size 1 + skE e 0
  nrm (vmR e 1) (vmR e j) d (fun a b c => u * F a b c) + vmErr e 3 j d (vmR e j) (hxChi e) (vmR e 1) (vmWeight (4 * e + 3) 0) u
    (n + vmOp (4 * e + 2) * nGam e * n) (glueErr e d X size O N) (size j) 0

def Init (X : ℕ → ℕ) := All2 (hxChi e) (fun _ => d + 1) fun b h =>
  vmOne * vmW e b * vmVal (X (b * (d + 1) + h)) = if h < d then hxSig e b * zipX e h b else if b = 0 then 1 else 0

def Cut (Y W F : T3) := ∀ a < hxChi e, ∀ b < vmR e (j + 1), ∀ c < d + 1,
  |F a b c - excite e d (gauged e (unitW e j) W) (turn (gauged e (unitY e j) (turn Y))) a b c| ≤ |14 * (unitW e j * vmW e a)|

structure Trace : Prop where
  gam : ∀ a < hxChi e, ∀ b < hxChi e, ∀ s < d, vmOne * vmW e a / vmW e b * cells (gamT e d) (hxChi e) d a b s = NL.entry (hxGam e) s a b
  init : Init e d (X 0)
  norm : ∀ j < skK e + 2, nrm (hxChi e) (vmR e j) (d + 1) (state e d X j) ≤ size j
  step : ∀ j < skK e + 1, ∃ Y W,
    Merged e 0 j d (d + 1) (d + d) (hxChi e) (vmR e j) (vmR e (j + 1)) (vmWeight (4 * e + 0) j)
      (cells (probeT dr e d j) (vmR e j) d) (cells (X j) (vmR e j) (d + 1)) Y ∧
    Merged e 1 j d (d + d) (d + 1) (vmR e (j + 1)) (hxChi e) (hxChi e) (vmWeight (4 * e + 1) 0) (cells (gamT e d) (hxChi e) d) Y W ∧
    Cut e d j Y W (state e d X (j + 1)) ∧ stepErr dr e d size j (vmR e (j + 1)) ≤ skE e j
  out : ∀ j < skK e + 2, ∃ O N F,
    Merged e 2 0 d (d + 1) d (vmR e 1) (hxChi e) (hxChi e) (vmWeight (4 * e + 2) 0)
      (cells (gamT e d) (hxChi e) d) (turn (cells (X 1) (vmR e 1) (d + 1))) O ∧
    Merged e 3 j (d + d) (d + 1) d (vmR e j) (hxChi e) (vmR e 1) (vmWeight (4 * e + 3) 0) N (turn (cells (X j) (vmR e j) (d + 1))) F ∧
    outSize e d X size j O N F ≤ if j = 0 then skShort e 2 else skT e (j - 1)
  vac : nrm (hxChi e) 1 (d + 1) (state e d X 1) + stepErr dr e d size 0 1 ≤ skShort e 0
  last : nrm (hxChi e) (vmR e (skK e + 1)) (d + 1) (state e d X (skK e + 1)) ≤ skEnd e

def unpack (F : T3) (c : ℕ) : Fin d × Fin (hxChi e) ⊕ Fin (hxChi e) → ℝ :=
  Sum.elim (fun w => hxSig e w.2 * F w.2 c w.1) fun b => F b c d

end

lemma idx_div {a b n : ℕ} (h : b < n) : (a * n + b) / n = a := by
  rw [add_comm, Nat.add_mul_div_right _ _ h.pos, Nat.div_eq_of_lt h, zero_add]

lemma idx_mod {a b n : ℕ} (h : b < n) : (a * n + b) % n = b := Nat.mul_add_mod_of_lt h

lemma idx_lt {a b m n : ℕ} (ha : a < m) (hb : b < n) : a * n + b < m * n := by nlinarith

lemma sum_blocks {α : Type} [AddCommMonoid α] {f g : ℕ → α} {m : ℕ} (n : ℕ) (h : ∀ k < n, g k = ∑ j ∈ range m, f (k * m + j)) :
    ∑ k ∈ range n, g k = ∑ r ∈ range (n * m), f r := by
  induction n with
  --> h : ∀ k < 0, g k = ∑ j ∈ range m, f (k * m + j)  ⊢ ∑ k ∈ range 0, g k = ∑ r ∈ range (0 * m), f r
  | zero => simp
  --> ih : (∀ k < n, g k = ∑ j ∈ range m, f (k * m + j)) → ∑ k ∈ range n, g k = ∑ r ∈ range (n * m), f r
  --> h : ∀ k < n + 1, g k = ∑ j ∈ range m, f (k * m + j)
  --> ⊢ ∑ k ∈ range (n + 1), g k = ∑ r ∈ range ((n + 1) * m), f r
  | succ n ih => rw [sum_range_succ, ih fun k hk => h k (by omega), h n n.lt_succ_self, add_one_mul, sum_range_add f (n * m)]

end Vm

end

section -- Vm.Dot


/-! The rounding error of one dot product. -/

namespace Vm
open Finset Numerics1
noncomputable section

variable {A T o ad : ℕ → ℕ} {p q a b g m n n' top step size y : ℕ}

lemma val_eq (y : ℕ) : vmVal y = y - 2 ^ 63 := rfl

lemma val_zero : vmVal 9223372036854775808 = 0 := by norm_num [val_eq]

lemma co_eq (x : ℕ) : vmCo x = (if x % 2 = 0 then (x : ℝ) else -x) / 2 ^ 64 := by
  unfold vmCo vmTiny; /-> ⊢ (if x % 2 = 0 then ↑x * (1 / 2 ^ 64) else -(↑x * (1 / 2 ^ 64))) = (if x % 2 = 0 then ↑x else -↑x) / 2 ^ 64 -/ split <;> ring

lemma co_sign (y : ℕ) : |vmCo (vmSign y) * 2 ^ 63 - vmVal y| ≤ 1 / 2 := by
  unfold vmSign
  --> ⊢ |vmCo (if y < 9223372036854775808 then 2 * (9223372036854775808 - y) + 1 else 2 * (y - 9223372036854775808)) * 2 ^ 63 - vmVal y| ≤ 1 / 2
  split_ifs with h <;> rw [co_eq, val_eq, abs_le]
  --> h : y < 9223372036854775808
  --> ⊢ -(1 / 2) ≤ (if (2 * (9223372036854775808 - y) + 1) % 2 = 0 then ↑(2 * (9223372036854775808 - y) + 1) else -↑(2 * (9223372036854775808 - y) + 1)) / 2 ^ 64 * 2 ^ 63 - (↑y - 2 ^ 63) ∧ (if (2 * (9223372036854775808 - y) + 1) % 2 = 0 then ↑(2 * (9223372036854775808 - y) + 1) else -↑(2 * (9223372036854775808 - y) + 1)) / 2 ^ 64 * 2 ^ 63 - (↑y - 2 ^ 63) ≤ 1 / 2
  · rw [if_neg (by omega)]; push_cast [h.le]; /-> ⊢ -(1 / 2) ≤ -(2 * (9223372036854775808 - ↑y) + 1) / 2 ^ 64 * 2 ^ 63 - (↑y - 2 ^ 63) ∧ -(2 * (9223372036854775808 - ↑y) + 1) / 2 ^ 64 * 2 ^ 63 - (↑y - 2 ^ 63) ≤ 1 / 2 -/ constructor <;> linarith
  --> h : ¬y < 9223372036854775808
  --> ⊢ -(1 / 2) ≤ (if 2 * (y - 9223372036854775808) % 2 = 0 then ↑(2 * (y - 9223372036854775808)) else -↑(2 * (y - 9223372036854775808))) / 2 ^ 64 * 2 ^ 63 - (↑y - 2 ^ 63) ∧ (if 2 * (y - 9223372036854775808) % 2 = 0 then ↑(2 * (y - 9223372036854775808)) else -↑(2 * (y - 9223372036854775808))) / 2 ^ 64 * 2 ^ 63 - (↑y - 2 ^ 63) ≤ 1 / 2
  · rw [if_pos (by omega)]; push_cast [not_lt.1 h]; /-> ⊢ -(1 / 2) ≤ 2 * (↑y - 9223372036854775808) / 2 ^ 64 * 2 ^ 63 - (↑y - 2 ^ 63) ∧ 2 * (↑y - 9223372036854775808) / 2 ^ 64 * 2 ^ 63 - (↑y - 2 ^ 63) ≤ 1 / 2 -/ constructor <;> linarith

lemma Fits.pos (h : Fits T n) (hp : p < n) : 0 < T p := (NL.of_ite (of_prod h.2 hp :)).1

lemma Fits.le (h : Fits T n) (hp : p < n) : T p ≤ 18446744073709551615 := (NL.of_ite (of_prod h.2 hp :)).2

lemma abs_val_le (h : y ≤ 18446744073709551615) : |vmVal y| ≤ vmAbs y * 2 ^ 32 := by
  rw [val_eq, abs_sub_le_iff, sub_le_iff_le_add, sub_le_iff_le_add, vmAbs]
  --> ⊢ ↑y ≤ ↑(max y (18446744073709551615 - y) / 4294967296 % 2147483648 + 1) * 2 ^ 32 + 2 ^ 63 ∧ 2 ^ 63 ≤ ↑(max y (18446744073709551615 - y) / 4294967296 % 2147483648 + 1) * 2 ^ 32 + ↑y
  norm_cast; /-> ⊢ y ≤ … * 2 ^ 32 + 2 ^ 63 ∧ 2 ^ 63 ≤ … * 2 ^ 32 + y -/ omega

lemma term_eq (x : ℕ) (hy : y ≤ 18446744073709551615) : ∃ r : ℝ, 0 ≤ r ∧ r ≤ 2 ^ 32 ∧ (0 : ℝ) ≤ vmTerm1 x y ∧ vmTerm1 x y + 3 ≤ (3 * 2 ^ 32 : ℝ) ∧
    vmTerm0 x y * 2 ^ 64 + vmTerm1 x y * 2 ^ 32 + r = x * (2 ^ 63 - (x % 2 : ℕ)) + vmCo x * vmVal y * 2 ^ 64 := by
  simp only [vmTerm0, vmTerm1, vmTop, vmBot]
  generalize hz : vmFlip x y = z
  --> z : ℕ;  hz : vmFlip x y = z  ⊢ (long)
  have := Nat.mul_lt_mul'' (x.mod_lt (y := 4294967296) (by norm_num)) (z.mod_lt (y := 4294967296) (by norm_num))
  --> this : x % 4294967296 * (z % 4294967296) < 4294967296 * 4294967296  ⊢ (long)
  refine ⟨(x % 4294967296 * (z % 4294967296) % 4294967296 : ℕ), by positivity, by norm_cast; omega, by positivity, by norm_cast; omega, ?_⟩
  --> ⊢ ↑(x / 4294967296 * (z % 4294967296) / 4294967296 + x % 4294967296 * (z / 4294967296) / 4294967296 + x / 4294967296 * (z / 4294967296)) * 2 ^ 64 + ↑(x / 4294967296 * (z % 4294967296) % 4294967296 + x % 4294967296 * (z / 4294967296) % 4294967296 + x % 4294967296 * (z % 4294967296) / 4294967296) * 2 ^ 32 + ↑(x % 4294967296 * (z % 4294967296) % 4294967296) = …
  trans x * z
  --> ⊢ … = ↑x * ↑z
  · norm_cast
    --> ⊢ … * 2 ^ 64 + … * 2 ^ 32 + x % 4294967296 * (z % 4294967296) % 4294967296 = x * z
    have (a b c d : ℕ) : (4294967296 * a + b) * (4294967296 * c + d) = 2 ^ 64 * (a * c) + 2 ^ 32 * (a * d + b * c) + b * d := by ring
    conv_rhs => rw [← x.div_add_mod 4294967296, ← z.div_add_mod 4294967296, this]
    --> ⊢ … = 2 ^ 64 * (x / 4294967296 * (z / 4294967296)) + 2 ^ 32 * (x / 4294967296 * (z % 4294967296) + x % 4294967296 * (z / 4294967296)) + x % 4294967296 * (z % 4294967296)
    omega
  --> ⊢ ↑x * ↑z = ↑x * (2 ^ 63 - ↑(x % 2)) + vmCo x * vmVal y * 2 ^ 64
  rcases x.mod_two_eq_zero_or_one with h | h <;>
    simp only [← hz, vmFlip, co_eq, val_eq, h, if_true, one_ne_zero, if_false, Nat.cast_sub hy] <;> ring

lemma put_le {s s0 t t0 : ℕ} (h : 0 < vmPut g s s0 t t0) :
    |vmVal (vmPut g s s0 t t0) - g * (s + t / 2 ^ 32 - (s0 + t0 / 2 ^ 32))| ≤ 1 := by
  have : (2 ^ 32 * (vmPut g s s0 t t0 + g * s0) + g * t0 : ℝ) ≤ 2 ^ 32 * (2 ^ 63 + 1 + g * s) + g * t ∧
      (2 ^ 32 * (2 ^ 63 + g * s) + g * t : ℝ) ≤ 2 ^ 32 * (vmPut g s s0 t t0 + 1 + g * s0) + g * t0 := by
    norm_cast
    --> ⊢ 2 ^ 32 * (vmPut g s s0 t t0 + g * s0) + g * t0 ≤ 2 ^ 32 * (2 ^ 63 + 1 + g * s) + g * t ∧ 2 ^ 32 * (2 ^ 63 + g * s) + g * t ≤ 2 ^ 32 * (vmPut g s s0 t t0 + 1 + g * s0) + g * t0
    have := Nat.div_add_mod 9223372036854775808 g
    --> this : g * (9223372036854775808 / g) + 9223372036854775808 % g = 9223372036854775808
    dsimp only [vmPut] at h ⊢
    --> h : 0 < if s + (9223372036854775808 / g - s0) - (s0 - 9223372036854775808 / g) = 0 then 0 else g * (s + (9223372036854775808 / g - s0) - (s0 - 9223372036854775808 / g)) + 9223372036854775808 % g + g * t / 4294967296 - g * t0 / 4294967296
    --> ⊢ (long)
    generalize 9223372036854775808 / g = c, 9223372036854775808 % g = r at *
    --> c r : ℕ
    --> h : 0 < if s + (c - s0) - (s0 - c) = 0 then 0 else g * (s + (c - s0) - (s0 - c)) + r + g * t / 4294967296 - g * t0 / 4294967296
    --> this : g * c + r = 9223372036854775808
    --> ⊢ 2 ^ 32 * ((if s + (c - s0) - (s0 - c) = 0 then 0 else g * (s + (c - s0) - (s0 - c)) + r + g * t / 4294967296 - g * t0 / 4294967296) + g * s0) + g * t0 ≤ … ∧ 2 ^ 32 * (2 ^ 63 + g * s) + g * t ≤ 2 ^ 32 * ((if s + (c - s0) - (s0 - c) = 0 then 0 else g * (s + (c - s0) - (s0 - c)) + r + g * t / 4294967296 - g * t0 / 4294967296) + 1 + g * s0) + g * t0
    generalize hu : s + _ - _ = u at *
    --> u : ℕ;  hu : s + (c - s0) - (s0 - c) = u
    --> h : 0 < if u = 0 then 0 else g * u + r + g * t / 4294967296 - g * t0 / 4294967296
    --> ⊢ 2 ^ 32 * ((if u = 0 then 0 else g * u + r + g * t / 4294967296 - g * t0 / 4294967296) + g * s0) + g * t0 ≤ … ∧ 2 ^ 32 * (2 ^ 63 + g * s) + g * t ≤ 2 ^ 32 * ((if u = 0 then 0 else g * u + r + g * t / 4294967296 - g * t0 / 4294967296) + 1 + g * s0) + g * t0
    split_ifs at h ⊢
    --> h✝ : u = 0;  h : 0 < 0
    --> ⊢ 2 ^ 32 * (0 + g * s0) + g * t0 ≤ … ∧ 2 ^ 32 * (2 ^ 63 + g * s) + g * t ≤ 2 ^ 32 * (0 + 1 + g * s0) + g * t0
    · omega
    --> h✝ : ¬u = 0;  h : 0 < g * u + r + g * t / 4294967296 - g * t0 / 4294967296
    --> ⊢ 2 ^ 32 * (… + g * s0) + g * t0 ≤ … ∧ 2 ^ 32 * (2 ^ 63 + g * s) + g * t ≤ 2 ^ 32 * (… + 1 + g * s0) + g * t0
    have : g * u + g * s0 = g * s + g * c := by rw [← mul_add, ← mul_add]; congr 1; /-> ⊢ u + s0 = s + c -/ omega
    clear hu; omega
  rw [val_eq, abs_le]
  --> ⊢ -1 ≤ ↑(vmPut g s s0 t t0) - 2 ^ 63 - … ∧ ↑(vmPut g s s0 t t0) - 2 ^ 63 - ↑g * (↑s + ↑t / 2 ^ 32 - (↑s0 + ↑t0 / 2 ^ 32)) ≤ 1
  constructor <;> linarith

def pass (t : ℕ → ℕ → ℕ) (A T : ℕ → ℕ) (a b step n : ℕ) := ∑ i ∈ range (vmBlocks n),
  letI p := max (vmBot a + 3 + vmBot i * 4) 3
  letI q := max (vmBot b + 3 + vmBot i * vmBot step) 3
  t (A p) (T q) + t (A (p - 1)) (T (q - 1)) + t (A (p - 2)) (T (q - 2)) + t (A (p - 3)) (T (q - 3))

def dot (A o T : ℕ → ℕ) (q g m top a b step n : ℕ) : ℕ :=
  vmPut g (pass vmTerm0 A T a b step n) (o (q * 2)) (if m < top then pass vmTerm1 A T a b step n else vmGuess n) (o (q * 2 + 1))

/-- Row `q` has `n` coefficients from `a` on, and `o` has what its two passes give for the zero vector. -/
structure Row (A o : ℕ → ℕ) (q a n : ℕ) : Prop where
  small : a + n ≤ 2147483648
  zero : ∀ k < n + 3, k < n ∨ A (a + k) = 0
  off : ∀ m < 2, o (q * 2 + m) = ∑ k ∈ range n, vmIdle m (A (a + k))

/-- The blocks from `b` on, `step` apart, have the addresses `ad`. -/
def Reads (ad : ℕ → ℕ) (b step n size : ℕ) := ∀ k < n, step < 4294967296 ∧ ad k = b + k / 4 * step + k % 4 ∧ ad k < size

lemma Row.pass_eq (h : Row A o q a n) (hT : Fits T size) (hb : Reads ad b step n size) {t} (ht : ∀ y, t 0 y = 0) :
    pass t A T a b step n = ∑ k ∈ range n, t (A (a + k)) (T (ad k)) := by
  refine (sum_blocks (f := fun k => t (A (a + k)) (T (b + k / 4 * step + k % 4))) _ fun i (hi : i < _ / 4) => ?_).trans
    (sum_subset_zero_on_sdiff (range_mono (by omega : n ≤ (n + 3) / 4 * 4)) (fun k hk => ?_) fun k hk => ?_).symm
  --> i : ℕ;  hi : i < (n + 3) / 4  ⊢ (long)
  · have := hb 0 (by omega)
    --> this : step < 4294967296 ∧ ad 0 = b + 0 / 4 * step + 0 % 4 ∧ ad 0 < size  ⊢ (long)
    have := And.intro h.1 hT.1
    --> this : a + n ≤ 2147483648 ∧ size ≤ 2147483648  ⊢ (long)
    have : vmBot a = a ∧ vmBot b = b ∧ vmBot i = i ∧ vmBot step = step := by unfold vmBot; /-> ⊢ a % 4294967296 = a ∧ b % 4294967296 = b ∧ i % 4294967296 = i ∧ step % 4294967296 = step -/ omega
    have e (a b : ℕ) : max (a + 3 + b) 3 = a + b + 3 := by omega
    simp [this, e, sum_range_succ, idx_div, ← add_assoc]
    --> ⊢ t (A (a + i * 4 + 3)) (T (b + i * step + 3)) + t (A (a + i * 4 + 2)) (T (b + i * step + 2)) + t (A (a + i * 4 + 1)) (T (b + i * step + 1)) + t (A (a + i * 4)) (T (b + i * step)) = t (A (a + i * 4)) (T (b + i * step)) + t (A (a + i * 4 + 1)) (T (b + i * step + 1)) + t (A (a + i * 4 + 2)) (T (b + i * step + 2)) + t (A (a + i * 4 + 3)) (T (b + i * step + 3))
    ac_rfl
  --> k : ℕ;  hk : k ∈ range ((n + 3) / 4 * 4) \ range n
  --> ⊢ t (A (a + k)) (T (b + k / 4 * step + k % 4)) = 0
  · rw [(h.2 k (by grind)).resolve_left (by grind), ht]
  --> k : ℕ;  hk : k ∈ range n  ⊢ t (A (a + k)) (T (ad k)) = t (A (a + k)) (T (b + k / 4 * step + k % 4))
  · rw [(hb k (mem_range.1 hk)).2.1]

lemma Row.off0 (h : Row A o q a n) : o (q * 2) = ∑ k ∈ range n, vmTerm0 (A (a + k)) 9223372036854775808 := by
  simpa only [vmIdle, if_true, add_zero] using h.off 0 two_pos

lemma Row.sum_le (h : Row A o q a n) (hm : o (q * 2) / 2147483648 < m) (hn : n ≤ n') :
    ∑ k ∈ range n, |vmCo (A (a + k))| ≤ (m + n') / 4294967295 := by
  have (x : ℕ) : |vmCo x| ≤ (vmTerm0 x 9223372036854775808 + 3) / (2 ^ 31 * 4294967295) := by
    obtain ⟨r, hr⟩ := term_eq x (y := 9223372036854775808) (by norm_num)
    --> r : ℝ
    --> hr : 0 ≤ r ∧ r ≤ 2 ^ 32 ∧ 0 ≤ ↑(vmTerm1 x 9223372036854775808) ∧ ↑(vmTerm1 x 9223372036854775808) + 3 ≤ 3 * 2 ^ 32 ∧ ↑(vmTerm0 x 9223372036854775808) * 2 ^ 64 + ↑(vmTerm1 x 9223372036854775808) * 2 ^ 32 + r = ↑x * (2 ^ 63 - ↑(x % 2)) + vmCo x * vmVal 9223372036854775808 * 2 ^ 64
    have := x.cast_nonneg (α := ℝ)
    --> this : 0 ≤ ↑x
    rw [val_zero] at hr
    --> hr : 0 ≤ r ∧ r ≤ 2 ^ 32 ∧ … ∧ … ∧ … = ↑x * (2 ^ 63 - ↑(x % 2)) + vmCo x * 0 * 2 ^ 64
    rcases x.mod_two_eq_zero_or_one with h | h <;> simp only [co_eq, h, abs_le, if_true, one_ne_zero, if_false, push_cast] at hr ⊢ <;>
      constructor <;> linarith
  grw [this, ← sum_div, sum_add_distrib, ← Nat.cast_sum, ← h.off0, sum_const, card_range, nsmul_eq_mul]
  --> ⊢ (↑(o (q * 2)) + ↑n * 3) / (2 ^ 31 * 4294967295) ≤ (↑m + ↑n') / 4294967295
  have : (o (q * 2) + n * 3 : ℝ) ≤ 2 ^ 31 * (m + n') := by norm_cast; /-> ⊢ o (q * 2) + n * 3 ≤ 2 ^ 31 * (m + n') -/ omega
  linarith

lemma gain_near {x y z e e' : ℝ} (h : |x - g * y| ≤ e) (h' : |y - z| ≤ e') : |x - g * z| ≤ e + g * e' := by
  grw [abs_sub_le x (g * y), h, ← mul_sub, abs_mul, Nat.abs_cast, h']

lemma Row.dot_le (h : Row A o q a n) (pos : 0 < dot A o T q g m top a b step n) (hn : n ≤ n') (hT : Fits T size)
    (hb : Reads ad b step n size) :
    |vmVal (dot A o T q g m top a b step n) - g * ∑ k ∈ range n, vmCo (A (a + k)) * vmVal (T (ad k))| ≤ vmUlp g n' (flag m top) := by
  refine gain_near (put_le pos) (le_trans (b := ∑ _ ∈ range n, if m < top then 1 / 4294967296 else 3 / 2) ?_ ?_)
  swap
  --> ⊢ (∑ x ∈ range n, if m < top then 1 / 4294967296 else 3 / 2) ≤ ↑n' * if flag m top = 1 then 1 / 4294967296 else 3 / 2
  · rw [sum_const, card_range, nsmul_eq_mul, flag]; /-> ⊢ (↑n * …) ≤ ↑n' * if (if m < top then 1 else 0) = 1 then 1 / 4294967296 else 3 / 2 -/ split <;> simpa
  --> ⊢ |↑(pass vmTerm0 A T a b step n) + ↑(if m < top then pass vmTerm1 A T a b step n else vmGuess n) / 2 ^ 32 - (↑(o (q * 2)) + ↑(o (q * 2 + 1)) / 2 ^ 32) - …| ≤ ∑ x ∈ range n, if m < top then 1 / 4294967296 else 3 / 2
  rw [h.pass_eq hT hb (by simp [vmTerm0, vmTop, vmBot]), h.pass_eq hT hb (by simp [vmTerm1, vmTop, vmBot]), h.off0, h.off 1 one_lt_two,
    show vmGuess n = ∑ _ ∈ range n, 6442450943 by rw [sum_const, card_range, smul_eq_mul, mul_comm, vmGuess]]
  --> ⊢ |↑(∑ k ∈ range n, vmTerm0 (A (a + k)) (T (ad k))) + ↑(if m < top then ∑ k ∈ range n, vmTerm1 (A (a + k)) (T (ad k)) else ∑ x ∈ range n, 6442450943) / 2 ^ 32 - (↑(∑ k ∈ range n, vmTerm0 (A (a + k)) 9223372036854775808) + ↑(∑ k ∈ range n, vmIdle 1 (A (a + k))) / 2 ^ 32) - …| ≤ …
  split <;>
  · simp only [vmIdle, one_ne_zero, if_false, Nat.cast_sum, Nat.cast_ofNat, sum_div, ← sum_add_distrib, ← sum_sub_distrib]
    refine (abs_sum_le_sum_abs _ _).trans (sum_le_sum fun k hk => abs_le.2 ?_)
    obtain ⟨r, hr⟩ := term_eq (A (a + k)) (hT.le (hb k (mem_range.1 hk)).2.2)
    obtain ⟨r', hr'⟩ := term_eq (A (a + k)) (y := 9223372036854775808) (by norm_num)
    rw [val_zero] at hr'
    constructor <;> linarith

def fixed (T : ℕ → ℕ) (q g m top b step : ℕ) : ℕ := dot vmCoef vmOff T q g m top (vmAt q) b step (vmLen q)

variable {v l i rows : ℕ} (hv : vmInside v l rows n = 1) (hi : i < rows)
include hv hi

lemma row_ok : letI q := vmRow v l + i
    Row vmCoef vmOff q (vmAt q) (vmLen q) ∧ vmLo q + vmLen q ≤ n ∧ vmLen q ≤ vmWide v l ∧ (l < 2 ∨ vmLo q % 4 = 0 ∧ n % 4 = 0) :=
  have ⟨a, b, c, d, e⟩ := NL.of_ite (NL.of_ite hv i hi)
  ⟨⟨d, e, fun m hm => by rw [vmOff, idx_div hm, idx_mod hm]⟩, a, b, c⟩

lemma leg_eq (x) : letI q := vmRow v l + i
    leg v l n i x = ∑ k ∈ range (vmLen q), vmCo (vmCoef (vmAt q + k)) * x (vmLo q + k) := by
  have := (row_ok hv hi).2.1
  --> this : vmLo (vmRow v l + i) + vmLen (vmRow v l + i) ≤ n
  refine (sum_of_injOn (vmLo (vmRow v l + i) + ·) (by simp) (fun k => by grind) (fun k _ hk => ?_) fun k hk => ?_).symm
  --> k : ℕ;  x✝ : k ∈ range n
  --> hk : k ∉ (fun x => vmLo (vmRow v l + i) + x) '' ↑(range (vmLen (vmRow v l + i)))
  --> ⊢ vmMat v l i k * x k = 0
  · exact mul_eq_zero_of_left (if_neg fun H => hk ⟨k - vmLo (vmRow v l + i), by grind⟩) _
  --> k : ℕ;  hk : k ∈ range (vmLen (vmRow v l + i))
  --> ⊢ … = vmMat v l i (vmLo (vmRow v l + i) + k) * x (vmLo (vmRow v l + i) + k)
  · simp [vmMat, mem_range.1 hk]

lemma leg_le (pos : 0 < fixed T (vmRow v l + i) g m top (p * n + vmLo (vmRow v l + i)) 4) (hT : Fits T (size * n)) (hp : p < size) :
    |vmVal (fixed T (vmRow v l + i) g m top (p * n + vmLo (vmRow v l + i)) 4) - g * leg v l n i fun k => vmVal (T (p * n + k))|
      ≤ vmUlp g (vmWide v l) (flag m top) := by
  obtain ⟨row, _, wide, -⟩ := row_ok hv hi
  --> row : Row vmCoef vmOff (vmRow v l + i) (vmAt (vmRow v l + i)) (vmLen (vmRow v l + i))
  --> left✝ : vmLo (vmRow v l + i) + vmLen (vmRow v l + i) ≤ n;  wide : vmLen (vmRow v l + i) ≤ vmWide v l
  rw [leg_eq hv hi]
  --> ⊢ |… - ↑g * ∑ k ∈ range (vmLen (vmRow v l + i)), vmCo (vmCoef (vmAt (vmRow v l + i) + k)) * vmVal (T (p * n + (vmLo (vmRow v l + i) + k)))| ≤ vmUlp g (vmWide v l) (flag m top)
  exact row.dot_le pos wide hT fun k hk => ⟨by omega, by omega, idx_lt hp (by omega)⟩

end
end Vm

end

section -- Vm.Half


/-! A merge in four layers (class Half of tools/nl/vmgen.py). -/

namespace Vm
open Finset Numerics1
noncomputable section

section
variable (v j top D H H2 M K K2 wt : ℕ) (row : ℕ → ℕ → ℕ) (N A X P Q Y : ℕ → ℕ) (p : ℕ)

def prep :=
  letI total := vmPos v K K2
  letI m := vmWho v K (p % total)
  letI k := p % total - vmPos v K m
  letI q := vmRow v 0 + p / total % vmRank v
  if p / total < vmRank v ∧ m < K2 ∧ k < vmSky v K m then vmSign (fixed N q (vmGain v 0 0) m (vmExact v) ((m * K + k) * D + vmLo q) 4) else 0

def offs :=
  letI m := p / 2 % K2
  if m < K2 then ∑ k ∈ range (vmSky v K m), vmIdle (p % 2) (A (p / 2 / K2 % vmRank v * vmPos v K K2 + vmPos v K m + k)) else 0

def lift := pad (M * vmRank v * K) fun p =>
  letI q := vmRow v 1 + p / K % vmRank v
  fixed X q (vmGain v j 1) (p / K / vmRank v) top ((p / K / vmRank v * K + p % K) * H + vmLo q) 4

def mid :=
  letI m := p / 4 % M
  letI k := p / 4 / M % K2
  letI r := p / 4 / M / K2 * 4 + p % 4
  dot A (offs v K K2 A) P (r * K2 + k) (vmGain v j 3) m top (r * vmPos v K K2 + vmPos v K k) (row m r * K) 4 (vmSky v K k)

def proj := pad (K2 * M * H2) fun p =>
  letI q := vmRow v 2 + p % H2
  fixed Q q (vmGain v j 2) (p / H2 % M) top (p / H2 * 4 + vmLo q * (K2 * M)) (4 * (K2 * M))

def PrepOK := (Fits N (K2 * K * D) ∧ All2 K2 (fun _ => K) fun a b => b < vmSky v K a ∨ All D fun c => N ((a * K + b) * D + c) = 9223372036854775808) ∧
  All2 K2 (vmSky v K · + 3) (fun a k => vmPos v K a + k < vmPos v K K2 ∧ vmWho v K (vmPos v K a + k) = a) ∧
  vmRank v * vmPos v K K2 ≤ 2147483648 ∧ All (vmRank v * vmPos v K K2) (A · ≤ 18446744073709551615) ∧
  All (vmRank v * K2) fun q => offs v K K2 A (q * 2) / 2147483648 < wt

def HalfOK := Fits Q (vmRank v * (K2 * M)) ∧ Fits Y (K2 * M * H2) ∧ All (M * vmRank v) fun q => ∑ k ∈ range K, vmAbs (P (q * K + k)) ≤ vmSlim v j

/-- Row `row b r` of `P` is `U[r]` applied to the vector `b` of `F`. -/
def Lifted (F : T3) := Fits P (M * vmRank v * K) ∧ ∀ b < M, ∀ r < vmRank v, row b r < M * vmRank v ∧
  ∀ k < K, |vmVal (P (row b r * K + k)) - vmGain v j 1 * leg v 1 H r (F b k)| ≤ vmUlp (vmGain v j 1) (vmWide v 1) (flag b top)

def half := proj v j top H2 M K2 (mid v j top M K K2 (· * vmRank v + ·) (prep v D K K2 N) (lift v j top H M K X))

end

variable {v v' j top D H H2 M K K2 wt n r a b k : ℕ} {row : ℕ → ℕ → ℕ} {N A X P Q Y : ℕ → ℕ} {F : T3}

lemma lifted (hP : P = lift v j top H M K X) (h : Fits X (M * K * H) ∧ Fits P (M * vmRank v * K)) (hv : vmInside v 1 (vmRank v) H = 1) :
    Lifted v j top H M K (· * vmRank v + ·) P (cells X K H) := by
  refine ⟨h.2, fun b hb r hr => ⟨idx_lt hb hr, fun k hk => ?_⟩⟩
  --> b : ℕ;  hb : b < M;  r : ℕ;  hr : r < vmRank v;  k : ℕ;  hk : k < K
  --> ⊢ |vmVal (P ((fun x1 x2 => x1 * vmRank v + x2) b r * K + k)) - ↑(vmGain v j 1) * leg v 1 H r (cells X K H b k)| ≤ vmUlp (vmGain v j 1) (vmWide v 1) (flag b top)
  have hp := idx_lt (idx_lt hb hr) hk
  --> hp : (b * vmRank v + r) * K + k < M * vmRank v * K
  have := h.2.pos hp
  --> this : 0 < P ((b * vmRank v + r) * K + k)
  rw [hP, lift, pad, if_pos hp, idx_div hk, idx_mod hk, idx_div hr, idx_mod hr] at this ⊢
  --> this : 0 < fixed X (vmRow v 1 + r) (vmGain v j 1) b top ((b * K + k) * H + vmLo (vmRow v 1 + r)) 4
  --> ⊢ |vmVal (fixed X (vmRow v 1 + r) (vmGain v j 1) b top ((b * K + k) * H + vmLo (vmRow v 1 + r)) 4) - …| ≤ …
  exact leg_le hv hr this h.1 (idx_lt hb hk)

lemma Lifted.of_turn (h : Lifted v j top H M K row P (cells (pad (M * K * H) fun p => X ((p / H % K * M + p / H / K) * H + p % H)) K H)) :
    Lifted v j top H M K row P (turn (cells X M H)) := by
  refine ⟨h.1, fun b hb r hr => (h.2 b hb r hr).imp id fun h k hk => le_of_eq_of_le ?_ (h k hk)⟩
  --> b : ℕ;  hb : b < M;  r : ℕ;  hr : r < vmRank v
  --> h : ∀ k < K, |vmVal (P (row b r * K + k)) - ↑(vmGain v j 1) * leg v 1 H r (cells … K H b k)| ≤ vmUlp (vmGain v j 1) (vmWide v 1) (flag b top)
  --> k : ℕ;  hk : k < K
  --> ⊢ |vmVal (P (row b r * K + k)) - ↑(vmGain v j 1) * leg v 1 H r (turn (cells X M H) b k)| = |vmVal (P (row b r * K + k)) - ↑(vmGain v j 1) * leg v 1 H r (cells (pad (M * K * H) fun p => X ((p / H % K * M + p / H / K) * H + p % H)) K H b k)|
  unfold leg
  --> ⊢ |vmVal (P (row b r * K + k)) - ↑(vmGain v j 1) * ∑ k_1 ∈ range H, vmMat v 1 r k_1 * turn (cells X M H) b k k_1| = |vmVal (P (row b r * K + k)) - ↑(vmGain v j 1) * ∑ k_1 ∈ range H, vmMat v 1 r k_1 * cells … K H b k k_1|
  congr! 5 with c hc
  --> c : ℕ;  hc : c ∈ range H  ⊢ turn (cells X M H) b k c = cells … K H b k c
  rw [mem_range] at hc
  --> hc : c < H
  rw [cells, pad, if_pos (idx_lt (idx_lt hb hk) hc), idx_div hc, idx_mod hc, idx_div hk, idx_mod hk]; /-> ⊢ turn (cells X M H) b k c = vmVal (X ((k * M + b) * H + c)) -/ rfl

lemma Lifted.turn (h : Lifted v j top H K M (· * vmRank v + ·) P F)
    (hQ : Q = pad (M * vmRank v' * K) fun p => P ((p % K * vmRank v + p / K / M) * M + p / K % M)) (ok : Fits Q (M * vmRank v' * K))
    (e : vmRank v' = vmRank v ∧ vmRow v' 1 = vmRow v 1 ∧ vmGain v' j 1 = vmGain v j 1 ∧ vmWide v' 1 = vmWide v 1) :
    Lifted v' j 0 H M K (fun b r => r * M + b) Q (turn F) := by
  refine ⟨ok, fun b hb r hr => ?_⟩
  --> b : ℕ;  hb : b < M;  r : ℕ;  hr : r < vmRank v'
  --> ⊢ (fun b r => r * M + b) b r < M * vmRank v' ∧ ∀ k < K, |vmVal (Q ((fun b r => r * M + b) b r * K + k)) - ↑(vmGain v' j 1) * leg v' 1 H r (Vm.turn F b k)| ≤ vmUlp (vmGain v' j 1) (vmWide v' 1) (flag b 0)
  have lt := (idx_lt hr hb).trans_eq (mul_comm ..)
  --> lt : r * M + b < M * vmRank v'
  refine ⟨lt, fun k hk => ?_⟩
  --> k : ℕ;  hk : k < K
  rw [hQ, pad, if_pos (idx_lt lt hk), idx_div hk, idx_mod hk, idx_div hb, idx_mod hb]
  --> ⊢ |vmVal (P ((k * vmRank v + r) * M + b)) - …| ≤ …
  simp only [leg, vmMat, e] at hr ⊢
  --> hr : r < vmRank v
  --> ⊢ |… - ↑(vmGain v j 1) * ∑ x ∈ range H, (if vmLo (vmRow v 1 + r) ≤ x ∧ x < vmLo (vmRow v 1 + r) + vmLen (vmRow v 1 + r) then vmCo (vmCoef (vmAt (vmRow v 1 + r) + (x - vmLo (vmRow v 1 + r)))) else 0) * Vm.turn F b k x| ≤ vmUlp (vmGain v j 1) (vmWide v 1) (flag b 0)
  refine ((h.2 k hk r hr).2 b hb).trans ?_
  --> ⊢ vmUlp (vmGain v j 1) (vmWide v 1) (flag k top) ≤ vmUlp (vmGain v j 1) (vmWide v 1) (flag b 0)
  unfold vmUlp
  --> ⊢ 1 + ↑(vmGain v j 1) * (↑(vmWide v 1) * if flag k top = 1 then 1 / 4294967296 else 3 / 2) ≤ 1 + ↑(vmGain v j 1) * (↑(vmWide v 1) * if flag b 0 = 1 then 1 / 4294967296 else 3 / 2)
  gcongr
  --> ⊢ (if flag k top = 1 then 1 / 4294967296 else 3 / 2) ≤ if flag b 0 = 1 then 1 / 4294967296 else 3 / 2
  split <;> norm_num [flag]

lemma sky_le : vmSky v K a ≤ K := min_le_right _ _

lemma PrepOK.spec (h : PrepOK v D K K2 wt N A) (hA : A = prep v D K K2 N) (hv : vmInside v 0 (vmRank v) D = 1) (hr : r < vmRank v) (ha : a < K2) :
    letI p := r * vmPos v K K2 + vmPos v K a
    Row A (offs v K K2 A) (r * K2 + a) p (vmSky v K a) ∧ ∀ k < vmSky v K a,
      |vmCo (A (p + k)) - vmGain v 0 0 / 2 ^ 63 * leg v 0 D r (cells N K D a k)|
        ≤ (vmUlp (vmGain v 0 0) (vmWide v 0) (flag a (vmExact v)) + 1 / 2) / 2 ^ 63 := by
  obtain ⟨⟨fits, -⟩, who, small, le, -⟩ := h
  --> fits : Fits N (K2 * K * D)
  --> who : All2 K2 (fun x => vmSky v K x + 3) fun a k => vmPos v K a + k < vmPos v K K2 ∧ vmWho v K (vmPos v K a + k) = a
  --> small : vmRank v * vmPos v K K2 ≤ 2147483648
  --> le : All (vmRank v * vmPos v K K2) fun x => A x ≤ 18446744073709551615
  have eq (k) (hk : k < vmSky v K a + 3) : A (r * vmPos v K K2 + (vmPos v K a + k)) = if k < vmSky v K a then
      vmSign (fixed N (vmRow v 0 + r) (vmGain v 0 0) a (vmExact v) ((a * K + k) * D + vmLo (vmRow v 0 + r)) 4) else 0 := by
    obtain ⟨lt, e⟩ := who.get ha hk
    --> lt : vmPos v K a + k < vmPos v K K2;  e : vmWho v K (vmPos v K a + k) = a
    simp only [hA, prep, idx_div lt, idx_mod lt, e, hr, ha, true_and, Nat.add_sub_cancel_left, Nat.mod_eq_of_lt hr]
  refine ⟨⟨?_, fun k hk => or_iff_not_imp_left.2 fun h => ?_, fun m hm => ?_⟩, fun k hk => ?_⟩
  --> ⊢ r * vmPos v K K2 + vmPos v K a + vmSky v K a ≤ 2147483648
  · have := idx_lt hr (who.get (b := vmSky v K a) ha (by omega)).1
    --> this : r * vmPos v K K2 + (vmPos v K a + vmSky v K a) < vmRank v * vmPos v K K2
    omega
  --> k : ℕ;  hk : k < vmSky v K a + 3;  h : ¬k < vmSky v K a  ⊢ A (r * vmPos v K K2 + vmPos v K a + k) = 0
  · rw [add_assoc, eq k hk, if_neg h]
  --> m : ℕ;  hm : m < 2  ⊢ offs v K K2 A ((r * K2 + a) * 2 + m) = ∑ k ∈ range (vmSky v K a), vmIdle m …
  · rw [offs, idx_div hm, idx_mod hm, idx_div ha, idx_mod ha, if_pos ha, Nat.mod_eq_of_lt hr]
  --> k : ℕ;  hk : k < vmSky v K a
  have := le.get (idx_lt hr (who.get ha (Nat.lt_add_right 3 hk)).1)
  --> this : A (r * vmPos v K K2 + (vmPos v K a + k)) ≤ 18446744073709551615
  rw [add_assoc]
  --> ⊢ |vmCo (A (r * vmPos v K K2 + (vmPos v K a + k))) - …| ≤ …
  rw [eq k (by omega), if_pos hk] at this ⊢
  --> this : vmSign (fixed N (vmRow v 0 + r) (vmGain v 0 0) a (vmExact v) ((a * K + k) * D + vmLo (vmRow v 0 + r)) 4) ≤ 18446744073709551615
  --> ⊢ |vmCo (vmSign (fixed N (vmRow v 0 + r) (vmGain v 0 0) a (vmExact v) ((a * K + k) * D + vmLo (vmRow v 0 + r)) 4)) - …| ≤ …
  have pos {y} (h : vmSign y ≤ 18446744073709551615) : 0 < y := Nat.pos_of_ne_zero fun e => by simp [e, vmSign] at h
  have := abs_le.1 ((abs_sub_le ..).trans (add_le_add (co_sign _) (leg_le hv hr (pos this) fits (idx_lt ha (hk.trans_le sky_le)))))
  unfold cells
  --> ⊢ |… - ↑(vmGain v 0 0) / 2 ^ 63 * leg v 0 D r fun c => vmVal (N ((a * K + k) * D + c))| ≤ …
  rw [abs_le]
  constructor <;> linarith

lemma sum_mul_near {x x' y y' : ℕ → ℝ} {ex ey lx ly : ℝ} (x0 : 0 ≤ ex) (y0 : 0 ≤ ey) (hx : ∀ k < n, |x k - x' k| ≤ ex)
    (hy : ∀ k < K, |y k - y' k| ≤ ey) (hn : n ≤ K) (sx : ∑ k ∈ range n, |x k| ≤ lx) (sy : ∑ k ∈ range n, |y k| ≤ ly) :
    |∑ k ∈ range n, x k * y k - ∑ k ∈ range n, x' k * y' k| ≤ lx * ey + ex * (ly + K * ey) := by
  grw [← sx, ← sy, ← hn, ← sum_sub_distrib, abs_sum_le_sum_abs]
  --> ⊢ ∑ i ∈ range n, |x i * y i - x' i * y' i| ≤ (∑ k ∈ range n, |x k|) * ey + ex * (∑ k ∈ range n, |y k| + ↑n * ey)
  refine (sum_le_sum fun k hk => ?_).trans_eq (b := ∑ k ∈ range n, (|x k| * ey + ex * (|y k| + ey))) ?_
  --> k : ℕ;  hk : k ∈ range n  ⊢ |x k * y k - x' k * y' k| ≤ |x k| * ey + ex * (|y k| + ey)
  · rw [show x k * y k - x' k * y' k = x k * (y k - y' k) + (x k - x' k) * (y k - (y k - y' k)) by ring]
    --> ⊢ |x k * (y k - y' k) + (x k - x' k) * (y k - (y k - y' k))| ≤ |x k| * ey + ex * (|y k| + ey)
    rw [mem_range] at hk
    --> hk : k < n
    grw [abs_add_le, abs_mul, abs_mul, hx k hk, abs_sub _ (_ - _), hy k (by omega)]
  --> ⊢ ∑ k ∈ range n, (|x k| * ey + ex * (|y k| + ey)) = …
  · simp [sum_add_distrib, ← mul_sum, sum_mul]

def tile (S x r : ℕ) := (r / 4 * S + x) * 4 + r % 4

lemma tile_lt (hn : n % 4 = 0) (hr : r < n) (hk : k < K) : tile K k r < n * K :=
  (idx_lt (idx_lt (m := n / 4) (by omega) hk) (by omega)).trans_le (by grw [mul_right_comm, Nat.div_mul_le_self])

lemma Lifted.mid_le (L : Lifted v j top H M K row P F) (hA : A = prep v D K K2 N) (hQ : Q = mid v j top M K K2 row A P)
    (ok : PrepOK v D K K2 wt N A) (h : HalfOK v j H2 M K K2 P Q Y) (hv : vmInside v 0 (vmRank v) D = 1)
    (h4 : vmRank v % 4 = 0) (hr : r < vmRank v) (ha : a < K2) (hb : b < M) :
    |vmVal (Q (tile (K2 * M) (a * M + b) r)) - vmGain v j 3 * ∑ k ∈ range K,
      vmGain v 0 0 / 2 ^ 63 * leg v 0 D r (cells N K D a k) * (vmGain v j 1 * leg v 1 H r (F b k))|
      ≤ vmUlpMid v j K wt (flag a (vmExact v)) (flag b top) := by
  obtain ⟨R, hx⟩ := ok.spec hA hv hr ha
  --> R : Row A (offs v K K2 A) (r * K2 + a) (r * vmPos v K K2 + vmPos v K a) (vmSky v K a)
  --> hx : ∀ k < vmSky v K a, |vmCo (A (r * vmPos v K K2 + vmPos v K a + k)) - ↑(vmGain v 0 0) / 2 ^ 63 * leg v 0 D r (cells N K D a k)| ≤ (vmUlp (vmGain v 0 0) (vmWide v 0) (flag a (vmExact v)) + 1 / 2) / 2 ^ 63
  obtain ⟨lt, hy⟩ := L.2 b hb r hr
  --> lt : row b r < M * vmRank v
  --> hy : ∀ k < K, |vmVal (P (row b r * K + k)) - ↑(vmGain v j 1) * leg v 1 H r (F b k)| ≤ vmUlp (vmGain v j 1) (vmWide v 1) (flag b top)
  have := h.1.pos (tile_lt h4 hr (idx_lt ha hb))
  --> this : 0 < Q (tile (K2 * M) (a * M + b) r)
  have sky : vmSky v K a ≤ K := sky_le
  have r4 := r.mod_lt four_pos
  --> r4 : r % 4 < 4
  rw [hQ, mid, tile, idx_div r4, idx_mod r4, ← add_assoc, ← mul_assoc, ← add_mul, idx_div hb, idx_mod hb, idx_div ha, idx_mod ha,
    Nat.div_add_mod'] at this ⊢
  --> this : 0 < dot A (offs v K K2 A) P (r * K2 + a) (vmGain v j 3) b top (r * vmPos v K K2 + vmPos v K a) (row b r * K) 4 (vmSky v K a)
  --> ⊢ |vmVal (dot A (offs v K K2 A) P (r * K2 + a) (vmGain v j 3) b top (r * vmPos v K K2 + vmPos v K a) (row b r * K) 4 (vmSky v K a)) - …| ≤ …
  refine gain_near (R.dot_le (ad := (row b r * K + ·)) this sky L.1 fun k hk => ⟨by omega, by beta_reduce; omega, idx_lt lt (by omega)⟩) ?_
  --> ⊢ |∑ k ∈ range (vmSky v K a), vmCo (A (r * vmPos v K K2 + vmPos v K a + k)) * vmVal (P (row b r * K + k)) - …| ≤ (↑wt + ↑K) / 4294967295 * vmUlp (vmGain v j 1) (vmWide v 1) (flag b top) + (vmUlp (vmGain v 0 0) (vmWide v 0) (flag a (vmExact v)) + 1 / 2) / 2 ^ 63 * (↑(vmSlim v j) * 2 ^ 32 + ↑K * vmUlp (vmGain v j 1) (vmWide v 1) (flag b top))
  rw [← sum_subset (range_mono sky) fun k hk hs => ?_]
  --> ⊢ |… - ∑ x ∈ range (vmSky v K a), ↑(vmGain v 0 0) / 2 ^ 63 * leg v 0 D r (cells N K D a x) * (↑(vmGain v j 1) * leg v 1 H r (F b x))| ≤ …
  · refine sum_mul_near (by unfold vmUlp; positivity) (by unfold vmUlp; positivity) hx hy sky (R.sum_le (ok.2.2.2.2.get (idx_lt hr ha)) sky) ?_
    --> ⊢ ∑ k ∈ range (vmSky v K a), |vmVal (P (row b r * K + k))| ≤ ↑(vmSlim v j) * 2 ^ 32
    grw [← h.2.2.get lt, ← sum_le_sum_of_subset (range_mono sky), Nat.cast_sum, sum_mul]
    --> ⊢ … ≤ ∑ i ∈ range (vmSky v K a), ↑(vmAbs (P (row b r * K + i))) * 2 ^ 32
    exact sum_le_sum fun k hk => abs_val_le (L.1.le (idx_lt lt ((mem_range.1 hk).trans_le sky)))
  --> k : ℕ;  hk : k ∈ range K;  hs : k ∉ range (vmSky v K a)
  --> ⊢ ↑(vmGain v 0 0) / 2 ^ 63 * leg v 0 D r (cells N K D a k) * (↑(vmGain v j 1) * leg v 1 H r (F b k)) = 0
  rw [leg, sum_eq_zero fun s hD => ?_, mul_zero, zero_mul]
  --> s : ℕ;  hD : s ∈ range D  ⊢ vmMat v 0 r s * cells N K D a k s = 0
  rw [mem_range] at hk hs hD
  --> hk : k < K;  hs : ¬k < vmSky v K a;  hD : s < D
  rw [cells, ((ok.1.2.get ha hk).resolve_left hs).get hD, val_zero, mul_zero]

theorem Lifted.merged {e d w : ℕ} (L : Lifted (4 * e + w) j (vmFine e w j) H M K row P F) (hA : A = prep (4 * e + w) D K K2 N)
    (hQ : Q = mid (4 * e + w) j (vmFine e w j) M K K2 row A P) (hY : Y = proj (4 * e + w) j (vmFine e w j) H2 M K2 Q)
    (ok : PrepOK (4 * e + w) D K K2 wt N A) (h : HalfOK (4 * e + w) j H2 M K K2 P Q Y) (hv : vmVertex e d w D H H2 = 1) :
    Merged e w j D H H2 M K K2 wt (cells N K D) F (cells Y M H2) := by
  obtain ⟨v0, -, v2, -⟩ := NL.of_ite hv
  --> v0 : vmInside (4 * e + w) 0 (vmRank (4 * e + w)) D = 1
  --> v2 : vmInside (4 * e + w) 2 H2 (vmRank (4 * e + w)) = 1
  intro a ha b hb c hc
  --> a : ℕ;  ha : a < K2;  b : ℕ;  hb : b < M;  c : ℕ;  hc : c < H2
  --> ⊢ |cells Y M H2 a b c - vmGains (4 * e + w) j * leg (4 * e + w) 2 (vmRank (4 * e + w)) c fun r => ∑ k ∈ range K, leg (4 * e + w) 0 D r (cells N K D a k) * leg (4 * e + w) 1 H r (F b k)| ≤ vmUlpOut (4 * e + w) j (flag b (vmFine e w j)) (vmUlpMid (4 * e + w) j K wt (flag a (vmExact (4 * e + w))) (flag b (vmFine e w j))) c
  generalize 4 * e + w = v at *
  --> v : ℕ;  L : Lifted v j (vmFine e w j) H M K row P F;  hA : A = prep v D K K2 N
  --> hQ : Q = mid v j (vmFine e w j) M K K2 row A P;  hY : Y = proj v j (vmFine e w j) H2 M K2 Q
  --> ok : PrepOK v D K K2 wt N A;  h : HalfOK v j H2 M K K2 P Q Y;  v0 : vmInside v 0 (vmRank v) D = 1
  --> v2 : vmInside v 2 H2 (vmRank v) = 1
  --> ⊢ |cells Y M H2 a b c - vmGains v j * leg v 2 (vmRank v) c fun r => ∑ k ∈ range K, leg v 0 D r (cells N K D a k) * leg v 1 H r (F b k)| ≤ vmUlpOut v j (flag b (vmFine e w j)) (vmUlpMid v j K wt (flag a (vmExact v)) (flag b (vmFine e w j))) c
  obtain ⟨R, le, wide, h4⟩ := row_ok v2 hc
  --> R : Row vmCoef vmOff (vmRow v 2 + c) (vmAt (vmRow v 2 + c)) (vmLen (vmRow v 2 + c))
  --> le : vmLo (vmRow v 2 + c) + vmLen (vmRow v 2 + c) ≤ vmRank v
  --> wide : vmLen (vmRow v 2 + c) ≤ vmWide v 2
  --> h4 : 2 < 2 ∨ vmLo (vmRow v 2 + c) % 4 = 0 ∧ vmRank v % 4 = 0
  have ⟨lo, h4⟩ := h4.resolve_left (lt_irrefl _)
  --> lo : vmLo (vmRow v 2 + c) % 4 = 0;  h4 : vmRank v % 4 = 0
  have hx := idx_lt ha hb
  --> hx : a * M + b < K2 * M
  have := h.2.1.pos (idx_lt hx hc)
  --> this : 0 < Y ((a * M + b) * H2 + c)
  rw [cells]
  --> ⊢ |vmVal (Y ((a * M + b) * H2 + c)) - …| ≤ …
  rw [hY, proj, pad, if_pos (idx_lt hx hc), idx_div hc, idx_mod hc, idx_mod hb] at this ⊢
  --> this : 0 < fixed Q (vmRow v 2 + c) (vmGain v j 2) b (vmFine e w j) ((a * M + b) * 4 + vmLo (vmRow v 2 + c) * (K2 * M)) (4 * (K2 * M))
  --> ⊢ |vmVal (fixed Q (vmRow v 2 + c) (vmGain v j 2) b (vmFine e w j) ((a * M + b) * 4 + vmLo (vmRow v 2 + c) * (K2 * M)) (4 * (K2 * M))) - …| ≤ …
  rw [vmGains, mul_comm _ (vmGain v j 2 : ℝ), mul_assoc (_ * _), mul_assoc, ← mul_assoc (_ * _), leg_eq v2 hc]
  --> ⊢ |… - ↑(vmGain v j 2) * (↑(vmGain v 0 0) / 2 ^ 63 * ↑(vmGain v j 1) * ↑(vmGain v j 3) * ∑ k ∈ range (vmLen (vmRow v 2 + c)), vmCo (vmCoef (vmAt (vmRow v 2 + c) + k)) * ∑ k_1 ∈ range K, leg v 0 D (vmLo (vmRow v 2 + c) + k) (cells N K D a k_1) * leg v 1 H (vmLo (vmRow v 2 + c) + k) (F b k_1))| ≤ …
  refine gain_near (R.dot_le (ad := fun k => tile (K2 * M) (a * M + b) (vmLo (vmRow v 2 + c) + k)) this wide h.1
    fun k hk => ⟨?_, ?_, tile_lt h4 (by omega) hx⟩) ?_
  --> k : ℕ;  hk : k < vmLen (vmRow v 2 + c)  ⊢ 4 * (K2 * M) < 4294967296
  · grw [show 4 ≤ vmRank v by omega, h.1.1]; /-> ⊢ 2147483648 < 4294967296 -/ norm_num
  --> k : ℕ;  hk : k < vmLen (vmRow v 2 + c)
  --> ⊢ (fun k => tile (K2 * M) (a * M + b) (vmLo (vmRow v 2 + c) + k)) k = (a * M + b) * 4 + vmLo (vmRow v 2 + c) * (K2 * M) + k / 4 * (4 * (K2 * M)) + k % 4
  · generalize vmLo _ = l at lo
    --> l : ℕ;  lo : l % 4 = 0
    --> ⊢ (fun k => tile (K2 * M) (a * M + b) (l + k)) k = (a * M + b) * 4 + l * (K2 * M) + k / 4 * (4 * (K2 * M)) + k % 4
    obtain ⟨l, rfl⟩ := Nat.dvd_of_mod_eq_zero lo
    --> lo : 4 * l % 4 = 0
    --> ⊢ (fun k => tile (K2 * M) (a * M + b) (4 * l + k)) k = (a * M + b) * 4 + 4 * l * (K2 * M) + k / 4 * (4 * (K2 * M)) + k % 4
    simp only [tile, Nat.mul_add_mod, Nat.mul_add_div four_pos]
    --> ⊢ ((l + k / 4) * (K2 * M) + (a * M + b)) * 4 + k % 4 = …
    ring
  --> ⊢ |∑ k ∈ range (vmLen (vmRow v 2 + c)), … * vmVal (Q (tile (K2 * M) (a * M + b) (vmLo (vmRow v 2 + c) + k))) - ↑(vmGain v 0 0) / 2 ^ 63 * ↑(vmGain v j 1) * ↑(vmGain v j 3) * ∑ k ∈ range (vmLen (vmRow v 2 + c)), vmCo (vmCoef (vmAt (vmRow v 2 + c) + k)) * …| ≤ (↑(vmOff ((vmRow v 2 + c) * 2) / 2147483648 + 1) + ↑(vmLen (vmRow v 2 + c))) / 4294967295 * vmUlpMid v j K wt (flag a (vmExact v)) (flag b (vmFine e w j))
  refine le_trans ?_ (mul_le_mul_of_nonneg_right (R.sum_le (lt_add_one _) le_rfl) (by simp only [vmUlpMid, vmUlp]; positivity))
  --> ⊢ … ≤ (∑ k ∈ range (vmLen (vmRow v 2 + c)), |vmCo (vmCoef (vmAt (vmRow v 2 + c) + k))|) * …
  grw [mul_sum, ← sum_sub_distrib, abs_sum_le_sum_abs, sum_mul]
  --> ⊢ ∑ i ∈ range (vmLen (vmRow v 2 + c)), |vmCo (vmCoef (vmAt (vmRow v 2 + c) + i)) * vmVal (Q (tile (K2 * M) (a * M + b) (vmLo (vmRow v 2 + c) + i))) - … * (vmCo (vmCoef (vmAt (vmRow v 2 + c) + i)) * ∑ k ∈ range K, leg v 0 D (vmLo (vmRow v 2 + c) + i) (cells N K D a k) * leg v 1 H (vmLo (vmRow v 2 + c) + i) (F b k))| ≤ ∑ i ∈ range (vmLen (vmRow v 2 + c)), |vmCo (vmCoef (vmAt (vmRow v 2 + c) + i))| * …
  gcongr with k hk
  --> k : ℕ;  hk : k ∈ range (vmLen (vmRow v 2 + c))
  --> ⊢ |vmCo (vmCoef (vmAt (vmRow v 2 + c) + k)) * vmVal (Q (tile (K2 * M) (a * M + b) (vmLo (vmRow v 2 + c) + k))) - … * (vmCo (vmCoef (vmAt (vmRow v 2 + c) + k)) * ∑ k_1 ∈ range K, leg v 0 D (vmLo (vmRow v 2 + c) + k) (cells N K D a k_1) * leg v 1 H (vmLo (vmRow v 2 + c) + k) (F b k_1))| ≤ |vmCo (vmCoef (vmAt (vmRow v 2 + c) + k))| * …
  grw [mul_left_comm, ← mul_sub, abs_mul, ← L.mid_le (r := vmLo (vmRow v 2 + c) + k) hA hQ ok h v0 h4 (by rw [mem_range] at hk; omega) ha hb]
  simp only [mul_sum]
  refine le_of_eq ?_
  congr! 4
  --> a✝ : x✝ ∈ range K
  --> ⊢ … * (leg v 0 D (vmLo (vmRow v 2 + c) + k) (cells N K D a x✝) * leg v 1 H (vmLo (vmRow v 2 + c) + k) (F b x✝)) = ↑(vmGain v j 3) * (↑(vmGain v 0 0) / 2 ^ 63 * leg v 0 D (vmLo (vmRow v 2 + c) + k) (cells N K D a x✝) * (↑(vmGain v j 1) * leg v 1 H (vmLo (vmRow v 2 + c) + k) (F b x✝)))
  ring

end
end Vm

end

section -- Vm.Dev


/-! The error of the factorisation. -/

namespace Vm
open Finset Numerics1

lemma limb_eq {x y : ℕ} (hx : x ≤ 5764607523034234880) (hy : y ≤ 5764607523034234880) : vmLimb x y 1 < 34359738368 ∧
    |vmCo x * vmCo y * 2 ^ 128 + 2 ^ 125 - (vmLimb x y 0 * 2 ^ 71 + vmLimb x y 1 * 2 ^ 36)| ≤ 2 ^ 36 := by
  have : vmLimb x y 1 < 34359738368 ∧ ∃ r ≤ 2 ^ 36, let b := vmLimb x y 0 * 2 ^ 71 + vmLimb x y 1 * 2 ^ 36
      if x % 2 = y % 2 then b + r = 2 ^ 125 + x * y else b + x * y + 2 ^ 36 = 2 ^ 125 + r := by
    unfold vmLimb
    extract_lets a b c
    --> a b c : ℕ
    --> ⊢ (if x % 2 = y % 2 then if 1 = 0 then 18014398509481984 + b / 512 else c else if 1 = 0 then 18014398509481983 - b / 512 else 34359738367 - c) < 34359738368 ∧ ∃ r ≤ 2 ^ 36, if x % 2 = y % 2 then b✝ + r = 2 ^ 125 + x * y else b✝ + x * y + 2 ^ 36 = 2 ^ 125 + r
    have : x * y = 2 ^ 62 * b + 2 ^ 31 * (a % 2147483648) + x % 2147483648 * (y % 2147483648) % 2147483648 := by
      have (a b c d : ℕ) : (2147483648 * a + b) * (2147483648 * c + d) = 2 ^ 62 * (a * c) + 2 ^ 31 * (a * d + b * c) + b * d := by ring
      conv_lhs => rw [← x.div_add_mod 2147483648, ← y.div_add_mod 2147483648, this]
      --> ⊢ 2 ^ 62 * (x / 2147483648 * (y / 2147483648)) + 2 ^ 31 * (x / 2147483648 * (y % 2147483648) + x % 2147483648 * (y / 2147483648)) + x % 2147483648 * (y % 2147483648) = …
      omega
    have le := Nat.mul_le_mul hx hy
    --> le : x * y ≤ 5764607523034234880 * 5764607523034234880
    clear_value a b
    clear hx hy
    simp +zetaDelta only [if_true, one_ne_zero, if_false]
    refine ⟨?_, x * y % 2 ^ 36, by omega, ?_⟩ <;> split <;> omega
  obtain ⟨lt, r, hr, h⟩ := this
  --> lt : vmLimb x y 1 < 34359738368;  r : ℕ;  hr : r ≤ 2 ^ 36
  --> h : let b := vmLimb x y 0 * 2 ^ 71 + vmLimb x y 1 * 2 ^ 36; if x % 2 = y % 2 then b + r = 2 ^ 125 + x * y else b + x * y + 2 ^ 36 = 2 ^ 125 + r
  have := r.cast_nonneg (α := ℝ)
  --> this : 0 ≤ ↑r
  refine ⟨lt, abs_le.2 ?_⟩
  --> ⊢ -2 ^ 36 ≤ … ∧ vmCo x * vmCo y * 2 ^ 128 + 2 ^ 125 - (↑(vmLimb x y 0) * 2 ^ 71 + ↑(vmLimb x y 1) * 2 ^ 36) ≤ 2 ^ 36
  rcases x.mod_two_eq_zero_or_one with a | a <;> rcases y.mod_two_eq_zero_or_one with b | b <;>
  · simp only [vmCo, vmTiny, a, b, if_true, one_ne_zero, zero_ne_one, if_false] at h ⊢
    rify at h hr
    constructor <;> linarith

def tripleHi (b c : ℕ) := b / 268435456 * (c / 137438953472)

def tripleLo (b b' c : ℕ) := b / 268435456 * (c % 137438953472) / 512 + b % 268435456 * (c / 137438953472)
  + (b % 268435456 * (c % 137438953472 / 4) + b' % 34359738368 * (c / 137438953472)) / 34359738368

lemma triple_eq (b c : ℕ) {b' : ℕ} (h : b' < 34359738368) :
    ∃ r ≤ 25 * 2 ^ 69, (b * 2 ^ 35 + b') * c = (tripleHi b c * 2 ^ 28 + tripleLo b b' c) * 2 ^ 72 + r := by
  have (p q r s t : ℕ) : ((268435456 * p + q) * 2 ^ 35 + b') * (137438953472 * r + s) + 2 ^ 35 * (q * (4 * t)) =
    2 ^ 100 * (p * r) + 2 ^ 63 * (p * s) + 2 ^ 72 * (q * r) + 2 ^ 37 * (q * t + b' * r) + 2 ^ 35 * (q * s) + b' * s := by ring
  specialize this (b / 268435456) (b % 268435456) (c / 137438953472) (c % 137438953472) (c % 137438953472 / 4)
  rw [Nat.div_add_mod, Nat.div_add_mod] at this
  --> this : (b * 2 ^ 35 + b') * c + 2 ^ 35 * (b % 268435456 * (4 * (c % 137438953472 / 4))) = 2 ^ 100 * (b / 268435456 * (c / 137438953472)) + 2 ^ 63 * (b / 268435456 * (c % 137438953472)) + 2 ^ 72 * (b % 268435456 * (c / 137438953472)) + 2 ^ 37 * (b % 268435456 * (c % 137438953472 / 4) + b' * (c / 137438953472)) + 2 ^ 35 * (b % 268435456 * (c % 137438953472)) + b' * (c % 137438953472)
  have e := congrArg (b % 268435456 * ·) ((c % 137438953472).div_add_mod 4)
  --> e : b % 268435456 * (4 * (c % 137438953472 / 4) + c % 137438953472 % 4) = b % 268435456 * (c % 137438953472)
  simp only [mul_add] at e
  --> e : b % 268435456 * (4 * (c % 137438953472 / 4)) + b % 268435456 * (c % 137438953472 % 4) = b % 268435456 * (c % 137438953472)
  have := Nat.mul_lt_mul'' h (c.mod_lt (y := 137438953472) (by norm_num))
  --> this : b' * (c % 137438953472) < 34359738368 * 137438953472
  have := Nat.mul_lt_mul'' (b.mod_lt (y := 268435456) (by norm_num)) ((c % 137438953472).mod_lt four_pos)
  --> this : b % 268435456 * (c % 137438953472 % 4) < 268435456 * 4
  rw [tripleHi, tripleLo, Nat.mod_eq_of_lt h]
  --> ⊢ ∃ r ≤ 25 * 2 ^ 69, (b * 2 ^ 35 + b') * c = (b / 268435456 * (c / 137438953472) * 2 ^ 28 + (b / 268435456 * (c % 137438953472) / 512 + b % 268435456 * (c / 137438953472) + (b % 268435456 * (c % 137438953472 / 4) + b' * (c / 137438953472)) / 34359738368)) * 2 ^ 72 + r
  exact ⟨_, by omega, (Nat.add_sub_cancel' (by omega)).symm⟩

lemma triple_le {x y z : ℕ} (hx : x ≤ 5764607523034234880) (hy : y ≤ 5764607523034234880) (hz : z ≤ 9223372036854775808) :
    |vmCo x * vmCo y * vmCo z - ((tripleHi (vmLimb x y 0) (vmLift z) * 268435456 + tripleLo (vmLimb x y 0) (vmLimb x y 1) (vmLift z)
      - (vmLimb x y 0 * 67108864 + vmLimb x y 1 / 512)) / 19342813113834066795298816 - vmCo z / 8)| ≤ 13 / 2 ^ 86 := by
  obtain ⟨lt, h⟩ := limb_eq hx hy
  --> lt : vmLimb x y 1 < 34359738368
  --> h : |vmCo x * vmCo y * 2 ^ 128 + 2 ^ 125 - (↑(vmLimb x y 0) * 2 ^ 71 + ↑(vmLimb x y 1) * 2 ^ 36)| ≤ 2 ^ 36
  obtain ⟨r, hr, e⟩ := triple_eq (vmLimb x y 0) (vmLift z) lt
  --> r : ℕ;  hr : r ≤ 25 * 2 ^ 69
  --> e : (vmLimb x y 0 * 2 ^ 35 + vmLimb x y 1) * vmLift z = (tripleHi (vmLimb x y 0) (vmLift z) * 2 ^ 28 + tripleLo (vmLimb x y 0) (vmLimb x y 1) (vmLift z)) * 2 ^ 72 + r
  have ⟨c, c1⟩ : vmLift z = 2 ^ 63 + vmCo z * 2 ^ 64 ∧ |vmCo z| ≤ 1 := by
    have := z.cast_nonneg (α := ℝ)
    --> this : 0 ≤ ↑z
    have : (z : ℝ) ≤ 2 ^ 63 := mod_cast hz
    rw [abs_le, vmLift, vmCo, vmTiny]
    --> ⊢ ↑(if z % 2 = 0 then 9223372036854775808 + z else 9223372036854775808 - z) = 2 ^ 63 + (if z % 2 = 0 then ↑z * (1 / 2 ^ 64) else -(↑z * (1 / 2 ^ 64))) * 2 ^ 64 ∧ (-1 ≤ if z % 2 = 0 then ↑z * (1 / 2 ^ 64) else -(↑z * (1 / 2 ^ 64))) ∧ (if z % 2 = 0 then ↑z * (1 / 2 ^ 64) else -(↑z * (1 / 2 ^ 64))) ≤ 1
    split <;> push_cast [hz] <;> refine ⟨?_, ?_, ?_⟩ <;> linarith
  replace h := mul_le_mul h c1 (abs_nonneg _) (by positivity)
  --> h : … * |vmCo z| ≤ 2 ^ 36 * 1
  have := r.cast_nonneg (α := ℝ)
  --> this : 0 ≤ ↑r
  rify at e hr
  --> e : (↑(vmLimb x y 0) * 2 ^ 35 + ↑(vmLimb x y 1)) * ↑(vmLift z) = (↑(tripleHi (vmLimb x y 0) (vmLift z)) * 2 ^ 28 + ↑(tripleLo (vmLimb x y 0) (vmLimb x y 1) (vmLift z))) * 2 ^ 72 + ↑r
  --> hr : ↑r ≤ 25 * 2 ^ 69
  rw [c] at e
  --> e : … * (2 ^ 63 + vmCo z * 2 ^ 64) = …
  rw [← abs_mul] at h
  --> h : |(vmCo x * vmCo y * 2 ^ 128 + 2 ^ 125 - …) * vmCo z| ≤ 2 ^ 36 * 1
  rw [abs_le] at h ⊢
  --> h : -(2 ^ 36 * 1) ≤ … ∧ (vmCo x * vmCo y * 2 ^ 128 + 2 ^ 125 - (↑(vmLimb x y 0) * 2 ^ 71 + ↑(vmLimb x y 1) * 2 ^ 36)) * vmCo z ≤ 2 ^ 36 * 1
  --> ⊢ -(13 / 2 ^ 86) ≤ … ∧ vmCo x * vmCo y * vmCo z - ((↑(tripleHi (vmLimb x y 0) (vmLift z)) * 268435456 + ↑(tripleLo (vmLimb x y 0) (vmLimb x y 1) (vmLift z)) - (↑(vmLimb x y 0) * 67108864 + ↑(vmLimb x y 1) / 512)) / 19342813113834066795298816 - vmCo z / 8) ≤ 13 / 2 ^ 86
  constructor <;> linarith

lemma co_factor {v l s r : ℕ} : vmCo (vmFactor v l s r) = if r < vmRank v then if l = 2 then vmMat v 2 s r else vmMat v l r s else 0 := by
  simp only [vmFactor, vmWord, vmMat, apply_ite vmCo, show vmCo 0 = 0 by simp [vmCo]]

lemma triples_le {x y z : ℕ → ℕ} {n a b : ℕ} (hx : ∀ r < n * 4, x r ≤ 5764607523034234880) (hy : ∀ r < n * 4, y r ≤ 5764607523034234880)
    (hz : ∀ r < n * 4, z r ≤ 9223372036854775808) (ha : a = ∑ r ∈ range (n * 4), tripleHi (vmLimb (x r) (y r) 0) (vmLift (z r)))
    (hb : b = ∑ r ∈ range (n * 4), tripleLo (vmLimb (x r) (y r) 0) (vmLimb (x r) (y r) 1) (vmLift (z r))) :
    |∑ r ∈ range (n * 4), vmCo (x r) * vmCo (y r) * vmCo (z r) - ((a * 268435456 + b - (↑(∑ r ∈ range (n * 4), vmLimb (x r) (y r) 0) * 67108864
      + ↑(∑ r ∈ range (n * 4), vmLimb (x r) (y r) 1) / 512)) / 19342813113834066795298816 - (∑ r ∈ range (n * 4), vmCo (z r)) / 8)|
      ≤ |((n * 13 : ℕ) : ℝ) / 19342813113834066795298816| := by
  simp only [ha, hb, Nat.cast_sum, sum_mul, sum_div, ← sum_add_distrib, ← sum_sub_distrib]
  --> ⊢ |∑ x_1 ∈ range (n * 4), (vmCo (x x_1) * vmCo (y x_1) * vmCo (z x_1) - ((↑(tripleHi (vmLimb (x x_1) (y x_1) 0) (vmLift (z x_1))) * 268435456 + ↑(tripleLo (vmLimb (x x_1) (y x_1) 0) (vmLimb (x x_1) (y x_1) 1) (vmLift (z x_1))) - (↑(vmLimb (x x_1) (y x_1) 0) * 67108864 + ↑(vmLimb (x x_1) (y x_1) 1) / 512)) / 19342813113834066795298816 - vmCo (z x_1) / 8))| ≤ …
  refine (abs_sum_le_sum_abs ..).trans (le_trans ?_ (le_abs_self _))
  --> ⊢ ∑ i ∈ range (n * 4), |vmCo (x i) * vmCo (y i) * vmCo (z i) - ((↑(tripleHi (vmLimb (x i) (y i) 0) (vmLift (z i))) * 268435456 + ↑(tripleLo (vmLimb (x i) (y i) 0) (vmLimb (x i) (y i) 1) (vmLift (z i))) - (↑(vmLimb (x i) (y i) 0) * 67108864 + ↑(vmLimb (x i) (y i) 1) / 512)) / 19342813113834066795298816 - vmCo (z i) / 8)| ≤ …
  rw [sum_range]
  --> ⊢ ∑ i, |vmCo (x ↑i) * vmCo (y ↑i) * vmCo (z ↑i) - ((↑(tripleHi (vmLimb (x ↑i) (y ↑i) 0) (vmLift (z ↑i))) * 268435456 + ↑(tripleLo (vmLimb (x ↑i) (y ↑i) 0) (vmLimb (x ↑i) (y ↑i) 1) (vmLift (z ↑i))) - (↑(vmLimb (x ↑i) (y ↑i) 0) * 67108864 + ↑(vmLimb (x ↑i) (y ↑i) 1) / 512)) / 19342813113834066795298816 - vmCo (z ↑i) / 8)| ≤ …
  refine (sum_le_sum fun r _ => triple_le (hx _ r.2) (hy _ r.2) (hz _ r.2)).trans_eq ?_
  --> ⊢ ∑ i, 13 / 2 ^ 86 = ↑(n * 13) / 19342813113834066795298816
  simp; /-> ⊢ ↑n * 4 * (13 / 2 ^ 86) = ↑n * 13 / 19342813113834066795298816 -/ ring

theorem dev_le {e d w v D H H2 n : ℕ} (hn : vmRank v ≤ n * 4) (ok : vmDevOK e d w v D H H2 n = 1) : ∃ (F : T3) (c : ℝ),
    nrm D H H2 (fun s h t => vmUnitV v * F s h t - vmTarget e d w s h t) + √(D * (H * (H2 * (vmUnitV v * c) ^ 2))) ≤ vmDev v ∧
    ∀ s < D, ∀ h < H, ∀ t < H2, |cp v s h t - vmUnitV v * F s h t| ≤ |vmUnitV v * c| := by
  dsimp only [vmDevOK] at ok
  obtain ⟨hx, hz, le⟩ := NL.of_ite ok
  --> hx : ∀ l < 2, ∀ s < max D H, ∀ r < n * 4, vmFactor v l s r ≤ 5764607523034234880
  --> hz : ∀ t < H2, ∀ r < n * 4, vmFactor v 2 t r ≤ 9223372036854775808
  unfold nrm
  --> ⊢ ∃ F c, √(∑ a ∈ range D, ∑ b ∈ range H, ∑ c ∈ range H2, (fun s h t => …) a b c ^ 2) + … ≤ vmDev v ∧ …
  refine ⟨_, _, le, fun s hs h hh t ht => ?_⟩
  --> s : ℕ;  hs : s < D;  h : ℕ;  hh : h < H;  t : ℕ;  ht : t < H2  ⊢ (long)
  clear le ok
  rw [cp, ← mul_sub, abs_mul, abs_mul, show ∑ r ∈ range (vmRank v), vmMat v 0 r s * vmMat v 1 r h * vmMat v 2 t r =
    ∑ r ∈ range (n * 4), vmCo (vmFactor v 0 s r) * vmCo (vmFactor v 1 h r) * vmCo (vmFactor v 2 t r) from
    sum_subset_zero_on_sdiff (range_mono hn) (by simp +contextual [co_factor, -not_lt]) (by simp +contextual [co_factor])]
  refine mul_le_mul_of_nonneg_left ?_ (abs_nonneg _)
  have one (x y z : ℕ → ℕ) (i) (c : ℝ) (h0 : n * 4 ≤ i → x i = 0) (h : ∀ r < n * 4, r ≠ i → x r = 0 ∨ y r = 0 ∨ z r = 0) :
      |∑ r ∈ range (n * 4), vmCo (x r) * vmCo (y r) * vmCo (z r) - if x i = 0 ∨ y i = 0 then 0 else vmCo (x i) * vmCo (y i) * vmCo (z i)| ≤ |c| := by
    have : vmCo 0 = 0 := by simp [vmCo]
    rw [sum_eq_single i (by grind) (by grind)]
    --> ⊢ |… - if x i = 0 ∨ y i = 0 then 0 else vmCo (x i) * vmCo (y i) * vmCo (z i)| ≤ |c|
    grind
  have out (i) (h : n * 4 ≤ i % (n * 4)) : vmFactor v 0 s (i % (n * 4)) = 0 := if_neg (by omega)
  split
  --> h✝ : (∑ r ∈ range (n * 4), if r = (vmRank v - d + s % d) % (n * 4) ∨ vmFactor v 0 s r = 0 ∨ vmFactor v 1 h r = 0 then 0 else 1) = 0
  --> ⊢ (long)
  next a => exact one _ _ _ _ _ (out _) fun r hr => by have := sum_eq_zero_iff.1 a r (mem_range.2 hr); clear * - this; /-> r : ℕ;  this : (if r = (vmRank v - d + s % d) % (n * 4) ∨ vmFactor v 0 s r = 0 ∨ vmFactor v 1 h r = 0 then 0 else 1) = 0  ⊢ r ≠ (vmRank v - d + s % d) % (n * 4) → vmFactor v 0 s r = 0 ∨ vmFactor v 1 h r = 0 ∨ vmFactor v 2 t r = 0 -/ grind
  --> h✝ : ¬(∑ r ∈ range (n * 4), if r = (vmRank v - d + s % d) % (n * 4) ∨ vmFactor v 0 s r = 0 ∨ vmFactor v 1 h r = 0 then 0 else 1) = 0
  --> ⊢ (long)
  rename_i many
  --> many : ¬(∑ r ∈ range (n * 4), if r = (vmRank v - d + s % d) % (n * 4) ∨ vmFactor v 0 s r = 0 ∨ vmFactor v 1 h r = 0 then 0 else 1) = 0
  --> ⊢ (long)
  split
  --> h✝ : (∑ r ∈ range (n * 4), if r = (vmRank v - d + t % d) % (n * 4) ∨ vmFactor v 2 t r = 0 then 0 else 1) = 0
  --> ⊢ (long)
  next a => exact one _ _ _ _ _ (out _) fun r hr => by have := sum_eq_zero_iff.1 a r (mem_range.2 hr); clear * - this; /-> r : ℕ;  this : (if r = (vmRank v - d + t % d) % (n * 4) ∨ vmFactor v 2 t r = 0 then 0 else 1) = 0  ⊢ r ≠ (vmRank v - d + t % d) % (n * 4) → vmFactor v 0 s r = 0 ∨ vmFactor v 1 h r = 0 ∨ vmFactor v 2 t r = 0 -/ grind
  --> h✝ : ¬(∑ r ∈ range (n * 4), if r = (vmRank v - d + t % d) % (n * 4) ∨ vmFactor v 2 t r = 0 then 0 else 1) = 0
  --> ⊢ (long)
  have a (r) : (r * 2 + 0) / 2 = r ∧ (r * 2 + 1) / 2 = r ∧ (r * 2 + 0) % 2 = 0 ∧ (r * 2 + 1) % 2 = 1 := by omega
  simp only [min_eq_right (Nat.one_le_iff_ne_zero.2 many), one_mul, a]
  have fix (f : ℕ → ℕ → ℕ) : ∑ r ∈ range (n * 4), f r (vmFactor v 2 ((t * (n * 4) + r) / (n * 4)) ((t * (n * 4) + r) % (n * 4))) =
      ∑ r ∈ range (n * 4), f r (vmFactor v 2 t r) := sum_congr rfl fun r hr => by rw [idx_div (mem_range.1 hr), idx_mod (mem_range.1 hr)]
  have b (k j) (hj : j ≤ 7) : (max (k * 8 + 7) 7 - j) / 2 = k * 4 + (7 - j) / 2 ∧ (max (k * 8 + 7) 7 - j) % 2 = (7 - j) % 2 := by omega
  have c (a k j) (hj : j ≤ 3) : max (a + (k * 4 + 3)) 3 - j = a + (k * 4 + (3 - j)) := by omega
  refine triples_le (hx 0 two_pos s (by omega)) (hx 1 one_lt_two h (by omega)) (hz t ht)
    (.trans (sum_blocks n fun k _ => ?_) (fix fun r z => tripleHi (vmLimb (vmFactor v 0 s r) (vmFactor v 1 h r) 0) (vmLift z)))
    (.trans (sum_blocks n fun k _ => ?_) (fix fun r z => let B := vmLimb (vmFactor v 0 s r) (vmFactor v 1 h r); tripleLo (B 0) (B 1) (vmLift z))) <;>
  simp only [b, c, Nat.reduceLeDiff, zero_le, le_refl, Nat.reduceSub, Nat.reduceDiv, Nat.reduceMod, sum_range_succ, sum_range_zero, zero_add,
    tripleHi, tripleLo]

end Vm

end

section -- Vm.Norm


/-! Norms of merges, and how their errors propagate. -/

namespace Vm
open Finset Numerics1

variable {A B C A' B' C' D H H2 M K K2 v j wt : ℕ} {F F' G V V' N N' X X' : T3} {a b c nN eN nX eX : ℝ}

lemma nrm_nonneg : 0 ≤ nrm A B C F := Real.sqrt_nonneg _

lemma nrm_sq : nrm A B C F ^ 2 = ∑ a ∈ range A, ∑ b ∈ range B, ∑ c ∈ range C, F a b c ^ 2 := Real.sq_sqrt (by positivity)

lemma nrm_mono (h : ∀ a < A, ∀ b < B, ∀ c < C, F a b c ^ 2 ≤ G a b c ^ 2) : nrm A B C F ≤ nrm A B C G :=
  Real.sqrt_le_sqrt <| sum_le_sum fun _ a => sum_le_sum fun _ b => sum_le_sum fun _ c =>
    h _ (mem_range.1 a) _ (mem_range.1 b) _ (mem_range.1 c)

lemma nrm_grow (hB : B ≤ B') (hC : C ≤ C') : nrm A B C F ≤ nrm A B' C' F := by
  refine Real.sqrt_le_sqrt (sum_le_sum fun a _ => ?_)
  --> a : ℕ;  x✝ : a ∈ range A
  --> ⊢ ∑ b ∈ range B, ∑ c ∈ range C, F a b c ^ 2 ≤ ∑ b ∈ range B', ∑ c ∈ range C', F a b c ^ 2
  simp only [← sum_product']
  --> ⊢ ∑ x ∈ range B ×ˢ range C, F a x.1 x.2 ^ 2 ≤ ∑ x ∈ range B' ×ˢ range C', F a x.1 x.2 ^ 2
  exact sum_le_sum_of_subset_of_nonneg (product_subset_product (range_mono hB) (range_mono hC)) fun _ _ _ => sq_nonneg _

lemma nrm_swap : nrm A B C (turn F) = nrm B A C F := congrArg Real.sqrt sum_comm

lemma nrm_add (hF : nrm A B C F ≤ a) (hG : nrm A B C G ≤ b) (h : ∀ a b c, F' a b c = F a b c + G a b c) :
    nrm A B C F' ≤ a + b := by
  grw [← hF, ← hG]
  --> ⊢ nrm A B C F' ≤ nrm A B C F + nrm A B C G
  simpa only [nrm, sum_range, h, Cyl.len, Fintype.sum_prod_type, Pi.add_apply] using
    Cyl.len_add_le (fun x : Fin A × Fin B × Fin C => F x.1 x.2.1 x.2.2) fun x => G x.1 x.2.1 x.2.2

/-- `c` bounds the norm of `V` as a map from its first leg to the other two. -/
def Op (D H H2 : ℕ) (V : T3) (c : ℝ) : Prop := 0 ≤ c ∧
  ∀ x : ℕ → ℝ, ∑ h ∈ range H, ∑ t ∈ range H2, (∑ s ∈ range D, V s h t * x s) ^ 2 ≤ c ^ 2 * ∑ s ∈ range D, x s ^ 2

lemma Op.of_nrm (h : nrm D H H2 V ≤ c) : Op D H H2 V c := by
  refine ⟨nrm_nonneg.trans h, fun x => ?_⟩
  --> x : ℕ → ℝ
  --> ⊢ ∑ h ∈ range H, ∑ t ∈ range H2, (∑ s ∈ range D, V s h t * x s) ^ 2 ≤ c ^ 2 * ∑ s ∈ range D, x s ^ 2
  grw [← pow_le_pow_left₀ nrm_nonneg h 2, nrm_sq, sum_comm (s := range D), sum_mul]
  --> ⊢ … ≤ ∑ i ∈ range H, (∑ x ∈ range D, ∑ c ∈ range H2, V x i c ^ 2) * ∑ s ∈ range D, x s ^ 2
  gcongr
  --> h : ℕ;  a✝ : h ∈ range H  ⊢ … ≤ (∑ x ∈ range D, ∑ c ∈ range H2, V x h c ^ 2) * ∑ s ∈ range D, x s ^ 2
  rw [sum_comm, sum_mul]
  --> ⊢ … ≤ ∑ i ∈ range H2, (∑ x ∈ range D, V x h i ^ 2) * ∑ s ∈ range D, x s ^ 2
  exact sum_le_sum fun _ _ => sum_mul_sq_le_sq_mul_sq ..

lemma Op.of_schur (c0 : 0 ≤ c)
    (h : ∀ s < D, ∑ h ∈ range H, ∑ t ∈ range H2, (∑ s ∈ range D, |V s h t|) * |V s h t| ≤ c ^ 2) : Op D H H2 V c := by
  refine ⟨c0, fun x => ?_⟩
  --> x : ℕ → ℝ
  --> ⊢ ∑ h ∈ range H, ∑ t ∈ range H2, (∑ s ∈ range D, V s h t * x s) ^ 2 ≤ c ^ 2 * ∑ s ∈ range D, x s ^ 2
  grw [mul_sum, ← sum_le_sum fun s hs => mul_le_mul_of_nonneg_right (h s (mem_range.1 hs)) (sq_nonneg (x s))]
  --> ⊢ … ≤ ∑ i ∈ range D, (∑ h ∈ range H, ∑ t ∈ range H2, (∑ s ∈ range D, |V s h t|) * |V i h t|) * x i ^ 2
  simp only [sum_mul _ _ (_ ^ 2), mul_assoc, sum_comm (s := range D), ← mul_sum]
  --> ⊢ … ≤ ∑ x_1 ∈ range H, ∑ x_2 ∈ range H2, (∑ s ∈ range D, |V s x_1 x_2|) * ∑ i ∈ range D, |V i x_1 x_2| * x i ^ 2
  gcongr
  --> h : ℕ;  a✝¹ : h ∈ range H;  t : ℕ;  a✝ : t ∈ range H2
  --> ⊢ (∑ s ∈ range D, V s h t * x s) ^ 2 ≤ (∑ s ∈ range D, |V s h t|) * ∑ i ∈ range D, |V i h t| * x i ^ 2
  exact sum_sq_le_sum_mul_sum_of_sq_le_mul _ (by simp) (fun _ _ => by positivity) fun _ _ => by
    --> x✝ : x✝¹ ∈ range D  ⊢ (V x✝¹ h t * x x✝¹) ^ 2 ≤ |V x✝¹ h t| * (|V x✝¹ h t| * x x✝¹ ^ 2)
    rw [← mul_assoc, abs_mul_abs_self, mul_pow, sq]

lemma Op.merge (h : Op D H H2 V c) (hN : nrm K2 K D N ≤ a) (hX : nrm M K H X ≤ b) :
    nrm K2 M H2 (merge D H K V N X) ≤ c * a * b := by
  have c0 := h.1
  --> c0 : 0 ≤ c
  have := nrm_nonneg.trans hN
  --> this : 0 ≤ a
  have := nrm_nonneg.trans hX
  --> this : 0 ≤ b
  refine Real.sqrt_le_iff.2 ⟨by positivity, ?_⟩
  --> ⊢ ∑ a ∈ range K2, ∑ b ∈ range M, ∑ c ∈ range H2, Vm.merge D H K V N X a b c ^ 2 ≤ (c * a * b) ^ 2
  grw [mul_pow, mul_pow, ← pow_le_pow_left₀ nrm_nonneg hN 2, ← pow_le_pow_left₀ nrm_nonneg hX 2, nrm_sq, nrm_sq,
    mul_sum (range K2), sum_mul_sum]
  --> ⊢ … ≤ ∑ i ∈ range K2, ∑ j ∈ range M, (c ^ 2 * ∑ b ∈ range K, ∑ c ∈ range D, N i b c ^ 2) * ∑ b ∈ range K, ∑ c ∈ range H, X j b c ^ 2
  refine sum_le_sum fun a _ => sum_le_sum fun b _ => ?_
  --> hN : nrm K2 K D N ≤ a✝;  hX : nrm M K H X ≤ b✝;  this✝ : 0 ≤ a✝;  this : 0 ≤ b✝;  a : ℕ
  --> x✝¹ : a ∈ range K2;  b : ℕ;  x✝ : b ∈ range M
  --> ⊢ … ≤ (c ^ 2 * ∑ b ∈ range K, ∑ c ∈ range D, N a b c ^ 2) * ∑ b_1 ∈ range K, ∑ c ∈ range H, X b b_1 c ^ 2
  have e (t) : Vm.merge D H K V N X a b t = ∑ x ∈ range K ×ˢ range H, (∑ s ∈ range D, V s x.2 t * N a x.1 s) * X b x.1 x.2 := by
    simp only [Vm.merge, sum_product_right, mul_sum, sum_mul, mul_assoc, sum_comm (s := range D)]
  simp only [e]
  --> ⊢ ∑ x ∈ range H2, (∑ x_1 ∈ range K ×ˢ range H, (∑ s ∈ range D, V s x_1.2 x * N a x_1.1 s) * X b x_1.1 x_1.2) ^ 2 ≤ …
  refine (sum_le_sum fun _ _ => sum_mul_sq_le_sq_mul_sq ..).trans ?_
  --> ⊢ ∑ i ∈ range H2, (∑ i_1 ∈ range K ×ˢ range H, (∑ s ∈ range D, V s i_1.2 i * N a i_1.1 s) ^ 2) * ∑ i ∈ range K ×ˢ range H, X b i.1 i.2 ^ 2 ≤ …
  rw [← sum_mul, sum_comm, sum_product, sum_product, mul_sum _ _ (c ^ 2)]
  --> ⊢ (∑ x ∈ range K, ∑ y ∈ range H, ∑ x_1 ∈ range H2, (∑ s ∈ range D, V s (x, y).2 x_1 * N a (x, y).1 s) ^ 2) * ∑ x ∈ range K, ∑ y ∈ range H, X b (x, y).1 (x, y).2 ^ 2 ≤ (∑ i ∈ range K, c ^ 2 * ∑ c ∈ range D, N a i c ^ 2) * …
  exact mul_le_mul_of_nonneg_right (sum_le_sum fun k _ => h.2 (N a k)) (by positivity)

/-- `F'` is within `b` of `F`, whose norm is at most `a`. -/
structure Near (A B C : ℕ) (F' F : T3) (a b : ℝ) : Prop where
  size : nrm A B C F ≤ a
  err : nrm A B C (F' - F) ≤ b

lemma Near.refl (h : nrm A B C F ≤ a) : Near A B C F F a 0 := ⟨h, by simp [nrm]⟩

lemma Near.congr (h : Near A B C F' F a b) (e : ∀ a < A, ∀ b < B, ∀ c < C, G a b c = F' a b c) : Near A B C G F a b :=
  ⟨h.1, (nrm_mono (by simp +contextual [e])).trans h.2⟩

lemma Near.swap (h : Near A B C F' F a b) : Near B A C (turn F') (turn F) a b :=
  ⟨nrm_swap.trans_le h.1, (nrm_swap (F := F' - F)).trans_le h.2⟩

lemma nrm_sub (h : nrm A B C (F' - F) ≤ b) : nrm A B C F ≤ nrm A B C F' + b :=
  nrm_add le_rfl ((nrm_mono fun _ _ _ _ _ _ => (neg_sq _).le).trans h) (by simp)

lemma sum_mass {e w i top : ℕ} (x : ℕ → ℝ) :
    ∑ f ∈ range 2, vmMass e w i A top f * x f = ∑ a ∈ range A, vmWt e w i a ^ 2 * x (flag a top) := by
  simp only [vmMass, sum_mul, sum_comm (s := range 2), flag]
  --> ⊢ ∑ y ∈ range A, ∑ x_1 ∈ range 2, (if (if y < top then 1 else 0) = x_1 then vmWt e w i y ^ 2 else 0) * x x_1 = ∑ a ∈ range A, vmWt e w i a ^ 2 * x (if a < top then 1 else 0)
  congr! 1
  --> a✝ : x✝ ∈ range A
  --> ⊢ ∑ x_1 ∈ range 2, (if (if x✝ < top then 1 else 0) = x_1 then vmWt e w i x✝ ^ 2 else 0) * x x_1 = vmWt e w i x✝ ^ 2 * x (if x✝ < top then 1 else 0)
  split <;> simp

lemma Merged.near {e d w : ℕ} {uN uX : ℝ} {n x : ℕ → ℕ → ℝ} (h : Merged e w j D H H2 M K K2 wt N' X' F)
    (hV : vmVertex e d w D H H2 = 1) (hj : j < skK e + 2)
    (hN : Near K2 K D (fun a k s => n a k * N' a k s) N nN eN) (hX : Near M K H (fun b k s => x b k * X' b k s) X nX eX)
    (hu : ∀ a b, ∀ k < K, n a k * x b k = uN * uX * vmWt e w 0 a * vmWt e w 1 b)
    (hG : ∀ a b c, G a b c = vmScale (4 * e + w) j uN uX * vmWt e w 0 a * vmWt e w 1 b * F a b c) :
    Near K2 M H2 G (merge D H K (vmTarget e d w) N X) (vmOp (4 * e + w) * nN * nX)
      (vmErr e w j H2 M K K2 wt (vmScale (4 * e + w) j uN uX) nN eN nX eX) := by
  obtain ⟨-, -, -, pos, c0, dev, op⟩ := NL.of_ite hV
  --> pos : ∀ j < skK e + 2, 0 < vmGains (4 * e + w) j;  c0 : 0 ≤ vmOp (4 * e + w)
  --> dev : vmDevOK e d w (4 * e + w) D H H2 ((vmRank (4 * e + w) + 3) / 4) = 1
  --> op : ∀ s < D, ∑ h ∈ range H, ∑ t ∈ range H2, (fun h t => ∑ s ∈ range D, |vmTarget e d w s h t|) h t * |vmTarget e d w s h t| ≤ vmOp (4 * e + w) ^ 2
  have op : Op D H H2 (vmTarget e d w) _ := .of_schur c0 op
  --> op : Op D H H2 (vmTarget e d w) (vmOp (4 * e + w))
  obtain ⟨F, c, le, near⟩ := dev_le (by omega) dev
  --> h : Merged e w j D H H2 M K K2 wt N' X' F✝
  --> hG : ∀ (a b c : ℕ), G a b c = vmScale (4 * e + w) j uN uX * vmWt e w 0 a * vmWt e w 1 b * F✝ a b c
  --> c : ℝ
  --> le : (nrm D H H2 fun s h t => vmUnitV (4 * e + w) * F s h t - vmTarget e d w s h t) + √(↑D * (↑H * (↑H2 * (vmUnitV (4 * e + w) * c) ^ 2))) ≤ vmDev (4 * e + w)
  --> near : ∀ s < D, ∀ h < H, ∀ t < H2, |cp (4 * e + w) s h t - vmUnitV (4 * e + w) * F s h t| ≤ |vmUnitV (4 * e + w) * c|
  have dev : Op D H H2 (cp (4 * e + w) - vmTarget e d w) _ := .of_nrm <| le_trans (nrm_add le_rfl
    ((nrm_mono fun s a h b t c => sq_le_sq.2 (near s a h b t c)).trans (by simp only [nrm, sum_const, card_range, nsmul_eq_mul, le_rfl]))
    fun _ _ _ => (sub_add_sub_cancel' ..).symm) le
  --> dev : Op D H H2 (cp (4 * e + w) - vmTarget e d w) (vmDev (4 * e + w))
  have bN := nrm_add hN.1 hN.2 fun _ _ _ => (add_sub_cancel ..).symm
  --> bN : (nrm K2 K D fun a k s => n a k * N' a k s) ≤ nN + eN
  have bX := nrm_add hX.1 hX.2 fun _ _ _ => (add_sub_cancel ..).symm
  --> bX : (nrm M K H fun b k s => x b k * X' b k s) ≤ nX + eX
  refine ⟨op.merge hN.1 hX.1, nrm_add (nrm_add (nrm_add
    (F := G - merge D H K (cp (4 * e + w)) (fun a k s => n a k * N' a k s) fun b k s => x b k * X' b k s) ?_ (dev.merge bN bX) fun _ _ _ => rfl)
    (op.merge hN.2 bX) fun _ _ _ => rfl) (op.merge hN.1 hX.2) fun _ _ _ => by
    simp only [merge, Pi.sub_apply, sub_mul, mul_sub, sum_sub_distrib, sub_add_sub_cancel]⟩
  --> ⊢ nrm K2 M H2 (G - merge D H K (cp (4 * e + w)) (fun a k s => n a k * N' a k s) fun b k s => x b k * X' b k s) ≤ |vmScale (4 * e + w) j uN uX| * √(∑ fa ∈ range 2, vmMass e w 0 K2 (vmExact (4 * e + w)) fa * ∑ fb ∈ range 2, vmMass e w 1 M (vmFine e w j) fb * vmNoise (4 * e + w) j H2 fb (vmUlpMid (4 * e + w) j K wt fa fb))
  rw [← Real.sqrt_sq_eq_abs, ← Real.sqrt_mul (sq_nonneg _)]
  --> ⊢ … ≤ √(vmScale (4 * e + w) j uN uX ^ 2 * ∑ fa ∈ range 2, …)
  simp only [sum_mass]
  --> ⊢ … ≤ √(vmScale (4 * e + w) j uN uX ^ 2 * ∑ a ∈ range K2, vmWt e w 0 a ^ 2 * ∑ a_1 ∈ range M, vmWt e w 1 a_1 ^ 2 * vmNoise (4 * e + w) j H2 (flag a_1 (vmFine e w j)) (vmUlpMid (4 * e + w) j K wt (flag a (vmExact (4 * e + w))) (flag a_1 (vmFine e w j))))
  simp only [vmNoise, mul_sum, ← mul_pow, ← mul_assoc]
  --> ⊢ … ≤ √(∑ x ∈ range K2, ∑ x_1 ∈ range M, ∑ x_2 ∈ range H2, (vmScale (4 * e + w) j uN uX * vmWt e w 0 x * vmWt e w 1 x_1 * vmUlpOut (4 * e + w) j (flag x_1 (vmFine e w j)) (vmUlpMid (4 * e + w) j K wt (flag x (vmExact (4 * e + w))) (flag x_1 (vmFine e w j))) x_2) ^ 2)
  refine nrm_mono fun a ha b hb c hc => sq_le_sq.2 ?_
  --> le : … + √(↑D * (↑H * (↑H2 * (vmUnitV (4 * e + w) * c✝) ^ 2))) ≤ vmDev (4 * e + w)
  --> near : ∀ s < D, ∀ h < H, ∀ t < H2, … ≤ |vmUnitV (4 * e + w) * c✝|;  a : ℕ;  ha : a < K2;  b : ℕ
  --> hb : b < M;  c : ℕ;  hc : c < H2
  --> ⊢ |… a b c| ≤ |vmScale (4 * e + w) j uN uX * vmWt e w 0 a * vmWt e w 1 b * vmUlpOut (4 * e + w) j (flag b (vmFine e w j)) (vmUlpMid (4 * e + w) j K wt (flag a (vmExact (4 * e + w))) (flag b (vmFine e w j))) c|
  grw [abs_mul, ← le_abs_self (vmUlpOut ..), ← h a ha b hb c hc, ← abs_mul, mul_sub, ← hG]
  --> ⊢ … ≤ |G a b c - … * (vmGains (4 * e + w) j * leg (4 * e + w) 2 (vmRank (4 * e + w)) c fun r => ∑ k ∈ range K, leg (4 * e + w) 0 D r (N' a k) * leg (4 * e + w) 1 H r (X' b k))|
  refine le_of_eq (congrArg (|G a b c - ·|) ?_)
  --> ⊢ merge D H K (cp (4 * e + w)) (fun a k s => n a k * N' a k s) (fun b k s => x b k * X' b k s) a b c = …
  simp only [← mul_assoc, vmScale, div_mul_eq_mul_div _ _ (vmWt ..), div_mul_cancel₀ _ (pos j hj).ne']
  --> ⊢ … = vmUnitV (4 * e + w) * uN * uX * vmWt e w 0 a * vmWt e w 1 b * …
  simp only [merge, cp, leg, mul_assoc (vmUnitV _), sum_mul_sum]
  simp only [mul_sum, sum_comm (s := range (vmRank _)) (t := range D), sum_comm (s := range (vmRank _)) (t := range H), sum_comm (s := range K)]
  congr! 4 with s _ t _ r _ k hk
  --> s : ℕ;  a✝² : s ∈ range D;  t : ℕ;  a✝¹ : t ∈ range H;  r : ℕ;  a✝ : r ∈ range (vmRank (4 * e + w))
  --> k : ℕ;  hk : k ∈ range K
  --> ⊢ vmUnitV (4 * e + w) * (vmMat (4 * e + w) 0 r s * vmMat (4 * e + w) 1 r t * vmMat (4 * e + w) 2 c r * (n a k * N' a k s * (x b k * X' b k t))) = vmUnitV (4 * e + w) * (uN * uX * vmWt e w 0 a * vmWt e w 1 b * (vmMat (4 * e + w) 2 c r * (vmMat (4 * e + w) 0 r s * N' a k s * (vmMat (4 * e + w) 1 r t * X' b k t))))
  rw [mul_mul_mul_comm (n a k), hu a b k (mem_range.1 hk)]
  --> ⊢ vmUnitV (4 * e + w) * (… * (… * (N' a k s * X' b k t))) = vmUnitV (4 * e + w) * (uN * uX * vmWt e w 0 a * vmWt e w 1 b * …)
  ring

end Vm

end

section -- Vm.Algebra


/-! In exact arithmetic, the merges are `Zipper.D` and `Zipper.out`. -/

namespace Vm
open Matrix Finset Numerics1 NL
open Zip (zipper)
noncomputable section

variable (e d : ℕ)

def gam3 : T3 := fun a b s => entry (hxGam e) s a b

def exactStep (R : ℕ) (G F : T3) : T3 :=
  excite e d (merge d (d + d) (hxChi e) (vmTarget e d 1) (gam3 e) (merge d (d + 1) R (vmTarget e d 0) G F))
    (merge d (d + 1) R (vmTarget e d 0) G F)

def glue (F O : T3) : T3 := fun a b c => if c < d then hxSig e b * F b a c else O b a (c - d)

variable {e d} {R : ℕ} {F G W Y O : T3} {a b : ℝ}

lemma sig_sq (b : ℕ) (x : ℝ) : (hxSig e b * x) ^ 2 = x ^ 2 := by rw [mul_pow, sq, hxSig_mul_self, one_mul]

lemma sig_sig (b : ℕ) (x : ℝ) : hxSig e b * (hxSig e b * x) = x := by rw [← mul_assoc, hxSig_mul_self, one_mul]

lemma nrm_excite (hW : nrm (hxChi e) R (d + 1) W ≤ a) (hY : nrm R (hxChi e) (d + d) Y ≤ b) :
    nrm (hxChi e) R (d + 1) (excite e d W Y) ≤ a + (∑ k ∈ range (hxChi e), ∑ h ∈ range d, zipX e h k ^ 2) * b := by
  have := nrm_nonneg.trans hY
  --> this : 0 ≤ b
  refine (nrm_mono fun a _ b _ c _ => ?_).trans (nrm_add hW (Real.sqrt_le_iff.2 ⟨by positivity, ?_⟩)
    (G := fun a b c => if c < d then -(zipX e c a * ∑ k ∈ range (hxChi e), ∑ h ∈ range d, zipX e h k * Y b k h) else 0)
    fun _ _ _ => rfl)
  --> hW : nrm (hxChi e) R (d + 1) W ≤ a✝;  hY : nrm R (hxChi e) (d + d) Y ≤ b✝;  this : 0 ≤ b✝;  a : ℕ
  --> x✝² : a < hxChi e;  b : ℕ;  x✝¹ : b < R;  c : ℕ;  x✝ : c < d + 1
  --> ⊢ excite e d W Y a b c ^ 2 ≤ (W a b c + if c < d then -(zipX e c a * ∑ k ∈ range (hxChi e), ∑ h ∈ range d, zipX e h k * Y b k h) else 0) ^ 2
  · rw [excite, sig_sq]
    --> ⊢ (if c < d then W a b c - zipX e c a * … else if a = 0 then 0 else W a b c) ^ 2 ≤ (W a b c + if c < d then -(zipX e c a * ∑ k ∈ range (hxChi e), ∑ h ∈ range d, zipX e h k * Y b k h) else 0) ^ 2
    split_ifs <;> simp [sq_nonneg, sub_eq_add_neg]
  --> ⊢ ∑ a ∈ range (hxChi e), ∑ b ∈ range R, ∑ c ∈ range (d + 1), (fun a b c => if c < d then -(zipX e c a * ∑ k ∈ range (hxChi e), ∑ h ∈ range d, zipX e h k * Y b k h) else 0) a b c ^ 2 ≤ (… * b) ^ 2
  grw [mul_pow, ← pow_le_pow_left₀ nrm_nonneg ((nrm_grow le_rfl (d.le_add_right d)).trans hY) 2, nrm_sq, mul_sum, sum_comm]
  --> ⊢ ∑ y ∈ range R, ∑ x ∈ range (hxChi e), ∑ c ∈ range (d + 1), … x y c ^ 2 ≤ ∑ i ∈ range R, … ^ 2 * ∑ b ∈ range (hxChi e), ∑ c ∈ range d, Y i b c ^ 2
  gcongr with b
  --> hY : nrm R (hxChi e) (d + d) Y ≤ b✝;  this : 0 ≤ b✝;  b : ℕ;  a✝ : b ∈ range R
  --> ⊢ ∑ x ∈ range (hxChi e), ∑ c ∈ range (d + 1), … x b c ^ 2 ≤ … * ∑ b_1 ∈ range (hxChi e), ∑ c ∈ range d, Y b b_1 c ^ 2
  have := sum_mul_sq_le_sq_mul_sq (range (hxChi e) ×ˢ range d) (fun x => zipX e x.2 x.1) fun x => Y b x.1 x.2
  --> this : (∑ i ∈ range (hxChi e) ×ˢ range d, zipX e i.2 i.1 * Y b i.1 i.2) ^ 2 ≤ (∑ i ∈ range (hxChi e) ×ˢ range d, zipX e i.2 i.1 ^ 2) * ∑ i ∈ range (hxChi e) ×ˢ range d, Y b i.1 i.2 ^ 2
  simp only [sum_product] at this
  --> this : (∑ x ∈ range (hxChi e), ∑ x_1 ∈ range d, zipX e x_1 x * Y b x x_1) ^ 2 ≤ (∑ x ∈ range (hxChi e), ∑ x_1 ∈ range d, zipX e x_1 x ^ 2) * ∑ x ∈ range (hxChi e), ∑ x_1 ∈ range d, Y b x x_1 ^ 2
  grw [sq, mul_assoc, ← this]
  --> ⊢ … ≤ … * (∑ x ∈ range (hxChi e), ∑ x_1 ∈ range d, zipX e x_1 x * Y b x x_1) ^ 2
  simp [sum_range_succ, mul_pow, sum_mul, sum_range (n := d)]

lemma nrm_glue (hF : nrm (hxChi e) R (d + 1) F ≤ a) (hO : nrm (hxChi e) R d O ≤ b) :
    nrm R (hxChi e) (d + d) (glue e d F O) ≤ a + b := by
  rw [← nrm_swap] at hF hO
  --> hF : nrm R (hxChi e) (d + 1) (turn F) ≤ a;  hO : nrm R (hxChi e) d (turn O) ≤ b
  refine nrm_add (F := glue e d F 0) (G := glue e d 0 O) (le_trans ?_ ((nrm_grow le_rfl d.le_succ).trans hF)) (le_trans ?_ hO)
    (by simp [glue, ite_add_ite])
  --> ⊢ nrm R (hxChi e) (d + d) (glue e d F 0) ≤ nrm R (hxChi e) d (turn F)
  all_goals simp [nrm, glue, turn, sum_range_add, sum_range (n := d), sig_sq]

lemma frob_unpack : Cyl.frob (of fun c : Fin R => unpack e d F c) = nrm (hxChi e) R (d + 1) F := by
  rw [← nrm_swap]
  --> ⊢ Cyl.frob (of fun c => unpack e d F ↑c) = nrm R (hxChi e) (d + 1) (turn F)
  simp [Cyl.frob_eq, nrm, turn, unpack, sum_range, Fin.sum_univ_castSucc, sum_add_distrib, Fintype.sum_prod_type_right, sig_sq]

lemma unpack_sub (c) : unpack e d (F - G) c = unpack e d F c - unpack e d G c := by ext (_ | _) <;> simp [unpack, mul_sub]

lemma S_unpack (t c w) : ((zipper e d).S t *ᵥ (unpack e d F c ∘ .inl)) w = ∑ h : Fin d, hxV e t w.1 h * F w.2 c h := by
  simp [Zip.Zipper.S, zipper, unpack, mulVec, dotProduct, Fintype.sum_prod_type, diagonal_apply, sig, mul_assoc, sig_sig]

lemma fin_ne (t : Fin d) : t.1 ≠ d ∧ ∀ s, t.1 ≠ d + s := ⟨t.2.ne, fun _ => by omega⟩

lemma merge0_left (c k) (h : Fin d) : merge d (d + 1) R (vmTarget e d 0) G F c (k : Fin (hxChi e)) h
    = (∑ b : Fin R, ∑ t : Fin d, G c b t • (zipper e d).S t *ᵥ (unpack e d F b ∘ .inl)) (h, k) := by
  simp [merge, vmTarget, sum_range, Fin.sum_univ_castSucc, S_unpack, fin_ne, mul_sum, sum_comm (γ := Fin R), mul_left_comm]

lemma merge0_right (c k) (t : Fin d) : merge d (d + 1) R (vmTarget e d 0) G F c k (d + t) = ∑ b : Fin R, G c b t * F k b d := by
  simp [merge, vmTarget, ite_and, sum_range (n := R)]

lemma merge1_left (k : Fin (hxChi e)) (c) (h : Fin d) : merge d (d + d) (hxChi e) (vmTarget e d 1) (gam3 e) Y k c h
    = (Hex.gate (zipper e d).Tri (zipper e d).Γ *ᵥ fun w => Y c w.2 w.1) (h, k) := by
  simp only [Hex.gate, sum_mulVec, Finset.sum_apply, merge, sum_range_add]
  --> ⊢ ∑ x ∈ range d, (∑ h_1 ∈ range d, vmTarget e d 1 x h_1 ↑h * ∑ k_1 ∈ range (hxChi e), gam3 e (↑k) k_1 x * Y c k_1 h_1 + ∑ x_1 ∈ range d, vmTarget e d 1 x (d + x_1) ↑h * ∑ k_1 ∈ range (hxChi e), gam3 e (↑k) k_1 x * Y c k_1 (d + x_1)) = ∑ c_1, (kroneckerMap (fun x1 x2 => x1 * x2) ((zipper e d).Tri c_1) ((zipper e d).Γ c_1) *ᵥ fun w => Y c ↑w.2 ↑w.1) (h, k)
  simp [vmTarget, sum_range, fin_ne, mulVec, dotProduct, Fintype.sum_prod_type, zipper, gam3, mul_sum, mul_assoc]

lemma merge1_right (k c) : merge d (d + d) (hxChi e) (vmTarget e d 1) (gam3 e) Y k c d
    = ∑ t : Fin d, zipLam e * ∑ b : Fin (hxChi e), entry (hxGam e) t k b * Y c b (d + t) := by
  simp [merge, vmTarget, sum_range (n := d), sum_range (n := hxChi e), gam3]

lemma unpack_step (σ0 : hxSig e 0 = 1) (c) :
    unpack e d (exactStep e d R G F) c = ∑ b : Fin R, ∑ t : Fin d, G c b t • (zipper e d).D t *ᵥ unpack e d F b := by
  ext (w | k)
  --> w : Fin d × Fin (hxChi e)  ⊢ unpack e d (exactStep e d R G F) c (Sum.inl w) = (∑ b, …) (Sum.inl w)
  · trans ((zipper e d).Θ' *ᵥ ∑ b : Fin R, ∑ t : Fin d, G c b t • (zipper e d).S t *ᵥ (unpack e d F b ∘ .inl)) w
    --> ⊢ … = ((zipper e d).Θ' *ᵥ ∑ b, ∑ t, G c ↑b ↑t • (zipper e d).S t *ᵥ unpack e d F ↑b ∘ Sum.inl) w
    · rw [unpack, Sum.elim_inl, exactStep, excite, sig_sig, if_pos w.1.2, merge1_left, Zip.Zipper.Θ', sub_mulVec,
        Cyl.outer_mulVec, dotProduct, Fintype.sum_prod_type_right, mul_comm]
      --> ⊢ (Hex.gate (zipper e d).Tri (zipper e d).Γ *ᵥ fun w => merge d (d + 1) R (vmTarget e d 0) G F c ↑w.2 ↑w.1) (w.1, w.2) - (∑ k ∈ range (hxChi e), ∑ h ∈ range d, zipX e h k * merge d (d + 1) R (vmTarget e d 0) G F c k h) * zipX e ↑w.1 ↑w.2 = (Hex.gate (zipper e d).Tri (zipper e d).Γ *ᵥ … - (∑ y, ∑ x, (zipper e d).x (x, y) * (∑ b, ∑ t, G c ↑b ↑t • (zipper e d).S t *ᵥ unpack e d F ↑b ∘ Sum.inl) (x, y)) • (zipper e d).x) w
      simp only [sum_range, merge0_left]
      --> ⊢ (… *ᵥ fun w => … (w.1, w.2)) (w.1, w.2) - (∑ x, ∑ x_1, zipX e ↑x_1 ↑x * (∑ b, ∑ t, G c ↑b ↑t • (zipper e d).S t *ᵥ unpack e d F ↑b ∘ Sum.inl) (x_1, x)) * zipX e ↑w.1 ↑w.2 = (Hex.gate (zipper e d).Tri (zipper e d).Γ *ᵥ ∑ b, ∑ t, G c ↑b ↑t • (zipper e d).S t *ᵥ unpack e d F ↑b ∘ Sum.inl - (∑ y, ∑ x, (zipper e d).x (x, y) * (∑ b, ∑ t, G c ↑b ↑t • (zipper e d).S t *ᵥ unpack e d F ↑b ∘ Sum.inl) (x, y)) • (zipper e d).x) w
      rfl
    --> ⊢ ((zipper e d).Θ' *ᵥ ∑ b, ∑ t, G c ↑b ↑t • (zipper e d).S t *ᵥ unpack e d F ↑b ∘ Sum.inl) w = …
    · simp [Zip.Zipper.D, fromBlocks_mulVec, mulVec_sum, mulVec_smul]
  --> k : Fin (hxChi e)  ⊢ unpack e d (exactStep e d R G F) c (Sum.inr k) = (∑ b, …) (Sum.inr k)
  have : (zipper e d).σ' = diagonal fun a : Fin _ => if a.1 = 0 then 0 else hxSig e a := by
    ext a b
    --> a b : Fin (hxChi e)  ⊢ (zipper e d).σ' a b = diagonal (fun a => if ↑a = 0 then 0 else hxSig e ↑a) a b
    simp only [Zip.Zipper.σ', Matrix.sub_apply, diagonal_apply, vecMulVec_apply, zipper, sig]
    --> ⊢ ((if a = b then hxSig e ↑a else 0) - (if ↑a = 0 then 1 else 0) * if ↑b = 0 then 1 else 0) = if a = b then if ↑a = 0 then 0 else hxSig e ↑a else 0
    grind
  --> this : (zipper e d).σ' = diagonal fun a => if ↑a = 0 then 0 else hxSig e ↑a
  rw [unpack, Sum.elim_inr, exactStep, excite, if_neg (lt_irrefl _), merge1_right]
  --> ⊢ (hxSig e ↑k * if ↑k = 0 then 0 else ∑ t, zipLam e * ∑ b, entry (hxGam e) ↑t ↑k ↑b * merge d (d + 1) R (vmTarget e d 0) G F c (↑b) (d + ↑t)) = …
  simp only [merge0_right, Zip.Zipper.D, fromBlocks_mulVec, this]
  by_cases h : k.1 = 0 <;> simp [mulVec, dotProduct, h, mul_sum, sum_comm (γ := Fin R), zipper, unpack]
  --> h : ¬↑k = 0
  --> ⊢ ∑ x, ∑ x_1, ∑ i, hxSig e ↑k * (zipLam e * (entry (hxGam e) ↑x ↑k ↑x_1 * (G c ↑i ↑x * F (↑x_1) (↑i) d))) = ∑ x, ∑ y, ∑ x_1, G c ↑x_1 ↑x * (zipLam e * (hxSig e ↑k * entry (hxGam e) ↑x ↑k ↑y) * F (↑y) (↑x_1) d)
  congr! 3
  --> x✝² : Fin d;  a✝² : x✝² ∈ univ;  a✝¹ : x✝¹ ∈ univ;  x✝ : Fin R;  a✝ : x✝ ∈ univ
  --> ⊢ hxSig e ↑k * (zipLam e * (entry (hxGam e) ↑x✝² ↑k ↑x✝¹ * (G c ↑x✝ ↑x✝² * F (↑x✝¹) (↑x✝) d))) = G c ↑x✝ ↑x✝² * (zipLam e * (hxSig e ↑k * entry (hxGam e) ↑x✝² ↑k ↑x✝¹) * F (↑x✝¹) (↑x✝) d)
  ring

lemma out_unpack (hs : Hex.Sym (gam e d)) (c) (s t : Fin d) (hG : unpack e d G s = (zipper e d).D s *ᵥ (zipper e d).y) :
    ((zipper e d).out *ᵥ unpack e d F c) (s, t) = merge (d + d) (d + 1) (hxChi e) (vmTarget e d 3)
      (glue e d G (merge d (d + 1) (hxChi e) (vmTarget e d 2) (gam3 e) (turn G))) (turn F) s c t := by
  have o (k) : merge d (d + 1) (hxChi e) (vmTarget e d 2) (gam3 e) (turn G) k s t
      = ∑ b : Fin (hxChi e), entry (hxGam e) t k b * G b s d := by
    simp [merge, vmTarget, ite_and, sum_range (n := hxChi e), gam3, turn]
  change _ ᵥ* _ ⬝ᵥ _ = _
  --> ⊢ ((zipper e d).D (s, t).1 *ᵥ (zipper e d).y) ᵥ* fromBlocks ((zipper e d).S (s, t).2) 0 0 (-(zipper e d).lam • (zipper e d).Γ (s, t).2) ⬝ᵥ unpack e d F c = …
  rw [← hG, ← dotProduct_mulVec, dotProduct, Fintype.sum_sum_type, fromBlocks_mulVec, merge, sum_range_add]
  congr 1
  --> ⊢ ∑ a₁, unpack e d G (↑s) (Sum.inl a₁) * ((zipper e d).S (s, t).2 *ᵥ unpack e d F c ∘ Sum.inl + 0 *ᵥ unpack e d F c ∘ Sum.inr ⊕ᵥ (0 *ᵥ unpack e d F c ∘ Sum.inl + … *ᵥ unpack e d F c ∘ Sum.inr)) (Sum.inl a₁) = ∑ x ∈ range d, ∑ h ∈ range (d + 1), vmTarget e d 3 x h ↑t * ∑ k ∈ range (hxChi e), glue e d G … (↑s) k x * turn F c k h
  · simp only [zero_mulVec, add_zero, Sum.elim_inl, S_unpack]
    --> ⊢ ∑ x, unpack e d G (↑s) (Sum.inl x) * ∑ h, hxV e ↑t ↑x.1 ↑h * F (↑x.2) c ↑h = …
    simp [Fintype.sum_prod_type, vmTarget, sum_range, Fin.sum_univ_castSucc, fin_ne, glue, turn, unpack, mul_sum,
      sum_comm (γ := Fin (hxChi e)), mul_left_comm (hxV ..)]
  --> ⊢ ∑ a₂, unpack e d G (↑s) (Sum.inr a₂) * ((zipper e d).S (s, t).2 *ᵥ unpack e d F c ∘ Sum.inl + 0 *ᵥ unpack e d F c ∘ Sum.inr ⊕ᵥ (0 *ᵥ unpack e d F c ∘ Sum.inl + … *ᵥ unpack e d F c ∘ Sum.inr)) (Sum.inr a₂) = ∑ x ∈ range d, ∑ h ∈ range (d + 1), vmTarget e d 3 (d + x) h ↑t * ∑ k ∈ range (hxChi e), glue e d G … (↑s) k (d + x) * turn F c k h
  · simp [vmTarget, ite_and, glue, o, turn, sum_range (n := hxChi e), mulVec, dotProduct, unpack, zipper, mul_sum, sum_mul]
    --> ⊢ ∑ x, ∑ i, G (↑x) (↑s) d * (zipLam e * entry (hxGam e) ↑t ↑x ↑i * F (↑i) c d) = ∑ x, ∑ i, zipLam e * (entry (hxGam e) ↑t ↑x ↑i * G (↑i) (↑s) d * F (↑x) c d)
    rw [sum_comm]
    --> ⊢ ∑ y, ∑ x, G (↑x) (↑s) d * (zipLam e * entry (hxGam e) ↑t ↑x ↑y * F (↑y) c d) = …
    congr! 2 with a _ b
    --> a : Fin (hxChi e);  a✝¹ : a ∈ univ;  b : Fin (hxChi e);  a✝ : b ∈ univ
    --> ⊢ G (↑b) (↑s) d * (zipLam e * entry (hxGam e) ↑t ↑b ↑a * F (↑a) c d) = zipLam e * (entry (hxGam e) ↑t ↑a ↑b * G (↑b) (↑s) d * F (↑a) c d)
    rw [← ten_apply, ← ten_apply, ← gam, hs]
    --> ⊢ G (↑b) (↑s) d * (zipLam e * gam e d t a b * F (↑a) c d) = zipLam e * (gam e d t a b * G (↑b) (↑s) d * F (↑a) c d)
    ring

end
end Vm

end

section -- Vm.Cut



/-! The cells between the merges. -/

namespace Vm
open Finset Numerics1 NL
noncomputable section

variable (e d j : ℕ) (X Y W Z : ℕ → ℕ)

def overlapT (c : ℕ) := vmFix e j (∑ k ∈ range (hxChi e * d), zipX e (k % d) (k / d) * vmW e (k / d) * vmVal (Y (vmFrom d (hxChi e) c k)))

def cutT := pad (hxChi e * vmR e (j + 1) * (d + 1)) fun p =>
  letI b := p / (d + 1) / vmR e (j + 1)
  vmCut (vmBoost e j + 1) (hxNeg e b) (X (b * (d + 1) + p % (d + 1))) (W p) (if p % (d + 1) < d then Z (p / (d + 1) % vmR e (j + 1)) else W p)

def sizeT := √(∑ a ∈ range (hxChi e), (vmUnit e j * vmW e a * 1099511627776) ^ 2 *
  (∑ b ∈ range (vmR e j), ∑ c ∈ range (d + 1), (vmAbs (X ((a * vmR e j + b) * (d + 1) + c)) / 256 + 1) ^ 2 : ℕ))

variable {e d j X Y W Z}

lemma size_le {X : ℕ → ℕ → ℕ} (h : Fits (X j) (hxChi e * vmR e j * (d + 1))) : nrm (hxChi e) (vmR e j) (d + 1) (state e d X j) ≤ sizeT e d j (X j) := by
  simp only [sizeT, Nat.cast_sum, Nat.cast_pow, mul_sum, ← mul_pow]
  --> ⊢ … ≤ √(∑ x ∈ range (hxChi e), ∑ x_1 ∈ range (vmR e j), ∑ x_2 ∈ range (d + 1), (vmUnit e j * vmW e x * 1099511627776 * ↑(vmAbs (X j ((x * vmR e j + x_1) * (d + 1) + x_2)) / 256 + 1)) ^ 2)
  refine nrm_mono fun a ha b hb c hc => sq_le_sq.2 ?_
  --> a : ℕ;  ha : a < hxChi e;  b : ℕ;  hb : b < vmR e j;  c : ℕ;  hc : c < d + 1
  --> ⊢ |state e d X j a b c| ≤ |vmUnit e j * vmW e a * 1099511627776 * ↑(vmAbs (X j ((a * vmR e j + b) * (d + 1) + c)) / 256 + 1)|
  grw [state, gauged, cells, abs_mul, abs_val_le (h.le (idx_lt (idx_lt ha hb) hc)), mul_assoc (_ * _), abs_mul (_ * _) (_ * _), ← le_abs_self (1099511627776 * _)]
  --> ⊢ |vmUnit e j * vmW e a| * (↑(vmAbs …) * 2 ^ 32) ≤ |vmUnit e j * vmW e a| * (1099511627776 * ↑(vmAbs (X j ((a * vmR e j + b) * (d + 1) + c)) / 256 + 1))
  gcongr _ * ?_
  --> ⊢ … * 2 ^ 32 ≤ 1099511627776 * …
  norm_cast; /-> ⊢ … * 2 ^ 32 ≤ 1099511627776 * (vmAbs (X j ((a * vmR e j + b) * (d + 1) + c)) / 256 + 1) -/ omega

lemma get_eq [Model.Holds] (h : Side e d) {a b s : ℕ} (ha : a < hxChi e) (hb : b < hxChi e) (pos : 0 < vmGet e a b s) :
    vmOne * vmW e a / vmW e b * vmVal (vmGet e a b s) = nlGet (hxGam e) s a b := by
  have (a) (ha : a < hxChi e) : vmMul e a ∣ 16384 ∧ (vmMul e a : ℝ) ≠ 0 ∧ vmW e a = vmMul e a / 16384 :=
    have ⟨m, w⟩ := Model.Holds.gauge e h.lt a ha
    ⟨Nat.dvd_of_mod_eq_zero m, Nat.cast_ne_zero.2 fun z => by simp [z] at m, w⟩
  obtain ⟨⟨m, a0, wa⟩, -, b0, wb⟩ := And.intro (this a ha) (this b hb)
  --> m : vmMul e a ∣ 16384;  a0 : ↑(vmMul e a) ≠ 0;  wa : vmW e a = ↑(vmMul e a) / 16384
  --> b0 : ↑(vmMul e b) ≠ 0;  wb : vmW e b = ↑(vmMul e b) / 16384
  simp only [vmGet, nlGet, wa, wb, vmOne, val_eq, nlVal, nlUnit] at pos ⊢
  generalize min _ (nlLen _ s a) = k at *
  --> k : ℕ  ⊢ (long)
  split_ifs at pos ⊢ with _ neg
  --> _ : k < nlLen (hxGam e) s a ∧ nlCol (nlStart (hxGam e) s a + k) = b
  --> neg : nlNeg (nlStart (hxGam e) s a + k) = 0
  --> pos : 0 < 9223372036854775808 + nlMag (nlStart (hxGam e) s a + k) * vmMul e b * (16384 / vmMul e a)
  --> ⊢ 1 / 2 ^ 62 * (↑(vmMul e a) / 16384) / (↑(vmMul e b) / 16384) * (↑(9223372036854775808 + nlMag (nlStart (hxGam e) s a + k) * vmMul e b * (16384 / vmMul e a)) - 2 ^ 63) = ↑(nlMag (nlStart (hxGam e) s a + k)) * ((1 - 2 * ↑(nlNeg (nlStart (hxGam e) s a + k))) / 2 ^ 48)
  · simp only [neg, Nat.cast_add, Nat.cast_mul, Nat.cast_div m a0]; /-> ⊢ … * (↑9223372036854775808 + … * ↑(vmMul e b) * (↑16384 / ↑(vmMul e a)) - 2 ^ 63) = ↑(nlMag (nlStart (hxGam e) s a + k)) * ((1 - 2 * ↑0) / 2 ^ 48) -/ field
  --> _ : k < nlLen (hxGam e) s a ∧ nlCol (nlStart (hxGam e) s a + k) = b
  --> neg : ¬nlNeg (nlStart (hxGam e) s a + k) = 0
  --> pos : 0 < 9223372036854775808 - nlMag (nlStart (hxGam e) s a + k) * vmMul e b * (16384 / vmMul e a)
  --> ⊢ 1 / 2 ^ 62 * (↑(vmMul e a) / 16384) / (↑(vmMul e b) / 16384) * (↑(9223372036854775808 - nlMag (nlStart (hxGam e) s a + k) * vmMul e b * (16384 / vmMul e a)) - 2 ^ 63) = ↑(nlMag (nlStart (hxGam e) s a + k)) * ((1 - 2 * ↑(nlNeg (nlStart (hxGam e) s a + k))) / 2 ^ 48)
  · simp only [(neg_cases _).resolve_left neg, Nat.cast_sub (Nat.lt_of_sub_pos pos).le, Nat.cast_mul, Nat.cast_div m a0]; /-> ⊢ … * (↑9223372036854775808 - … * ↑(vmMul e b) * (↑16384 / ↑(vmMul e a)) - 2 ^ 63) = ↑(nlMag (nlStart (hxGam e) s a + k)) * ((1 - 2 * ↑1) / 2 ^ 48) -/ field
  --> _ : ¬(k < nlLen (hxGam e) s a ∧ nlCol (nlStart (hxGam e) s a + k) = b)
  --> h✝ : (k = 0 ∨ nlCol (nlStart (hxGam e) s a + (k - 1)) < b) ∧ (k = nlLen (hxGam e) s a ∨ b < nlCol (nlStart (hxGam e) s a + k))
  --> pos : 0 < 9223372036854775808
  --> ⊢ 1 / 2 ^ 62 * (↑(vmMul e a) / 16384) / (↑(vmMul e b) / 16384) * (↑9223372036854775808 - 2 ^ 63) = 0
  · ring
  --> _ : ¬(k < nlLen (hxGam e) s a ∧ nlCol (nlStart (hxGam e) s a + k) = b)
  --> h✝ : ¬((k = 0 ∨ nlCol (nlStart (hxGam e) s a + (k - 1)) < b) ∧ (k = nlLen (hxGam e) s a ∨ b < nlCol (nlStart (hxGam e) s a + k)))
  --> pos : 0 < 0
  --> ⊢ 1 / 2 ^ 62 * (↑(vmMul e a) / 16384) / (↑(vmMul e b) / 16384) * (↑0 - 2 ^ 63) = ∑ i ∈ range (nlLen (hxGam e) s a), if nlCol (nlStart (hxGam e) s a + i) = b then ↑(nlMag (nlStart (hxGam e) s a + i)) * ((1 - 2 * ↑(nlNeg (nlStart (hxGam e) s a + i))) / 2 ^ 48) else 0
  · omega

lemma cut_le {g a x w s : ℕ} {t : ℝ} (pos : 0 < vmCut (g + 1) (hxNeg e a) x w s) (hx : x ≤ 18446744073709551615) (hw : w ≤ 18446744073709551615)
    (hs : s ≤ 18446744073709551615) (ht : |vmVal s - t| ≤ 1) :
    |2 / (g + 1 : ℕ) * vmVal (vmCut (g + 1) (hxNeg e a) x w s) - (hxSig e a * vmVal w - vmOne * vmVal x * t)| ≤ 14 := by
  have := gain_near (put_le pos) (z := (hxSig e a * vmVal w - vmOne * vmVal x * t) / 2) (e' := 6) ?_
  --> this : |vmVal (vmPut (g + 1) ((if hxNeg e a = 0 then w else 18446744073709551615 - w) / 2 + vmTerm0 (vmSign x) 9223372036854775808) (4611686018427387904 + vmTerm0 (vmSign x) s) 0 0) - ↑(g + 1) * ((hxSig e a * vmVal w - vmOne * vmVal x * t) / 2)| ≤ 1 + ↑(g + 1) * 6
  · have g1 : (1 : ℝ) ≤ (g + 1 : ℕ) := by simp
    change |vmVal (vmCut (g + 1) (hxNeg e a) x w s) - _| ≤ _ at this
    --> this : |vmVal (vmCut (g + 1) (hxNeg e a) x w s) - …| ≤ 1 + ↑(g + 1) * 6
    rw [div_mul_eq_mul_div, div_sub' (by positivity), abs_div, Nat.abs_cast, div_le_iff₀ (by positivity)]
    --> ⊢ |2 * … - ↑(g + 1) * …| ≤ 14 * ↑(g + 1)
    rw [abs_le] at this ⊢
    --> this : -(1 + ↑(g + 1) * 6) ≤ … ∧ vmVal (vmCut (g + 1) (hxNeg e a) x w s) - ↑(g + 1) * ((hxSig e a * vmVal w - vmOne * vmVal x * t) / 2) ≤ 1 + ↑(g + 1) * 6
    --> ⊢ -(14 * ↑(g + 1)) ≤ … ∧ 2 * vmVal (vmCut (g + 1) (hxNeg e a) x w s) - ↑(g + 1) * (hxSig e a * vmVal w - vmOne * vmVal x * t) ≤ 14 * ↑(g + 1)
    constructor <;> linarith
  --> ⊢ |↑((if hxNeg e a = 0 then w else 18446744073709551615 - w) / 2 + vmTerm0 (vmSign x) 9223372036854775808) + ↑0 / 2 ^ 32 - (↑(4611686018427387904 + vmTerm0 (vmSign x) s) + ↑0 / 2 ^ 32) - … / 2| ≤ 6
  have range {y : ℕ} {z c : ℝ} (hy : y ≤ 18446744073709551615) (h : |z| ≤ c) : |vmVal y * z| ≤ 2 ^ 63 * c := by
    have := y.cast_nonneg (α := ℝ)
    --> this : 0 ≤ ↑y
    rify at hy
    --> hy : ↑y ≤ 18446744073709551615
    grw [abs_mul, show |vmVal y| ≤ 2 ^ 63 by rw [val_eq, abs_le]; constructor <;> linarith, h]
  have h1 := abs_le.1 (range hx ht)
  --> h1 : -(2 ^ 63 * 1) ≤ vmVal x * (vmVal s - t) ∧ vmVal x * (vmVal s - t) ≤ 2 ^ 63 * 1
  have h2 := abs_le.1 (range hs (co_sign x))
  --> h2 : -(2 ^ 63 * (1 / 2)) ≤ vmVal s * (vmCo (vmSign x) * 2 ^ 63 - vmVal x) ∧ vmVal s * (vmCo (vmSign x) * 2 ^ 63 - vmVal x) ≤ 2 ^ 63 * (1 / 2)
  obtain ⟨r, hr⟩ := term_eq (vmSign x) hs
  --> r : ℝ
  --> hr : 0 ≤ r ∧ r ≤ 2 ^ 32 ∧ 0 ≤ ↑(vmTerm1 (vmSign x) s) ∧ ↑(vmTerm1 (vmSign x) s) + 3 ≤ 3 * 2 ^ 32 ∧ ↑(vmTerm0 (vmSign x) s) * 2 ^ 64 + ↑(vmTerm1 (vmSign x) s) * 2 ^ 32 + r = ↑(vmSign x) * (2 ^ 63 - ↑(vmSign x % 2)) + vmCo (vmSign x) * vmVal s * 2 ^ 64
  obtain ⟨r', hr'⟩ := term_eq (vmSign x) (y := 9223372036854775808) (by norm_num)
  --> r' : ℝ
  --> hr' : 0 ≤ r' ∧ r' ≤ 2 ^ 32 ∧ 0 ≤ ↑(vmTerm1 (vmSign x) 9223372036854775808) ∧ ↑(vmTerm1 (vmSign x) 9223372036854775808) + 3 ≤ 3 * 2 ^ 32 ∧ ↑(vmTerm0 (vmSign x) 9223372036854775808) * 2 ^ 64 + ↑(vmTerm1 (vmSign x) 9223372036854775808) * 2 ^ 32 + r' = ↑(vmSign x) * (2 ^ 63 - ↑(vmSign x % 2)) + vmCo (vmSign x) * vmVal 9223372036854775808 * 2 ^ 64
  rw [val_zero] at hr'
  --> hr' : 0 ≤ r' ∧ r' ≤ 2 ^ 32 ∧ … ∧ … ∧ … = … + vmCo (vmSign x) * 0 * 2 ^ 64
  have half (n : ℕ) : (2 * (n / 2 : ℕ) : ℝ) ≤ n ∧ (n : ℝ) ≤ 2 * (n / 2 : ℕ) + 1 := by norm_cast; /-> ⊢ 2 * (n / 2) ≤ n ∧ n ≤ 2 * (n / 2) + 1 -/ omega
  have := half w
  --> this : 2 * ↑(w / 2) ≤ ↑w ∧ ↑w ≤ 2 * ↑(w / 2) + 1
  have := half (18446744073709551615 - w)
  --> this : 2 * ↑((18446744073709551615 - w) / 2) ≤ ↑(18446744073709551615 - w) ∧ ↑(18446744073709551615 - w) ≤ 2 * ↑((18446744073709551615 - w) / 2) + 1
  rw [hxSig, vmOne, val_eq w, abs_le]
  --> ⊢ -6 ≤ … - ((if hxNeg e a = 0 then 1 else -1) * (↑w - 2 ^ 63) - 1 / 2 ^ 62 * vmVal x * t) / 2 ∧ ↑((if hxNeg e a = 0 then w else 18446744073709551615 - w) / 2 + vmTerm0 (vmSign x) 9223372036854775808) + ↑0 / 2 ^ 32 - (↑(4611686018427387904 + vmTerm0 (vmSign x) s) + ↑0 / 2 ^ 32) - ((if hxNeg e a = 0 then 1 else -1) * (↑w - 2 ^ 63) - 1 / 2 ^ 62 * vmVal x * t) / 2 ≤ 6
  split <;> simp only [Nat.cast_sub hw, Nat.cast_add, Nat.cast_ofNat, Nat.cast_zero] at this ⊢ <;> constructor <;> linarith

lemma fix_le {s : ℝ} (pos : 0 < vmFix e j s) : ∃ t, |vmVal (vmFix e j s) - t| ≤ 1 ∧ unitY e j * s = unitW e j * t := by
  obtain ⟨le, -⟩ := ite_ne_right_iff.1 pos.ne'
  --> le : |vmScale (4 * e + 1) j vmOne 1 * vmVal (vmRound (s / vmScale (4 * e + 1) j vmOne 1)) - s| ≤ |vmScale (4 * e + 1) j vmOne 1|
  rw [vmFix, if_pos le, show unitW e j = unitY e j * vmScale (4 * e + 1) j vmOne 1 by simp only [unitW, vmScale]; /-> ⊢ vmUnitV (4 * e + 1) * vmOne * unitY e j / vmGains (4 * e + 1) j = unitY e j * (vmUnitV (4 * e + 1) * vmOne * 1 / vmGains (4 * e + 1) j) -/ ring]
  --> ⊢ ∃ t, |vmVal (vmRound (s / vmScale (4 * e + 1) j vmOne 1)) - t| ≤ 1 ∧ unitY e j * s = unitY e j * vmScale (4 * e + 1) j vmOne 1 * t
  generalize vmScale (4 * e + 1) j vmOne 1 = u at le ⊢
  --> u : ℝ;  le : |u * vmVal (vmRound (s / u)) - s| ≤ |u|
  --> ⊢ ∃ t, |vmVal (vmRound (s / u)) - t| ≤ 1 ∧ unitY e j * s = unitY e j * u * t
  generalize vmVal _ = y at le ⊢
  --> y : ℝ;  le : |u * y - s| ≤ |u|  ⊢ ∃ t, |y - t| ≤ 1 ∧ unitY e j * s = unitY e j * u * t
  rcases eq_or_ne u 0 with rfl | hu
  --> le : |0 * y - s| ≤ |0|  ⊢ ∃ t, |y - t| ≤ 1 ∧ unitY e j * s = unitY e j * 0 * t
  · exact ⟨y, by simp_all⟩
  --> hu : u ≠ 0
  · exact ⟨s / u, by rwa [sub_div' hu, abs_div, div_le_one (abs_pos.2 hu), mul_comm], by field⟩

theorem cut_ok {X : ℕ → ℕ → ℕ} (hj : j ≤ skK e) (w0 : vmW e 0 = 1) (σ0 : hxSig e 0 = 1) (init : Init e d (X 0))
    (eZ : Z = overlapT e d j Y) (eX : X (j + 1) = cutT e d j (X 0) W Z) (h0 : Fits (X 0) (hxChi e * vmR e 0 * (d + 1)))
    (hW : Fits W (hxChi e * vmR e (j + 1) * (d + 1))) (hZ : Fits Z (vmR e (j + 1))) (hX : Fits (X (j + 1)) (hxChi e * vmR e (j + 1) * (d + 1))) :
    Cut e d j (cells Y (hxChi e) (d + d)) (cells W (vmR e (j + 1)) (d + 1)) (state e d X (j + 1)) := by
  intro a ha b hb c hc
  --> a : ℕ;  ha : a < hxChi e;  b : ℕ;  hb : b < vmR e (j + 1);  c : ℕ;  hc : c < d + 1
  --> ⊢ |state e d X (j + 1) a b c - excite e d (gauged e (unitW e j) (cells W (vmR e (j + 1)) (d + 1))) (turn (gauged e (unitY e j) (turn (cells Y (hxChi e) (d + d))))) a b c| ≤ |14 * (unitW e j * vmW e a)|
  have hp := idx_lt (idx_lt ha hb) hc
  --> hp : (a * vmR e (j + 1) + b) * (d + 1) + c < hxChi e * vmR e (j + 1) * (d + 1)
  have pos := hX.pos hp
  --> pos : 0 < X (j + 1) ((a * vmR e (j + 1) + b) * (d + 1) + c)
  rw [show vmR e 0 = 1 from rfl, mul_one] at h0
  --> h0 : Fits (X 0) (hxChi e * (d + 1))
  rw [state, gauged, cells, show vmUnit e (j + 1) = 2 * unitW e j / (vmBoost e j + 1 : ℕ) by rw [vmUnit, if_neg (by omega), Nat.add_sub_cancel]; /-> ⊢ 2 * vmScale (4 * e + 1) j vmOne (vmScale (4 * e + 0) j (vmUnitG e j) (vmUnit e j)) / ↑(vmBoost e j + 1) = 2 * unitW e j / ↑(vmBoost e j + 1) -/ rfl]
  --> ⊢ |2 * unitW e j / ↑(vmBoost e j + 1) * vmW e a * vmVal (X (j + 1) ((a * vmR e (j + 1) + b) * (d + 1) + c)) - …| ≤ |14 * (unitW e j * vmW e a)|
  rw [eX, cutT, pad, if_pos hp, idx_div hc, idx_mod hc, idx_div hb, idx_mod hb] at pos ⊢
  --> pos : 0 < vmCut (vmBoost e j + 1) (hxNeg e a) (X 0 (a * (d + 1) + c)) (W …) (if c < d then Z b else W ((a * vmR e (j + 1) + b) * (d + 1) + c))
  --> ⊢ |… * vmVal (vmCut (vmBoost e j + 1) (hxNeg e a) (X 0 (a * (d + 1) + c)) (W …) (if c < d then Z b else W ((a * vmR e (j + 1) + b) * (d + 1) + c))) - …| ≤ |14 * (unitW e j * vmW e a)|
  obtain ⟨t, ht, eq⟩ := fix_le (eZ ▸ hZ.pos hb : 0 < overlapT e d j Y b)
  --> t : ℝ
  --> ht : |vmVal (vmFix e j (∑ k ∈ range (hxChi e * d), zipX e (k % d) (k / d) * vmW e (k / d) * vmVal (Y (vmFrom d (hxChi e) b k)))) - t| ≤ 1
  --> eq : unitY e j * ∑ k ∈ range (hxChi e * d), zipX e (k % d) (k / d) * vmW e (k / d) * vmVal (Y (vmFrom d (hxChi e) b k)) = unitW e j * t
  have := cut_le (t := if c < d then t else cells W (vmR e (j + 1)) (d + 1) a b c) pos (h0.le (idx_lt ha hc)) (hW.le hp)
    (by split; exacts [hZ.le hb, hW.le hp]) (by split; /-> h✝ : c < d  ⊢ |vmVal (Z b) - t| ≤ 1 -/ exacts [eZ ▸ ht, by simp [cells]])
  --> this : |2 / ↑(vmBoost e j + 1) * vmVal (vmCut (vmBoost e j + 1) (hxNeg e a) (X 0 (a * (d + 1) + c)) (W ((a * vmR e (j + 1) + b) * (d + 1) + c)) (if c < d then Z b else W ((a * vmR e (j + 1) + b) * (d + 1) + c))) - (hxSig e a * vmVal (W ((a * vmR e (j + 1) + b) * (d + 1) + c)) - vmOne * vmVal (X 0 (a * (d + 1) + c)) * if c < d then t else cells W (vmR e (j + 1)) (d + 1) a b c)| ≤ 14
  grw [abs_mul 14, Nat.abs_ofNat, ← this, ← abs_mul, sub_mul]
  refine le_of_eq (congrArg₂ (|· - ·|) (by ring) ?_)
  --> ⊢ … = (hxSig e a * vmVal (W ((a * vmR e (j + 1) + b) * (d + 1) + c)) - vmOne * vmVal (X 0 (a * (d + 1) + c)) * if c < d then t else cells W (vmR e (j + 1)) (d + 1) a b c) * (unitW e j * vmW e a)
  rw [mul_sum, ← sum_blocks (g := fun k => ∑ h ∈ range d, zipX e h k * (unitY e j * vmW e k * cells Y (hxChi e) (d + d) b k h)) _
    fun k _ => sum_congr rfl fun h hh => by rw [vmFrom, idx_div (mem_range.1 hh), idx_mod (mem_range.1 hh), cells]; ring] at eq
  --> eq : ∑ k ∈ range (hxChi e), ∑ h ∈ range d, zipX e h k * (unitY e j * vmW e k * cells Y (hxChi e) (d + d) b k h) = unitW e j * t
  simp only [excite, turn, gauged, eq]
  --> ⊢ (hxSig e a * if c < d then unitW e j * vmW e a * … - zipX e c a * (unitW e j * t) else if a = 0 then 0 else unitW e j * vmW e a * cells W (vmR e (j + 1)) (d + 1) a b c) = (hxSig e a * vmVal (W ((a * vmR e (j + 1) + b) * (d + 1) + c)) - vmOne * vmVal (X 0 (a * (d + 1) + c)) * if c < d then t else cells W (vmR e (j + 1)) (d + 1) a b c) * (unitW e j * vmW e a)
  rw [cells]
  --> ⊢ (hxSig e a * if c < d then unitW e j * vmW e a * … - zipX e c a * (unitW e j * t) else if a = 0 then 0 else unitW e j * vmW e a * vmVal (W ((a * vmR e (j + 1) + b) * (d + 1) + c))) = (hxSig e a * vmVal (W ((a * vmR e (j + 1) + b) * (d + 1) + c)) - … * if c < d then t else vmVal (W ((a * vmR e (j + 1) + b) * (d + 1) + c))) * (unitW e j * vmW e a)
  linear_combination (norm := skip) unitW e j * (if c < d then t else vmVal (W ((a * vmR e (j + 1) + b) * (d + 1) + c))) * init.get ha hc
  split_ifs with _ a0
  --> _ : c < d
  --> ⊢ hxSig e a * (… - zipX e c a * (unitW e j * t)) + unitW e j * t * (hxSig e a * zipX e c a) - ((… - … * t) * (unitW e j * vmW e a) + unitW e j * t * (vmOne * vmW e a * vmVal (X 0 (a * (d + 1) + c)))) = 0
  · ring
  --> _ : ¬c < d;  a0 : a = 0
  --> ⊢ hxSig e a * 0 + unitW e j * … * 1 - ((… - … * …) * (unitW e j * vmW e a) + unitW e j * vmVal (W ((a * vmR e (j + 1) + b) * (d + 1) + c)) * (vmOne * vmW e a * vmVal (X 0 (a * (d + 1) + c)))) = 0
  · rw [a0, w0, σ0]; /-> ⊢ 1 * 0 + unitW e j * vmVal (W ((0 * vmR e (j + 1) + b) * (d + 1) + c)) * 1 - ((1 * vmVal (W ((0 * vmR e (j + 1) + b) * (d + 1) + c)) - vmOne * vmVal (X 0 (0 * (d + 1) + c)) * vmVal (W ((0 * vmR e (j + 1) + b) * (d + 1) + c))) * (unitW e j * 1) + unitW e j * vmVal (W ((0 * vmR e (j + 1) + b) * (d + 1) + c)) * (vmOne * 1 * vmVal (X 0 (0 * (d + 1) + c)))) = 0 -/ ring
  --> _ : ¬c < d;  a0 : ¬a = 0
  --> ⊢ hxSig e a * (unitW e j * vmW e a * …) + unitW e j * … * 0 - ((… - … * …) * (unitW e j * vmW e a) + unitW e j * vmVal (W ((a * vmR e (j + 1) + b) * (d + 1) + c)) * (vmOne * vmW e a * vmVal (X 0 (a * (d + 1) + c)))) = 0
  · ring

end
end Vm

end

section -- Vm.Sound


/-! A successful `vmRun` is a `Sketch.Run`. -/

namespace Vm
open Matrix Finset Numerics1 Chance NL
open Zip (zipper)

variable {dr : Draw} {e d j n : ℕ} {X : ℕ → ℕ → ℕ} {size : ℕ → ℝ}

variable (dr e d X j) in
noncomputable def ideal : T3 := exactStep e d (vmR e j) (probes dr e d j) (state e d X j)

lemma cols_succ (h : j ≤ skK e) : vmR e (j + 1) = skR e j := by simp [vmR, h]

variable [Vm.Model.Holds] (t : Trace dr e d X size) (h : Side e d)
include h

lemma setup_ok : vmShort e d = 1 ∧ vmVertex e d 0 d (d + 1) (d + d) = 1 ∧ vmVertex e d 1 d (d + d) (d + 1) = 1 ∧
    vmVertex e d 2 d (d + 1) d = 1 ∧ vmVertex e d 3 (d + d) (d + 1) d = 1 :=
  h.d_eq ▸ (of_ite (Model.Holds.setup e h.lt)).2

lemma gauge_ne (hn : n < hxChi e) : vmW e n ≠ 0 := by
  obtain ⟨a, b⟩ := Model.Holds.gauge e h.lt n hn
  --> a : 16384 % vmMul e n = 0;  b : vmW e n = ↑(vmMul e n) / 16384
  exact b ▸ div_ne_zero (Nat.cast_ne_zero.2 fun z => by simp [z] at a) (by norm_num)

lemma cols_one : vmR e 1 = d := (cols_succ (Nat.zero_le _)).trans ((Sketch.Plan.Holds.plan e h.lt).2.1.trans h.d_eq)

lemma unpack_ideal (c) : unpack e d (ideal dr e d j X) c = ∑ b : Fin (vmR e j), ∑ s : Fin d,
    (vmUnitG e j * vmVal (vmProbe dr e j c b s)) • (zipper e d).D s *ᵥ unpack e d (state e d X j) b := by
  rw [ideal, unpack_step (by simp [hxSig, Zip.Names.Holds.vac e h.lt])]
  --> ⊢ ∑ b, ∑ t, probes dr e d j c ↑b ↑t • (zipper e d).D t *ᵥ unpack e d (state e d X j) ↑b = …
  simp only [probes, cells, probeT, idx_div (Fin.is_lt _), idx_mod (Fin.is_lt _)]

lemma last_y (s) : ((zipper e d).last *ᵥ (zipper e d).y) s = ∑ k ∈ range d, ∑ l ∈ range d,
    hxV e s l k * ∑ b ∈ range (hxChi e), zipX e l b * hxSig e b * zipX e k b - zipLam e * nlGet (hxGam e) s 0 0 := by
  have : (zipper e d).v = Pi.single ⟨0, h.chi_pos⟩ 1 := by ext; simp [zipper, Pi.single_apply, Fin.ext_iff]
  change Sum.elim _ _ ⬝ᵥ Sum.elim _ _ = _
  --> ⊢ ((zipper e d).x ᵥ* (zipper e d).S s ⊕ᵥ -(zipper e d).lam • (zipper e d).v ᵥ* (zipper e d).Γ s) ⬝ᵥ ((zipper e d).x ⊕ᵥ (zipper e d).v) = …
  rw [sumElim_dotProduct_sumElim, this, h.gam.get_eq s.2 h.chi_pos, sub_eq_add_neg]
  --> ⊢ (zipper e d).x ᵥ* (zipper e d).S s ⬝ᵥ (zipper e d).x + -(zipper e d).lam • Pi.single ⟨0, ⋯⟩ 1 ᵥ* (zipper e d).Γ s ⬝ᵥ Pi.single ⟨0, ⋯⟩ 1 = … + -(zipLam e * entry (hxGam e) (↑s) 0 0)
  congr 1
  --> ⊢ (zipper e d).x ᵥ* (zipper e d).S s ⬝ᵥ (zipper e d).x = ∑ k ∈ range d, ∑ l ∈ range d, hxV e (↑s) l k * ∑ b ∈ range (hxChi e), zipX e l b * hxSig e b * zipX e k b
  · simp [vecMul, dotProduct, Zip.Zipper.S, zipper, Fintype.sum_prod_type, diagonal_apply, sum_range, mul_sum, sum_mul,
      sum_comm (γ := Fin (hxChi e)) (α := Fin d), sig]
    --> ⊢ ∑ x, ∑ y, ∑ x_1, zipX e ↑y ↑x_1 * (hxV e ↑s ↑y ↑x * hxSig e ↑x_1) * zipX e ↑x ↑x_1 = ∑ i, ∑ i_1, ∑ i_2, hxV e ↑s ↑i_1 ↑i * (zipX e ↑i_1 ↑i_2 * hxSig e ↑i_2 * zipX e ↑i ↑i_2)
    congr! 3
    --> a✝² : x✝² ∈ univ;  a✝¹ : x✝¹ ∈ univ;  x✝ : Fin (hxChi e);  a✝ : x✝ ∈ univ
    --> ⊢ zipX e ↑x✝¹ ↑x✝ * (hxV e ↑s ↑x✝¹ ↑x✝² * hxSig e ↑x✝) * zipX e ↑x✝² ↑x✝ = hxV e ↑s ↑x✝¹ ↑x✝² * (zipX e ↑x✝¹ ↑x✝ * hxSig e ↑x✝ * zipX e ↑x✝² ↑x✝)
    ring
  --> ⊢ -(zipper e d).lam • Pi.single ⟨0, ⋯⟩ 1 ᵥ* (zipper e d).Γ s ⬝ᵥ Pi.single ⟨0, ⋯⟩ 1 = -(zipLam e * entry (hxGam e) (↑s) 0 0)
  · simp [zipper]

include t

lemma Trace.near_gam : Near (hxChi e) (hxChi e) d (fun a b s => vmOne * vmW e a / vmW e b * cells (gamT e d) (hxChi e) d a b s) (gam3 e) (nGam e) 0 :=
  .congr (.refl (by simp [nGam, h.gam.frob_eq, nrm, sum_range, gam3, sum_comm (γ := Fin d)])) t.gam

lemma Trace.err_cols (hj : j < skK e + 1) (hn : n ≤ vmR e (j + 1)) :
    nrm (hxChi e) n (d + 1) (state e d X (j + 1) - ideal dr e d j X) ≤ stepErr dr e d size j n := by
  obtain ⟨Y, W, hY, hW, cut, -⟩ := t.step j hj
  --> Y W : T3
  --> hY : Merged e 0 j d (d + 1) (d + d) (hxChi e) (vmR e j) (vmR e (j + 1)) (vmWeight (4 * e + 0) j) (cells (probeT dr e d j) (vmR e j) d) (cells (X j) (vmR e j) (d + 1)) Y
  --> hW : Merged e 1 j d (d + d) (d + 1) (vmR e (j + 1)) (hxChi e) (hxChi e) (vmWeight (4 * e + 1) 0) (cells (gamT e d) (hxChi e) d) Y W
  --> cut : Cut e d j Y W (state e d X (j + 1))
  have y := Merged.near (G := turn (gauged e (unitY e j) (turn Y))) (uN := vmUnitG e j) (uX := vmUnit e j) (fun a ha => hY a (ha.trans_le hn))
    (setup_ok h).2.1 (by omega) (n := fun _ _ => vmUnitG e j) (.refl le_rfl) (.refl (t.norm j (by omega)))
    (by simp [vmWt, mul_assoc]) (by simp [vmWt, turn, gauged, unitY])
  have w := Merged.near (G := gauged e (unitW e j) W) (uN := vmOne) (uX := unitY e j) (fun a ha b hb => hW a ha b (hb.trans_le hn))
    (setup_ok h).2.2.1 (by omega) (t.near_gam h) y (fun _ _ _ hk => by have := gauge_ne h hk; simp [vmWt, field]) (by simp [vmWt, gauged, unitW])
  refine nrm_add ((nrm_mono fun a ha b hb c hc => sq_le_sq.2 (cut a ha b (hb.trans_le hn) c hc)).trans ?_) (nrm_excite w.2 y.2) fun a b c => ?_
  --> ⊢ (nrm (hxChi e) n (d + 1) fun a b c => 14 * (unitW e j * vmW e a)) ≤ √(∑ a ∈ range (hxChi e), ↑n * (↑(d + 1) * (14 * (unitW e j * vmW e a)) ^ 2))
  · simp only [nrm, sum_const, card_range, nsmul_eq_mul, le_rfl]
  --> a b c : ℕ  ⊢ (long)
  simp only [ideal, exactStep, excite, probes.eq_unfold, state, gauged.eq_unfold, Pi.sub_apply, mul_sub, sum_sub_distrib]
  split_ifs <;> ring1

omit [Vm.Model.Holds] h in
lemma Trace.zero : unpack e d (state e d X 0) 0 = (zipper e d).y := by
  ext (w | b) <;> simp [unpack, state, gauged, cells, vmUnit, vmR, t.init.get, sig_sig, Zip.Zipper.y, zipper]

lemma Trace.first (s : Fin d) : unpack e d (ideal dr e d 0 X) s = (zipper e d).D s *ᵥ (zipper e d).y := by
  have b (r : Fin d) : vmUnitG e 0 * vmVal (vmProbe dr e 0 s 0 r) = if s = r then 1 else 0 := by
    simp only [vmProbe, if_true, Fin.val_inj]
    --> ⊢ vmUnitG e 0 * vmVal (if s = r then 13835058055282163712 else 9223372036854775808) = if s = r then 1 else 0
    split <;> norm_num [vmUnitG, vmOne, vmVal, vmZero]
  rw [unpack_ideal h, show vmR e 0 = 1 from rfl]
  --> ⊢ ∑ b, ∑ s_1, (vmUnitG e 0 * vmVal (vmProbe dr e 0 ↑s ↑b ↑s_1)) • (zipper e d).D s_1 *ᵥ unpack e d (state e d X 0) ↑b = (zipper e d).D s *ᵥ (zipper e d).y
  simp [t.zero, b]

lemma Trace.err (hj : j < skK e + 1) : nrm (hxChi e) (vmR e (j + 1)) (d + 1) (state e d X (j + 1) - ideal dr e d j X) ≤ skE e j :=
  have ⟨_, _, H⟩ := t.step j hj
  (t.err_cols h hj le_rfl).trans H.2.2.2

lemma Trace.readout (hj : j < skK e + 2) :
    Cyl.frob (of fun c : Fin (vmR e j) => (zipper e d).out *ᵥ unpack e d (state e d X j) c)
      ≤ if j = 0 then skShort e 2 else skT e (j - 1) := by
  obtain ⟨O, N, F, hO, hF, H⟩ := t.out j hj
  --> O N F : T3
  --> hO : Merged e 2 0 d (d + 1) d (vmR e 1) (hxChi e) (hxChi e) (vmWeight (4 * e + 2) 0) (cells (gamT e d) (hxChi e) d) (turn (cells (X 1) (vmR e 1) (d + 1))) O
  --> hF : Merged e 3 j (d + d) (d + 1) d (vmR e j) (hxChi e) (vmR e 1) (vmWeight (4 * e + 3) 0) N (turn (cells (X j) (vmR e j) (d + 1))) F
  --> H : outSize e d X size j O N F ≤ if j = 0 then skShort e 2 else skT e (j - 1)
  have x := t.err h (Nat.succ_pos _)
  --> x : nrm (hxChi e) (vmR e (0 + 1)) (d + 1) (state e d X (0 + 1) - ideal dr e d 0 X) ≤ skE e 0
  have x := Near.mk ((nrm_sub x).trans (add_le_add_left (t.norm 1 (by omega)) _)) x
  --> x : Near (hxChi e) (vmR e (0 + 1)) (d + 1) (state e d X (0 + 1)) (ideal dr e d 0 X) (size 1 + skE e 0) (skE e 0)
  have o := hO.near (G := gauged e (vmScale (4 * e + 2) 0 vmOne (vmUnit e 1)) O) (uN := vmOne) (uX := vmUnit e 1) (setup_ok h).2.2.2.1 (by omega)
    (t.near_gam h) x.swap (fun _ _ _ hk => by have := gauge_ne h hk; simp [vmWt, field]) (by simp [vmWt, gauged])
  --> o : Near (hxChi e) (vmR e 1) d (gauged e (vmScale (4 * e + 2) 0 vmOne (vmUnit e 1)) O) (merge d (d + 1) (hxChi e) (vmTarget e d 2) (gam3 e) (turn (ideal dr e d 0 X))) (vmOp (4 * e + 2) * nGam e * (size 1 + skE e 0)) (vmErr e 2 0 d (vmR e 1) (hxChi e) (hxChi e) (vmWeight (4 * e + 2) 0) (vmScale (4 * e + 2) 0 vmOne (vmUnit e 1)) (nGam e) 0 (size 1 + skE e 0) (skE e 0))
  have f := hF.near (uN := vmUnitN e) (uX := vmUnit e j) (n := fun _ b => vmUnitN e / vmW e b) (eN := glueErr e d X size O N) (setup_ok h).2.2.2.2 hj
    ⟨nrm_glue x.1 o.1, nrm_add le_rfl (nrm_glue x.2 o.2) fun _ _ _ => by simp only [glue, state, gauged, Pi.sub_apply]; split <;> ring⟩
    (.swap (.refl (t.norm j hj))) (fun _ _ _ hk => by have := gauge_ne h hk; simp [vmWt, field]) fun _ _ _ => rfl
  simp only [vmWt, Nat.reduceEqDiff, lt_irrefl, and_false, if_false, mul_one] at f
  refine le_of_eq_of_le ?_ ((nrm_sub f.2).trans H)
  --> ⊢ … = nrm (vmR e 1) (vmR e j) d (merge (d + d) (d + 1) (hxChi e) (vmTarget e d 3) (glue e d (ideal dr e d 0 X) (merge d (d + 1) (hxChi e) (vmTarget e d 2) (gam3 e) (turn (ideal dr e d 0 X)))) (turn fun k b s => vmUnit e j * vmW e k * turn (cells (X j) (vmR e j) (d + 1)) b k s))
  rw [← nrm_swap, Cyl.frob_eq, cols_one h]
  --> ⊢ √(∑ i, ∑ j_1, of (fun c => …) i j_1 ^ 2) = nrm (vmR e j) d d (turn …)
  simp only [nrm, turn, sum_range, Fintype.sum_prod_type, of_apply, out_unpack h.sym _ _ _ (t.first h _)]
  --> ⊢ √(∑ x, ∑ x_1, ∑ x_2, merge (d + d) (d + 1) (hxChi e) (vmTarget e d 3) … (turn (state e d X j)) ↑x_1 ↑x ↑x_2 ^ 2) = √(∑ i, ∑ i_1, ∑ i_2, merge (d + d) (d + 1) (hxChi e) (vmTarget e d 3) (glue e d (ideal dr e d 0 X) (merge d (d + 1) (hxChi e) (vmTarget e d 2) (gam3 e) (turn (ideal dr e d 0 X)))) (turn fun k b s => vmUnit e j * vmW e k * cells (X j) (vmR e j) (d + 1) k b s) ↑i_1 ↑i ↑i_2 ^ 2)
  rfl

theorem Trace.run : Sketch.Run e d dr fun i => unpack e d (state e d X (i + 1)) := by
  obtain ⟨lam, one⟩ := of_ite (setup_ok h).1
  --> lam : |(fun t => ∑ k ∈ range d, ∑ h ∈ range d, hxV e t h k * (fun h k => ∑ b ∈ range (hxChi e), zipX e h b * hxSig e b * zipX e k b) h k - zipLam e * nlGet (hxGam e) t 0 0) 0| ≤ skShort e 0
  --> one : √(∑ t ∈ range d, (fun t => ∑ k ∈ range d, ∑ h ∈ range d, hxV e t h k * (fun h k => ∑ b ∈ range (hxChi e), zipX e h b * hxSig e b * zipX e k b) h k - zipLam e * nlGet (hxGam e) t 0 0) t ^ 2) ≤ skShort e 1
  have x := t.err h (Nat.succ_pos _)
  --> x : nrm (hxChi e) (vmR e (0 + 1)) (d + 1) (state e d X (0 + 1) - ideal dr e d 0 X) ≤ skE e 0
  rw [cols_one h] at x
  --> x : nrm (hxChi e) d (d + 1) (state e d X (0 + 1) - ideal dr e d 0 X) ≤ skE e 0
  refine ⟨fun p hp => ?_, fun p hp => by rwa [last_y h, hp], ?_, ?_, ?_, fun i hi => ?_, fun i hi => ?_, ?_⟩
  --> p : Fin d;  hp : ↑p = 0  ⊢ Cyl.len ((zipper e d).D p *ᵥ (zipper e d).y) ≤ skShort e 0
  · refine le_of_eq_of_le ?_ ((nrm_sub (t.err_cols h (Nat.succ_pos _) (h.d_pos.trans_eq (cols_one h).symm))).trans t.vac)
    --> ⊢ Cyl.len ((zipper e d).D p *ᵥ (zipper e d).y) = nrm (hxChi e) (Nat.succ 0) (d + 1) (ideal dr e d 0 X)
    rw [← t.first h, hp, ← frob_unpack, Cyl.frob_eq, Fin.sum_univ_one]; /-> ⊢ Cyl.len (unpack e d (ideal dr e d 0 X) 0) = √(∑ j, of (fun c => unpack e d (ideal dr e d 0 X) ↑c) 0 j ^ 2) -/ rfl
  --> ⊢ Cyl.len ((zipper e d).last *ᵥ (zipper e d).y) ≤ skShort e 1
  · rw [sum_range] at one
    --> one : √(∑ i, … ↑i ^ 2) ≤ skShort e 1
    simpa only [Cyl.len, last_y h] using one
  --> ⊢ Cyl.len ((zipper e d).out *ᵥ (zipper e d).y) ≤ skShort e 2
  · have := t.readout h (j := 0) (by omega)
    --> this : Cyl.frob (of fun c => (zipper e d).out *ᵥ unpack e d (state e d X 0) ↑c) ≤ if 0 = 0 then skShort e 2 else skT e (0 - 1)
    rw [show vmR e 0 = 1 from rfl, Cyl.frob_eq, Fin.sum_univ_one] at this
    --> this : √(∑ j, of (fun c => …) 0 j ^ 2) ≤ …
    rwa [← t.zero]
  --> ⊢ Cyl.frob (of fun t => unpack e d (state e d X (0 + 1)) ↑t - (zipper e d).D t *ᵥ (zipper e d).y) ≤ skE e 0
  · simpa only [← frob_unpack, unpack_sub, t.first h] using x
  --> i : ℕ;  hi : i < skK e
  --> ⊢ Cyl.frob (of fun c' => unpack e d (state e d X (i + 1 + 1)) ↑c' - skA e i • ∑ c, ∑ t, Sketch.G dr i ↑c' ↑c ↑t • (zipper e d).D t *ᵥ unpack e d (state e d X (i + 1)) ↑c) ≤ skE e (i + 1)
  · refine le_of_eq_of_le ?_ (t.err h (Nat.succ_lt_succ hi))
    --> ⊢ … = nrm (hxChi e) (vmR e (i + 1 + 1)) (d + 1) (state e d X (i + 1 + 1) - ideal dr e d (i + 1) X)
    rw [cols_succ hi, ← frob_unpack]
    --> ⊢ … = Cyl.frob (of fun c => unpack e d … ↑c)
    congr! 3 with c
    --> c : Fin (skR e (i + 1))
    --> ⊢ unpack e d (state e d X (i + 1 + 1)) ↑c - skA e i • ∑ c_1, ∑ t, Sketch.G dr i ↑c ↑c_1 ↑t • (zipper e d).D t *ᵥ unpack e d (state e d X (i + 1)) ↑c_1 = …
    rw [unpack_sub, unpack_ideal h, cols_succ hi.le]
    --> ⊢ … = unpack e d (state e d X (i + 1 + 1)) ↑c - ∑ b, ∑ s, (vmUnitG e (i + 1) * vmVal (vmProbe dr e (i + 1) ↑c ↑b ↑s)) • (zipper e d).D s *ᵥ unpack e d (state e d X (i + 1)) ↑b
    simp only [smul_sum, smul_smul]
    --> ⊢ … - ∑ x, ∑ x_1, (skA e i * Sketch.G dr i ↑c ↑x ↑x_1) • (zipper e d).D x_1 *ᵥ unpack e d (state e d X (i + 1)) ↑x = …
    congr! 4
    --> x✝¹ : Fin (skR e i);  a✝¹ : x✝¹ ∈ univ;  x✝ : Fin d;  a✝ : x✝ ∈ univ
    --> ⊢ skA e i * Sketch.G dr i ↑c ↑x✝¹ ↑x✝ = vmUnitG e (i + 1) * vmVal (vmProbe dr e (i + 1) ↑c ↑x✝¹ ↑x✝)
    simp [vmUnitG, vmProbe, cols_succ hi, vmVal, vmZero, Sketch.G]
    --> ⊢ skA e i * (↑(skProbe dr i ↑c ↑x✝¹ ↑x✝) / 2 ^ 44 - 16) = skA e i / 2 ^ 59 * (32768 * ↑(skProbe dr i ↑c ↑x✝¹ ↑x✝) - 2 ^ 63)
    ring
  --> i : ℕ;  hi : i ≤ skK e
  --> ⊢ Cyl.frob (of fun c => (zipper e d).out *ᵥ unpack e d (state e d X (i + 1)) ↑c) ≤ skT e i
  · have := t.readout h (j := i + 1) (by omega)
    --> this : Cyl.frob (of fun c => (zipper e d).out *ᵥ unpack e d (state e d X (i + 1)) ↑c) ≤ if i + 1 = 0 then skShort e 2 else skT e (i + 1 - 1)
    rwa [cols_succ hi] at this
  --> ⊢ Cyl.frob (of fun c => unpack e d (state e d X (skK e + 1)) ↑c) ≤ skEnd e
  · rw [frob_unpack, ← cols_succ le_rfl]
    --> ⊢ nrm (hxChi e) (vmR e (skK e + 1)) (d + 1) (state e d X (skK e + 1)) ≤ skEnd e
    exact t.last

end Vm

end

section -- NL.Tables


/-! `name_tables f` unfolds the call of `f` in the goal.  Each of its inner functions with a capitalised name `T` becomes a variable, with an equation `T_eq`.
Otherwise a kernel that compares `T a` with `T b` unfolds `T`, and everything that `T` reads. -/

namespace NL
open Lean Meta Elab Tactic

partial def hoist (e : Expr) (xs : Array Expr) (k : Expr → Array Expr → MetaM MVarId) : MetaM MVarId :=
  match e.consumeMData with
  | .letE n t v b _ => hoist v xs fun v xs =>
    if t.isForall && n.toString.front.isUpper then withLetDecl n t v fun x => hoist (b.instantiate1 x) (xs.push x) k
    else hoist (b.instantiate1 v) xs k
  | _ => k e xs

elab "name_tables " f:ident : tactic => liftMetaTactic1 fun g => do
  let (f, goal) := (← resolveGlobalConstNoOverload f, ← instantiateMVars (← g.getType))
  let some call := goal.find? (·.isAppOf f) | failure
  hoist (← delta? call).get! #[] fun e xs => do
    let mut (type, args) := (goal.replace fun x => if x == call then e else none, #[])
    for x in xs.reverse do
      let d ← x.fvarId!.getDecl
      type := .forallE d.userName d.type ((Expr.forallE (d.userName.appendAfter "_eq") (← mkEq x d.value) type .default).abstract #[x]) .default
      args := #[x, ← mkEqRefl x] ++ args
    let new ← g.withContext <| mkFreshExprSyntheticOpaqueMVar type
    g.assign <| (mkExpectedPropHint · goal) <| ← xs.foldrM (init := mkAppN (mkExpectedPropHint new type) args) fun x b => do
      let d ← x.fvarId!.getDecl
      return .letE d.userName d.type d.value (b.abstract #[x]) false
    return (← new.mvarId!.introNP args.size).2

-- Left out here: 16 repetitive declarations (put, law_put, fresh, …, lintegral_bell).
end NL
namespace Sketch
open Real MeasureTheory Chance Numerics1
open ENNReal (ofReal)
open scoped ENNReal
variable {x y s : ℝ}

lemma lintegral_pick : ∃ r : ℝ → ℝ, (∀ u ∈ Set.Ioo 0 1, r u ≤ 16 * u - 8 ∧ 16 * u - 8 ≤ r u + 1 / 2 ^ 44) ∧
    ∀ f : ℝ → ℝ≥0∞, ∫⁻ d, f (unpack (skPick d)) ∂law = ∫⁻ u in Set.Ioo 0 1, f (r u) := by
  refine ⟨fun u => unpack (140737488355328 + ⌊(281474976710656 : ℕ) * u⌋₊ % 281474976710656), fun u ⟨h0, h1⟩ => ?_,
    fun f => lintegral_uniform ((measurable_from_nat (f := … (left out)
  --> u : ℝ;  x✝ : u ∈ Set.Ioo 0 1;  h0 : 0 < u;  h1 : u < 1
  have hu : 0 ≤ (281474976710656 : ℕ) * u := by positivity
  have := Nat.floor_le hu
  --> this : ↑⌊↑281474976710656 * u⌋₊ ≤ ↑281474976710656 * u
  have := Nat.lt_floor_add_one (281474976710656 * u)
  --> this : 281474976710656 * u < ↑⌊281474976710656 * u⌋₊ + 1
  beta_reduce
  --> ⊢ … ≤ 16 * u - 8 ∧ 16 * u - 8 ≤ … + 1 / 2 ^ 44
  rw [Nat.mod_eq_of_lt ((Nat.floor_lt hu).2 (by push_cast; linarith)), unpack]
  --> ⊢ ↑(140737488355328 + ⌊↑281474976710656 * u⌋₊) / 2 ^ 44 - 16 ≤ 16 * u - 8 ∧ 16 * u - 8 ≤ ↑(140737488355328 + ⌊↑281474976710656 * u⌋₊) / 2 ^ 44 - 16 + 1 / 2 ^ 44
  push_cast at *
  --> hu : 0 ≤ 281474976710656 * u;  this✝ : ↑⌊281474976710656 * u⌋₊ ≤ 281474976710656 * u
  --> ⊢ (140737488355328 + ↑⌊281474976710656 * u⌋₊) / 2 ^ 44 - 16 ≤ 16 * u - 8 ∧ 16 * u - 8 ≤ (140737488355328 + ↑⌊281474976710656 * u⌋₊) / 2 ^ 44 - 16 + 1 / 2 ^ 44
  constructor <;> linarith

lemma pick_le (hs : 0 < s) (m : ℝ) :
    ∫⁻ d, bell (s * (unpack (skPick d) - m)) ∂law ≤ ofReal (area / (16 * s) + 1 / 2 ^ 48) := by
  obtain ⟨r, hr, e⟩ := lintegral_pick
  --> r : ℝ → ℝ;  hr : ∀ u ∈ Set.Ioo 0 1, r u ≤ 16 * u - 8 ∧ 16 * u - 8 ≤ r u + 1 / 2 ^ 44
  --> e : ∀ (f : ℝ → ℝ≥0∞), ∫⁻ (d : Draw), f (unpack (skPick d)) ∂law = ∫⁻ (u : ℝ) in Set.Ioo 0 1, f (r u)
  obtain ⟨m, rfl⟩ : ∃ n, m = 16 * n - 8 := ⟨(m + 8) / 16, by ring⟩
  --> ⊢ ∫⁻ (d : Draw), bell (s * (unpack (skPick d) - (16 * m - 8))) ∂law ≤ ofReal (area / (16 * s) + 1 / 2 ^ 48)
  let F (u) := bell (16 * s * (u - m))
  refine (e fun x => bell (s * (x - _))).trans_le ((setLIntegral_mono' measurableSet_Ioo fun u hu => ?_).trans
    ((setLIntegral_le_lintegral _ fun u => (Set.Iic m).indicator F u + (Set.Iic m)ᶜ.indicator F (u - 1 / 2 ^ 48)
      + (Set.Icc m (m + 1 / 2 ^ 48)).indicator 1 u).trans_eq ?_))
  --> u : ℝ;  hu : u ∈ Set.Ioo 0 1
  --> ⊢ bell (s * (r u - (16 * m - 8))) ≤ (Set.Iic m).indicator F u + (Set.Iic m)ᶜ.indicator F (u - 1 / 2 ^ 48) + (Set.Icc m (m + 1 / 2 ^ 48)).indicator 1 u
  · obtain ⟨h1, h2⟩ := hr u hu
    --> h1 : r u ≤ 16 * u - 8;  h2 : 16 * u - 8 ≤ r u + 1 / 2 ^ 44
    have k {w} (h : (16 * (w - m)) ^ 2 ≤ (r u - (16 * m - 8)) ^ 2) : bell (s * (r u - (16 * m - 8))) ≤ F w :=
      bell_le (by linear_combination s ^ 2 * h)
    by_cases a : u ≤ m
    --> a : u ≤ m
    · exact le_add_right (le_add_right ((k (by nlinarith)).trans_eq (if_pos a).symm))
    --> a : ¬u ≤ m
    by_cases b : u - 1 / 2 ^ 48 ≤ m
    --> b : u - 1 / 2 ^ 48 ≤ m
    · exact le_add_left ((bell_le_one _).trans_eq (if_pos ⟨by linarith, by linarith⟩).symm)
    --> b : ¬u - 1 / 2 ^ 48 ≤ m
    · exact le_add_right (le_add_left ((k (by nlinarith)).trans_eq (if_pos b).symm))
  --> ⊢ ∫⁻ (x : ℝ), (Set.Iic m).indicator F x + (Set.Iic m)ᶜ.indicator F (x - 1 / 2 ^ 48) + (Set.Icc m (m + 1 / 2 ^ 48)).indicator 1 x = …
  have := one_le_area
  --> this : 1 ≤ area
  rw [lintegral_add_right _ (measurable_one.indicator measurableSet_Icc),
    lintegral_add_left (.indicator (by fun_prop) measurableSet_Iic), lintegral_sub_right_eq_self,
    lintegral_indicator measurableSet_Iic, lintegral_indicator measurableSet_Iic.compl,
    lintegral_add_compl _ measurableSet_Iic, lintegral_bell (by positivity), lintegral_indicator_one measurableSet_Icc,
    volume_Icc, add_sub_cancel_left, ENNReal.ofReal_add] <;> positivity

noncomputable def chance : ℝ≥0∞ := ∫⁻ d, bell (unpack (skPick d)) ∂law

lemma chance_le : chance ≤ 1 := (lintegral_mono fun _ => bell_le_one _).trans (by simp)

lemma le_chance : ofReal (area / 16 * (1 - 1 / 2 ^ 36)) ≤ chance := …  -- left out, as it's much like another proof

lemma keep_iff (d : Draw) (n : ℕ) : skKeep d (skDist n) = 1 ↔ uniform d 0 < exp (-(unpack n ^ 2 / 2)) := by
  have e : skBell (skDist n) = 4294967296 * exp (-(unpack n ^ 2 / 2)) := by
    rw [skBell, unpack, skDist]
    --> ⊢ 4294967296 * rexp (-((↑(n - 281474976710656 + (281474976710656 - n)) / 17592186044416) ^ 2 / 2)) = 4294967296 * rexp (-((↑n / 2 ^ 44 - 16) ^ 2 / 2))
    congr 4
    --> ⊢ (↑(n - 281474976710656 + (281474976710656 - n)) / 17592186044416) ^ 2 = (↑n / 2 ^ 44 - 16) ^ 2
    rcases le_total n 281474976710656 with h | h <;> rw [Nat.sub_eq_zero_of_le h, Nat.cast_add, Nat.cast_sub h] <;> ring
  generalize skDist n = m at *
  --> m : ℕ;  e : skBell m = 4294967296 * rexp (-(unpack n ^ 2 / 2))
  --> ⊢ skKeep d m = 1 ↔ uniform d 0 < rexp (-(unpack n ^ 2 / 2))
  have mono {a b} (h : a ≤ b) : skBell b ≤ skBell a := by unfold skBell; /-> ⊢ 4294967296 * rexp (-((↑b / 17592186044416) ^ 2 / 2)) ≤ 4294967296 * rexp (-((↑a / 17592186044416) ^ 2 / 2)) -/ gcongr
  have h1 : skBell m ≤ skTab (m / 68719476736) := mono (by omega)
  have h2 : skTab (m / 68719476736 + 1) ≤ skBell m := mono (by omega)
  have h3 : randint d 0 4294967296 ≤ 4294967296 * uniform d 0 :=
    (Nat.cast_le.2 (Nat.mod_le ..)).trans (Nat.floor_le (mul_nonneg (Nat.cast_nonneg _) (uniform_mem d 0).1))
  rw [skKeep, one_ne_zero.ite_eq_left_iff]
  --> ⊢ ↑(randint d 0 4294967296) < skTab (m / 68719476736) ∧ (4294967296 * uniform d 0 < skTab (m / 68719476736 + 1) ∨ 4294967296 * uniform d 0 < skBell m) ↔ …
  exact ⟨by rintro ⟨-, h | h⟩ <;> linarith, fun h => ⟨by linarith, .inr (by linarith)⟩⟩

lemma try_succ (d : Draw) (k : ℕ) : skTry d (k + 1) =
    if uniform (part d 1) 0 < exp (-(unpack (skPick (part d 0)) ^ 2 / 2)) then skPick (part d 0) else skTry (part d 2) k := …  -- left out, as it's much like another proof

lemma measurable_try (k : ℕ) : Measurable (skTry · k) := …  -- left out, as it's much like another proof

@[fun_prop] lemma measurable_round : Measurable skRound := measurable_try _

lemma lintegral_coin (h : 0 ≤ x) (A B : ℝ≥0∞) :
    ∫⁻ d, (if uniform d 0 < x then A else B) ∂law ≤ ofReal x * A + (1 - ofReal x) * B := …  -- left out, as it's much like another proof

lemma lintegral_try (f : ℕ → ℝ≥0∞) (hf : ∀ n, f n ≤ 1) {B : ℝ≥0∞}
    (hB : ∫⁻ d, bell (unpack (skPick d)) * f (skPick d) ∂law ≤ chance * B) (k : ℕ) :
    ∫⁻ d, f (skTry d k) ∂law ≤ B + (1 - chance) ^ k := …  -- left out, as it's much like another proof

theorem laplace_one {v : ℝ} (hs : 0 < s) (e : s ^ 2 = 1 + v ^ 2) (c : ℝ) : ∫⁻ d, bell (unpack (skRound d) * v + c) ∂law
    ≤ ofReal ((1 + 1 / 2 ^ 35) * (s⁻¹ + 1 / 2 ^ 44)) * bell (c / s) + ofReal (1 / 2 ^ 100) := by
  have := one_le_area
  --> this : 1 ≤ area
  refine (lintegral_try (fun n => bell (unpack n * v + c)) (fun _ => bell_le_one _) ?_ 1600).trans (add_le_add le_rfl ?_)
  --> ⊢ ∫⁻ (d : Draw), bell (unpack (skPick d)) * bell (unpack (skPick d) * v + c) ∂law ≤ chance * (… * bell (c / s))
  · have k (x) : bell x * bell (x * v + c) = bell (s * (x - -v * c / s ^ 2)) * bell (c / s) := by
      simp only [bell, ← ENNReal.ofReal_mul (exp_pos _).le, ← exp_add, mul_pow, div_pow, e]
      --> ⊢ ofReal (rexp (-(x ^ 2 / 2) + -((x * v + c) ^ 2 / 2))) = ofReal (rexp (-((1 + v ^ 2) * (x - -v * c / (1 + v ^ 2)) ^ 2 / 2) + -(c ^ 2 / (1 + v ^ 2) / 2)))
      congr 2
      --> ⊢ -(x ^ 2 / 2) + -((x * v + c) ^ 2 / 2) = … + -(c ^ 2 / (1 + v ^ 2) / 2)
      field_simp
      --> ⊢ (-x ^ 2 + -(x * v + c) ^ 2) * (1 + v ^ 2) = -(x * (1 + v ^ 2) - -(v * c)) ^ 2 + -c ^ 2
      ring
    simp only [k]
    --> ⊢ ∫⁻ (d : Draw), bell (s * (unpack (skPick d) - -v * c / s ^ 2)) * bell (c / s) ∂law ≤ …
    grw [lintegral_mul_const _ (by fun_prop), pick_le hs, ← le_chance, ← mul_assoc, ← ENNReal.ofReal_mul' (by positivity)]
    --> ⊢ ofReal (area / (16 * s) + 1 / 2 ^ 48) * bell (c / s) ≤ ofReal (area / 16 * (1 - 1 / 2 ^ 36) * …) * bell (c / s)
    gcongr 2
    --> ⊢ area / (16 * s) + 1 / 2 ^ 48 ≤ area / 16 * (1 - 1 / 2 ^ 36) * ((1 + 1 / 2 ^ 35) * (s⁻¹ + 1 / 2 ^ 44))
    linear_combination (norm := skip) 1 / 2 ^ 48 * this
    --> ⊢ area / (16 * s) + 1 / 2 ^ 48 + 1 / 2 ^ 48 * area - (… + 1 / 2 ^ 48 * 1) ≤ 0
    have : 0 < area / s := by positivity
    ring_nf at this ⊢
    --> this : 0 < area * s⁻¹
    --> ⊢ area * (-34359738367 / 664613997892457936451903530140172288) + area * s⁻¹ * (-34359738367 / 37778931862957161709568) ≤ 0
    linarith
  --> ⊢ (1 - chance) ^ 1600 ≤ ofReal (1 / 2 ^ 100)
  · grw [← le_chance, ← this, ← ENNReal.ofReal_one, ← ENNReal.ofReal_sub, ← ENNReal.ofReal_pow, pow_mul _ 16 100, ← one_div_pow _ 100]
    --> ⊢ ofReal (((1 - 1 / 16 * (1 - 1 / 2 ^ 36)) ^ 16) ^ 100) ≤ ofReal ((1 / 2) ^ 100)
    gcongr 2
    --> ⊢ (1 - 1 / 16 * (1 - 1 / 2 ^ 36)) ^ 16 ≤ 1 / 2
    all_goals norm_num

end Sketch

end

section -- Sketch.Stage




/-! One stage of the sketch: its Laplace transform and negative moments. -/

namespace Sketch
open Real MeasureTheory Chance Numerics1 Matrix Cyl
open ENNReal (ofReal)

variable {ι O : Type*} {e : ι → ℕ} {q R m : ℕ} {a b b' s s' x σ : ℝ}

noncomputable def probe (d : Draw) (i : ℕ) : ℝ := unpack (skRound (part d i))

@[fun_prop] lemma measurable_probe (i : ℕ) : Measurable (probe · i) := by unfold probe; fun_prop

lemma laplace_sum (he : e.Injective) (v : ι → ℝ) (S : Finset ι) (hS : (S.card : ℝ) ≤ 65536) :
    ∫⁻ d, bell (∑ i ∈ S, probe d (e i) * v i) ∂law
      ≤ ofReal ((1 + S.card / 2 ^ 34) * ((√(1 + ∑ i ∈ S, v i ^ 2))⁻¹ + 1 / 2 ^ 44)) := by
  induction S using Finset.cons_induction generalizing v with
  --> hS : ↑∅.card ≤ 65536
  --> ⊢ ∫⁻ (d : Draw), bell (∑ i ∈ ∅, probe d (e i) * v i) ∂law ≤ ofReal ((1 + ↑∅.card / 2 ^ 34) * ((√(1 + ∑ i ∈ ∅, v i ^ 2))⁻¹ + 1 / 2 ^ 44))
  | empty => simp [bell]
  | cons a S ha ih =>
    --> a : ι;  ha : a ∉ S
    --> ih : ∀ (v : ι → ℝ), ↑S.card ≤ 65536 → ∫⁻ (d : Draw), bell (∑ i ∈ S, probe d (e i) * v i) ∂law ≤ ofReal ((1 + ↑S.card / 2 ^ 34) * ((√(1 + ∑ i ∈ S, v i ^ 2))⁻¹ + 1 / 2 ^ 44))
    --> hS : ↑(Finset.cons a S ha).card ≤ 65536
    --> ⊢ ∫⁻ (d : Draw), bell (∑ i ∈ Finset.cons a S ha, probe d (e i) * v i) ∂law ≤ ofReal ((1 + ↑(Finset.cons a S ha).card / 2 ^ 34) * ((√(1 + ∑ i ∈ Finset.cons a S ha, v i ^ 2))⁻¹ + 1 / 2 ^ 44))
    simp only [Finset.sum_cons, Finset.card_cons, Nat.cast_succ] at hS ⊢
    --> hS : ↑S.card + 1 ≤ 65536
    --> ⊢ ∫⁻ (d : Draw), bell (probe d (e a) * v a + ∑ i ∈ S, probe d (e i) * v i) ∂law ≤ ofReal ((1 + (↑S.card + 1) / 2 ^ 34) * ((√(1 + (v a ^ 2 + ∑ i ∈ S, v i ^ 2)))⁻¹ + 1 / 2 ^ 44))
    obtain ⟨s, h1, h2⟩ : ∃ s : ℝ, 1 ≤ s ∧ s ^ 2 = 1 + v a ^ 2 :=
      ⟨_, one_le_sqrt.2 (le_add_of_nonneg_right (sq_nonneg _)), sq_sqrt (by positivity)⟩
    refine (fresh (e a) (fun d x => bell (unpack (skRound x) * v a + ∑ i ∈ S, probe d (e i) * v i))
      (by fun_prop) fun d d' hd => ?_).trans ((lintegral_mono fun d => laplace_one (by positivity) h2 _).trans ?_)
    --> d d' : Draw;  hd : ∀ (j : ℕ), j ≠ e a → part d' j = part d j
    --> ⊢ bell (probe d' (e a) * v a + ∑ i ∈ S, probe d' (e i) * v i) ≤ bell (unpack (skRound (part d' (e a))) * v a + ∑ i ∈ S, probe d (e i) * v i)
    · rw [Finset.sum_congr rfl fun i hi => by rw [probe, hd _ (he.ne (ne_of_mem_of_not_mem hi ha)), ← probe], probe]
    --> ⊢ ∫⁻ (a : Draw), ofReal ((1 + 1 / 2 ^ 35) * (s⁻¹ + 1 / 2 ^ 44)) * bell ((∑ i ∈ S, probe a (e i) * v i) / s) + ofReal (1 / 2 ^ 100) ∂law ≤ …
    simp only [Finset.sum_div, mul_div_assoc]
    --> ⊢ ∫⁻ (a : Draw), … * bell (∑ x ∈ S, probe a (e x) * (v x / s)) + ofReal (1 / 2 ^ 100) ∂law ≤ …
    grw [lintegral_add_right _ measurable_const, lintegral_const_mul' _ _ ENNReal.ofReal_ne_top, ih _ (by linarith)]
    --> ⊢ … * ofReal ((1 + ↑S.card / 2 ^ 34) * ((√(1 + ∑ i ∈ S, (v i / s) ^ 2))⁻¹ + 1 / 2 ^ 44)) + ∫⁻ (a : Draw), ofReal (1 / 2 ^ 100) ∂law ≤ …
    have h3 : 1 ≤ √(1 + ∑ i ∈ S, (v i / s) ^ 2) := one_le_sqrt.2 (le_add_of_nonneg_right (by positivity))
    rw [show 1 + (v a ^ 2 + ∑ i ∈ S, v i ^ 2) = s ^ 2 * (1 + ∑ i ∈ S, (v i / s) ^ 2) by
      simp only [div_pow, ← Finset.sum_div, ← add_assoc, ← h2]; field_simp, sqrt_mul (sq_nonneg s), sqrt_sq (by positivity),
      mul_inv, lintegral_const, measure_univ, mul_one, ← ENNReal.ofReal_mul (by positivity),
      ← ENNReal.ofReal_add (by positivity) (by positivity), mul_mul_mul_comm]
    --> ⊢ ofReal ((1 + 1 / 2 ^ 35) * (1 + ↑S.card / 2 ^ 34) * ((s⁻¹ + 1 / 2 ^ 44) * …) + 1 / 2 ^ 100) ≤ ofReal ((1 + (↑S.card + 1) / 2 ^ 34) * (s⁻¹ * (√(1 + ∑ i ∈ S, (v i / s) ^ 2))⁻¹ + 1 / 2 ^ 44))
    generalize √_ = t at h3 ⊢
    --> t : ℝ;  h3 : 1 ≤ t
    --> ⊢ ofReal (… * ((s⁻¹ + 1 / 2 ^ 44) * (t⁻¹ + 1 / 2 ^ 44)) + 1 / 2 ^ 100) ≤ ofReal ((1 + (↑S.card + 1) / 2 ^ 34) * (s⁻¹ * t⁻¹ + 1 / 2 ^ 44))
    have h4 : (s⁻¹ + 1 / 2 ^ 44) * (t⁻¹ + 1 / 2 ^ 44) ≤ (1 + 1 / 2 ^ 44) * (s⁻¹ * t⁻¹ + 1 / 2 ^ 44) := by
      linarith [mul_nonneg (sub_nonneg.2 (inv_le_one_of_one_le₀ h1)) (sub_nonneg.2 (inv_le_one_of_one_le₀ h3))]
    have h5 : 0 ≤ s⁻¹ * t⁻¹ := by positivity
    grw [h4]
    --> ⊢ ofReal (… * ((1 + 1 / 2 ^ 44) * (s⁻¹ * t⁻¹ + 1 / 2 ^ 44)) + 1 / 2 ^ 100) ≤ …
    exact ENNReal.ofReal_le_ofReal (by linarith [mul_le_mul_of_nonneg_left hS h5])

variable [Fintype ι] [Fintype O] {v : Matrix ι O ℝ}

lemma laplace_vec (he : e.Injective) (hι : Fintype.card ι ≤ 65536) (hv : ∑ i, ∑ o, v i o ^ 2 = σ) (hσ : 0 < σ)
    (hs : 1 ≤ s) (hs' : s ≤ 2 ^ 27) :
    ∫⁻ d, ofReal (exp (∑ o, (1 - s ^ 2) / 2 * ((∑ i, probe d (e i) * v i o) ^ 2 / σ))) ∂law ≤ ofReal (1.000012 / s) := by
  obtain ⟨w, h0, h1, hw⟩ : ∃ w : O → ℝ, (∀ o, 0 ≤ w o) ∧ ∑ o, w o = 1 ∧ ∀ o, ∑ i, v i o ^ 2 = w o * σ :=
    ⟨fun o => (∑ i, v i o ^ 2) / σ, fun _ => by positivity,
      by rw [← Finset.sum_div, Finset.sum_comm, hv, div_self hσ.ne'], fun _ => by field_simp⟩
  have h2 : 0 ≤ s ^ 2 - 1 := sub_nonneg.2 (one_le_pow₀ hs)
  obtain ⟨t, ht⟩ : ∃ t : O → ℝ, ∀ o, t o ^ 2 = (s ^ 2 - 1) / (w o * σ) :=
    ⟨_, fun o => sq_sqrt (div_nonneg h2 (mul_nonneg (h0 o) hσ.le))⟩
  calc _ ≤ ∫⁻ d, ∑ o, ofReal (w o) * bell (∑ i, probe d (e i) * (v i o * t o)) ∂law := by
        refine lintegral_mono fun d => ?_
        --> d : Draw
        --> ⊢ ofReal (rexp (∑ o, (1 - s ^ 2) / 2 * ((∑ i, probe d (e i) * v i o) ^ 2 / σ))) ≤ ∑ o, ofReal (w o) * bell (∑ i, probe d (e i) * (v i o * t o))
        simp only [bell, ← ENNReal.ofReal_mul (h0 _)]
        --> ⊢ … ≤ ∑ o, ofReal (w o * rexp (-(… ^ 2 / 2)))
        rw [← ENNReal.ofReal_sum_of_nonneg fun o _ => mul_nonneg (h0 o) (exp_pos _).le]
        --> ⊢ … ≤ ofReal (∑ i, w i * rexp (-((∑ i_1, probe d (e i_1) * (v i_1 i * t i)) ^ 2 / 2)))
        refine ENNReal.ofReal_le_ofReal (le_trans (exp_le_exp.2 (Finset.sum_le_sum fun o _ => ?_))
          (convexOn_exp.map_sum_le (fun o _ => h0 o) h1 fun _ _ => trivial))
        --> o : O;  x✝ : o ∈ Finset.univ  ⊢ … ≤ w o • -((∑ i, probe d (e i) * (v i o * t o)) ^ 2 / 2)
        simp only [smul_eq_mul, ← mul_assoc, ← Finset.sum_mul, mul_pow, ht]
        --> ⊢ … ≤ w o * -((∑ i, probe d (e i) * v i o) ^ 2 * ((s ^ 2 - 1) / (w o * σ)) / 2)
        linear_combination (s ^ 2 - 1) / 2 * ((∑ i, probe d (e i) * v i o) ^ 2 / σ) * div_self_le_one (w o)
    _ ≤ ∑ o, ofReal (w o) * ofReal (1.000012 / s) := by
        rw [lintegral_finsetSum _ fun _ _ => by fun_prop]
        --> ⊢ ∑ b, ∫⁻ (a : Draw), ofReal (w b) * bell (∑ i, probe a (e i) * (v i b * t b)) ∂law ≤ …
        refine Finset.sum_le_sum fun o _ => ?_
        --> o : O;  x✝ : o ∈ Finset.univ
        --> ⊢ ∫⁻ (a : Draw), ofReal (w o) * bell (∑ i, probe a (e i) * (v i o * t o)) ∂law ≤ …
        by_cases ho : w o = 0
        --> ho : w o = 0
        · simp [ho]
        --> ho : ¬w o = 0
        grw [lintegral_const_mul' _ _ ENNReal.ofReal_ne_top, laplace_sum he _ _ (Nat.cast_le_ofNat.2 hι), Finset.card_univ, hι]
        --> ⊢ ofReal (w o) * ofReal ((1 + ↑65536 / 2 ^ 34) * ((√(1 + ∑ i, (v i o * t o) ^ 2))⁻¹ + 1 / 2 ^ 44)) ≤ …
        simp only [mul_pow, ← Finset.sum_mul, hw, ht, mul_div_cancel₀ _ (mul_ne_zero ho hσ.ne'), add_sub_cancel]
        --> ⊢ ofReal (w o) * ofReal ((1 + ↑65536 / 2 ^ 34) * ((√(s ^ 2))⁻¹ + 1 / 2 ^ 44)) ≤ …
        rw [sqrt_sq (by positivity), div_eq_mul_inv _ s, Nat.cast_ofNat]
        --> ⊢ ofReal (w o) * ofReal ((1 + 65536 / 2 ^ 34) * (s⁻¹ + 1 / 2 ^ 44)) ≤ ofReal (w o) * ofReal (1.000012 * s⁻¹)
        exact mul_le_mul_right (ENNReal.ofReal_le_ofReal (by linarith [inv_anti₀ (by positivity) hs'])) _
    _ = _ := by rw [← Finset.sum_mul, ← ENNReal.ofReal_sum_of_nonneg fun o _ => h0 o, h1]; /-> ⊢ ofReal 1 * ofReal (1.000012 / s) = ofReal (1.000012 / s) -/ simp

def Lap (Y : Draw → ℝ) (q m : ℕ) (a : ℝ) : Prop :=
  ∀ s, 1 ≤ s → ∫⁻ d, ofReal (exp ((1 - s ^ 2) / 2 * Y d) / Y d ^ q) ∂law ≤ ofReal (a / s ^ m)

lemma lap_zero {Y : Draw → ℝ} (he : e.Injective) (hι : Fintype.card ι ≤ 65536) (hR : R ≤ 256) (hv : 0 < frob v)
    (h1 : ∀ d, 1 / 2 ^ 40 ≤ Y d) (h2 : ∀ d, (frob (of (fun (c : Fin R) i => probe (part d c) (e i)) * v) / frob v) ^ 2 ≤ Y d) :
    Lap Y 0 R 1.004 := by
  intro s hs
  --> s : ℝ;  hs : 1 ≤ s
  --> ⊢ ∫⁻ (d : Draw), ofReal (rexp ((1 - s ^ 2) / 2 * Y d) / Y d ^ 0) ∂law ≤ ofReal (1.004 / s ^ R)
  have s0 : 0 < s := by positivity
  have k {x y} (h : x ≤ y) := ENNReal.ofReal_le_ofReal (exp_le_exp.2 (mul_le_mul_of_nonpos_left (c := (1 - s ^ 2) / 2) h (by nlinarith)))
  --> k : ∀ {x y : ℝ}, x ≤ y → ofReal (rexp ((1 - s ^ 2) / 2 * y)) ≤ ofReal (rexp ((1 - s ^ 2) / 2 * x))
  simp only [pow_zero, div_one]
  --> ⊢ ∫⁻ (d : Draw), ofReal (rexp ((1 - s ^ 2) / 2 * Y d)) ∂law ≤ ofReal (1.004 / s ^ R)
  rcases le_total s (2 ^ 27) with h | h
  --> h : s ≤ 2 ^ 27
  · refine le_trans (lintegral_mono fun d => (k (h2 d)).trans_eq ?_) (((lintegral_parts (by fun_prop) R).trans
      (pow_le_pow_left' (laplace_vec he hι (frob_sq v).symm (by positivity) hs h) R)).trans ?_)
    --> d : Draw
    --> ⊢ ofReal (rexp ((1 - s ^ 2) / 2 * (frob ((of fun c i => probe (part d ↑c) (e i)) * v) / frob v) ^ 2)) = ∏ c, ofReal (rexp (∑ o, (1 - s ^ 2) / 2 * ((∑ i, probe (part d ↑c) (e i) * v i o) ^ 2 / frob v ^ 2)))
    · simp only [← ENNReal.ofReal_prod_of_nonneg fun _ _ => (exp_pos _).le, ← exp_sum, ← Finset.mul_sum, ← Finset.sum_div]
      --> ⊢ … = ofReal (rexp ((1 - s ^ 2) / 2 * ((∑ i, ∑ i_1, (∑ i_2, probe (part d ↑i) (e i_2) * v i_2 i_1) ^ 2) / frob v ^ 2)))
      rw [div_pow, frob_sq]
      --> ⊢ ofReal (rexp ((1 - s ^ 2) / 2 * ((∑ i, ∑ j, … i j ^ 2) / frob v ^ 2))) = …
      rfl
    --> ⊢ ofReal (1.000012 / s) ^ R ≤ ofReal (1.004 / s ^ R)
    rw [← ENNReal.ofReal_pow (by positivity), div_pow]
    --> ⊢ ofReal (1.000012 ^ R / s ^ R) ≤ ofReal (1.004 / s ^ R)
    gcongr
    --> ⊢ 1.000012 ^ R ≤ 1.004
    exact (pow_le_pow_right₀ (by norm_num) hR).trans (by norm_num)
  --> h : 2 ^ 27 ≤ s
  grw [lintegral_mono fun d => k (h1 d), lintegral_const, measure_univ, mul_one, hR, ← show exp 0 ≤ 1.004 by norm_num,
    ← exp_log (pow_pos s0 256), ← exp_sub, log_pow, Nat.cast_ofNat]
  --> ⊢ ofReal (rexp ((1 - s ^ 2) / 2 * (1 / 2 ^ 40))) ≤ ofReal (rexp (0 - 256 * log s))
  have h3 := log_le_sub_one_of_pos (by positivity : 0 < s / 2 ^ 27)
  --> h3 : log (s / 2 ^ 27) ≤ s / 2 ^ 27 - 1
  rw [log_div s0.ne' (by positivity), log_pow, Nat.cast_ofNat] at h3
  --> h3 : log s - 27 * log 2 ≤ s / 2 ^ 27 - 1
  exact ENNReal.ofReal_le_ofReal (exp_le_exp.2 (by linarith [log_le_sub_one_of_pos two_pos, sq_nonneg (s - 2 ^ 27)]))

/-- Integration over `s`, on a geometric grid. -/
lemma Lap.succ {Y : Draw → ℝ} (h : Lap Y q (m + 2) a) (hm : Measurable Y) (h1 : ∀ d, 1 / 2 ^ 40 ≤ Y d) (ha : 0 ≤ a)
    (m0 : m ≠ 0) (m1 : m ≤ 256) : Lap Y (q + 1) m (a * (1.0001 / m)) := by
  obtain ⟨ρ, ρ1, hρ⟩ : ∃ ρ : ℝ, 1 < ρ ∧ 1.0001 / m / ρ ^ m + (ρ ^ 2 - 1) / 2 ≤ 1.0001 / m := by
    refine ⟨1 + 1 / 10 ^ 7, by norm_num, ?_⟩
    --> ⊢ 1.0001 / ↑m / (1 + 1 / 10 ^ 7) ^ m + ((1 + 1 / 10 ^ 7) ^ 2 - 1) / 2 ≤ 1.0001 / ↑m
    grw [← one_add_mul_le_pow (by norm_num) m]
    --> ⊢ 1.0001 / ↑m / (1 + ↑m * (1 / 10 ^ 7)) + ((1 + 1 / 10 ^ 7) ^ 2 - 1) / 2 ≤ 1.0001 / ↑m
    field_simp
    --> ⊢ 1.0001 * 10 ^ 21 * 2 + ↑m * (10 ^ 7 + ↑m) * ((10 ^ 7 + 1) ^ 2 - 10 ^ 14) ≤ 1.0001 * 10 ^ 14 * (10 ^ 7 + ↑m) * 2
    nlinarith [m.cast_nonneg (α := ℝ), (Nat.cast_le_ofNat (α := ℝ)).2 m1]
  have ρ2 : 0 ≤ ρ ^ 2 - 1 := sub_nonneg.2 (one_le_pow₀ ρ1.le)
  suffices H : ∀ k, Lap Y (q + 1) m (a * (1.0001 / m + 2 ^ 40 / ρ ^ k)) from fun s hs => by
    --> H : ∀ (k : ℕ), Lap Y (q + 1) m (a * (1.0001 / ↑m + 2 ^ 40 / ρ ^ k));  s : ℝ;  hs : 1 ≤ s
    --> ⊢ ∫⁻ (d : Draw), ofReal (rexp ((1 - s ^ 2) / 2 * Y d) / Y d ^ (q + 1)) ∂law ≤ ofReal (a * (1.0001 / ↑m) / s ^ m)
    rw [← add_zero (1.0001 / m : ℝ)]
    --> ⊢ … ≤ ofReal (a * (1.0001 / ↑m + 0) / s ^ m)
    exact ge_of_tendsto' (ENNReal.tendsto_ofReal ((((tendsto_const_nhds.div_atTop
      (tendsto_pow_atTop_atTop_of_one_lt ρ1)).const_add _).const_mul _).div_const _)) (H · s hs)
  have Y0 (d) : 0 < Y d := lt_of_lt_of_le (by positivity) (h1 d)
  intro k
  --> k : ℕ
  induction k <;> intro s hs
  --> s : ℝ;  hs : 1 ≤ s
  --> ⊢ ∫⁻ (d : Draw), ofReal (rexp ((1 - s ^ 2) / 2 * Y d) / Y d ^ (q + 1)) ∂law ≤ ofReal (a * (1.0001 / ↑m + 2 ^ 40 / ρ ^ 0) / s ^ m)
  case zero =>
    refine (lintegral_mono (g := fun d => ofReal (2 ^ 40) * ofReal (exp ((1 - s ^ 2) / 2 * Y d) / Y d ^ q)) fun d => ?_).trans ?_
    --> d : Draw  ⊢ … ≤ (fun d => ofReal (2 ^ 40) * ofReal (rexp ((1 - s ^ 2) / 2 * Y d) / Y d ^ q)) d
    · have := Y0 d
      --> this : 0 < Y d
      refine (ENNReal.ofReal_le_ofReal ?_).trans_eq (ENNReal.ofReal_mul (by positivity))
      --> ⊢ rexp ((1 - s ^ 2) / 2 * Y d) / Y d ^ (q + 1) ≤ 2 ^ 40 * (rexp ((1 - s ^ 2) / 2 * Y d) / Y d ^ q)
      rw [pow_succ (Y d), ← div_div, div_eq_inv_mul _ (Y d)]
      --> ⊢ (Y d)⁻¹ * (rexp ((1 - s ^ 2) / 2 * Y d) / Y d ^ q) ≤ 2 ^ 40 * (rexp ((1 - s ^ 2) / 2 * Y d) / Y d ^ q)
      gcongr
      --> ⊢ (Y d)⁻¹ ≤ 2 ^ 40
      grw [← h1, one_div, inv_inv]
    --> ⊢ ∫⁻ (a : Draw), ofReal (2 ^ 40) * ofReal (rexp ((1 - s ^ 2) / 2 * Y a) / Y a ^ q) ∂law ≤ …
    grw [lintegral_const_mul' _ _ ENNReal.ofReal_ne_top, h s hs, ← ENNReal.ofReal_mul (by positivity), ← mul_div_assoc, mul_comm]
    --> ⊢ ofReal (a * 2 ^ 40 / s ^ (m + 2)) ≤ ofReal (a * (1.0001 / ↑m + 2 ^ 40 / ρ ^ 0) / s ^ m)
    gcongr
    --> ⊢ 2 ^ 40 ≤ 1.0001 / ↑m + 2 ^ 40 / ρ ^ 0
    exacts [le_add_of_nonneg_of_le (by positivity) (by simp), by omega]
  --> a✝ : Lap Y (q + 1) m (a * (1.0001 / ↑m + 2 ^ 40 / ρ ^ n✝));  s : ℝ;  hs : 1 ≤ s
  --> ⊢ ∫⁻ (d : Draw), ofReal (rexp ((1 - s ^ 2) / 2 * Y d) / Y d ^ (q + 1)) ∂law ≤ ofReal (a * (1.0001 / ↑m + 2 ^ 40 / ρ ^ (n✝ + 1)) / s ^ m)
  case succ k ih =>
    --> ih : Lap Y (q + 1) m (a * (1.0001 / ↑m + 2 ^ 40 / ρ ^ k))
    --> ⊢ … ≤ ofReal (a * (1.0001 / ↑m + 2 ^ 40 / ρ ^ (k + 1)) / s ^ m)
    refine (lintegral_mono (g := fun d => ofReal (exp ((1 - (ρ * s) ^ 2) / 2 * Y d) / Y d ^ (q + 1))
      + ofReal ((ρ ^ 2 - 1) / 2 * s ^ 2) * ofReal (exp ((1 - s ^ 2) / 2 * Y d) / Y d ^ q)) fun d => ?_).trans ?_
    --> d : Draw
    --> ⊢ … ≤ (fun d => ofReal (rexp ((1 - (ρ * s) ^ 2) / 2 * Y d) / Y d ^ (q + 1)) + ofReal ((ρ ^ 2 - 1) / 2 * s ^ 2) * ofReal (rexp ((1 - s ^ 2) / 2 * Y d) / Y d ^ q)) d
    · have := Y0 d
      --> this : 0 < Y d
      beta_reduce
      --> ⊢ ofReal (rexp ((1 - s ^ 2) / 2 * Y d) / Y d ^ (q + 1)) ≤ ofReal (rexp ((1 - (ρ * s) ^ 2) / 2 * Y d) / Y d ^ (q + 1)) + ofReal ((ρ ^ 2 - 1) / 2 * s ^ 2) * ofReal (rexp ((1 - s ^ 2) / 2 * Y d) / Y d ^ q)
      grw [← ENNReal.ofReal_mul (by positivity), ← ENNReal.ofReal_add_le,
        show (1 - (ρ * s) ^ 2) / 2 * Y d = -((ρ ^ 2 - 1) / 2 * s ^ 2 * Y d) + (1 - s ^ 2) / 2 * Y d by ring, exp_add,
        ← add_one_le_exp (-_)]
      --> ⊢ … ≤ ofReal ((-((ρ ^ 2 - 1) / 2 * s ^ 2 * Y d) + 1) * rexp ((1 - s ^ 2) / 2 * Y d) / Y d ^ (q + 1) + (ρ ^ 2 - 1) / 2 * s ^ 2 * …)
      exact le_of_eq (congrArg _ (by field_simp; /-> ⊢ 2 * Y d ^ q = (-(s ^ 2 * Y d * (ρ ^ 2 - 1)) + 2) * Y d ^ q + s ^ 2 * Y d ^ (q + 1) * (ρ ^ 2 - 1) -/ ring))
    --> ⊢ ∫⁻ (a : Draw), ofReal (rexp ((1 - (ρ * s) ^ 2) / 2 * Y a) / Y a ^ (q + 1)) + ofReal ((ρ ^ 2 - 1) / 2 * s ^ 2) * ofReal (rexp ((1 - s ^ 2) / 2 * Y a) / Y a ^ q) ∂law ≤ …
    grw [lintegral_add_left (by fun_prop), lintegral_const_mul' _ _ ENNReal.ofReal_ne_top, h s hs,
      ih _ (one_le_mul_of_one_le_of_one_le ρ1.le hs), ← ENNReal.ofReal_mul (by positivity),
      ← ENNReal.ofReal_add (by positivity) (by positivity)]
    --> ⊢ ofReal (a * (1.0001 / ↑m + 2 ^ 40 / ρ ^ k) / (ρ * s) ^ m + (ρ ^ 2 - 1) / 2 * s ^ 2 * (a / s ^ (m + 2))) ≤ …
    trans ofReal (a * (1.0001 / m / ρ ^ m + (ρ ^ 2 - 1) / 2 + 2 ^ 40 / ρ ^ (k + m)) / s ^ m)
    --> ⊢ … ≤ ofReal (a * (1.0001 / ↑m / ρ ^ m + (ρ ^ 2 - 1) / 2 + 2 ^ 40 / ρ ^ (k + m)) / s ^ m)
    · exact le_of_eq (congrArg _ (by field_simp; /-> ⊢ a * (2 * (1.0001 * ρ ^ k + ↑m * 2 ^ 40) * s ^ (m + 2) + ↑m * ρ ^ k * s ^ 2 * (ρ * s) ^ m * (ρ ^ 2 - 1)) * ρ ^ m * ρ ^ (k + m) * s ^ m = a * ρ ^ k * (ρ * s) ^ m * s ^ (m + 2) * ((1.0001 * 2 + ↑m * (ρ ^ 2 - 1) * ρ ^ m) * ρ ^ (k + m) + ↑m * 2 ^ 41 * ρ ^ m) -/ ring))
    --> ⊢ ofReal (a * (1.0001 / ↑m / ρ ^ m + (ρ ^ 2 - 1) / 2 + 2 ^ 40 / ρ ^ (k + m)) / s ^ m) ≤ …
    gcongr
    --> ⊢ 1 ≤ ρ
    exacts [ρ1.le, by omega]

noncomputable def mom (q R : ℕ) : ℝ := 1.004 * ∏ j ∈ Finset.range q, 1.0001 / ((R - 2 * (j + 1) : ℕ) : ℝ)

lemma mom_pos (h : 2 * q < R) : 0 < mom q R := mul_pos (by norm_num) <| Finset.prod_pos fun j hj =>
  div_pos (by norm_num) (Nat.cast_pos.2 (by have := Finset.mem_range.1 hj; /-> this : j < q  ⊢ 0 < R - 2 * (j + 1) -/ omega))

lemma Lap.moment {Y : Draw → ℝ} (h : Lap Y 0 R 1.004) (hm : Measurable Y) (h1 : ∀ d, 1 / 2 ^ 40 ≤ Y d) (hR : R ≤ 256)
    (hq : 2 * q < R) : Lap Y q (R - 2 * q) (mom q R) := by
  induction q with
  --> hq : 2 * 0 < R  ⊢ Lap Y 0 (R - 2 * 0) (mom 0 R)
  | zero => rwa [mom, Finset.prod_range_zero, mul_one]
  | succ q ih =>
    --> ih : 2 * q < R → Lap Y q (R - 2 * q) (mom q R);  hq : 2 * (q + 1) < R
    --> ⊢ Lap Y (q + 1) (R - 2 * (q + 1)) (mom (q + 1) R)
    rw [mom, Finset.prod_range_succ, ← mul_assoc]
    --> ⊢ Lap Y (q + 1) (R - 2 * (q + 1)) ((1.004 * ∏ x ∈ Finset.range q, 1.0001 / ↑(R - 2 * (x + 1))) * (1.0001 / ↑(R - 2 * (q + 1))))
    exact .succ ((by omega : R - 2 * q = R - 2 * (q + 1) + 2) ▸ ih (by omega)) hm h1 (mom_pos (by omega)).le (by omega) (by omega)

/-- The evidence against a length being `s`, when it seems to be at most `b`. -/
noncomputable def phi (q : ℕ) (b s : ℝ) : ENNReal := ofReal ((b / max b s) ^ (2 * q))

lemma phi_le_phi (hb : 0 < b) (hb' : 0 < b') (h : b * s' ≤ b' * max b s) : phi q b s ≤ phi q b' s' := by
  refine ENNReal.ofReal_le_ofReal (pow_le_pow_left₀ (by positivity) ?_ _)
  --> ⊢ b / max b s ≤ b' / max b' s'
  rw [div_le_div_iff₀ (by positivity) (by positivity), mul_max_of_nonneg _ _ hb.le]
  --> ⊢ max (b * b') (b * s') ≤ b' * max b s
  exact max_le (by grw [← le_max_left, mul_comm]) h

lemma phi_eq_one (hb : 0 < b) (h : s ≤ b) : phi q b s = 1 := by simp [phi, h, hb.ne']

lemma phi_le_one (hb : 0 < b) : phi q b s ≤ 1 :=
  (phi_le_phi hb hb (by grw [← le_max_left])).trans_eq (phi_eq_one hb le_rfl)

lemma phi_shift (hb : 0 < b) (hx : 0 ≤ x) (ha : 0 < a) (h : a * s' ≤ s + x) : phi q b s ≤ phi q ((b + x) / a) s' := by
  refine phi_le_phi hb (by positivity) ?_
  --> ⊢ b * s' ≤ (b + x) / a * max b s
  rw [div_mul_eq_mul_div, le_div_iff₀ ha]
  --> ⊢ b * s' * a ≤ (b + x) * max b s
  nlinarith [le_max_left b s, le_max_right b s]

lemma root_pos : 0 < skRoot q x := exp_pos _

lemma root_pow (hq : 0 < q) (hx : 0 < x) : skRoot q x ^ (2 * q) = x := by
  rw [skRoot, ← exp_nat_mul, mul_div_cancel₀ _ (by positivity), exp_log hx]

lemma le_of_phi {p : ENNReal} {j : ℕ} (h0 : 0 < q) (hb : 0 < b) (hj : j ≤ 100) (hp : 1 / 10 ^ 9 < p.toReal)
    (h : p ≤ phi q b s + j • ofReal (1 / 10 ^ 12)) : s ≤ skRoot q 1120000000 * b := by
  rw [phi, ← ENNReal.ofReal_nsmul, ← ENNReal.ofReal_add (by positivity) (by positivity), nsmul_eq_mul] at h
  --> h : p ≤ ofReal ((b / max b s) ^ (2 * q) + ↑j * (1 / 10 ^ 12))
  have hr := root_pos (q := q) (x := 1120000000)
  --> hr : 0 < skRoot q 1120000000
  contrapose! hp
  --> hp : skRoot q 1120000000 * b < s  ⊢ p.toReal ≤ 1 / 10 ^ 9
  grw [ENNReal.toReal_le_of_le_ofReal (by positivity) h, hj, ← le_max_of_le_right (b := b) hp.le]
  --> ⊢ (b / (skRoot q 1120000000 * b)) ^ (2 * q) + ↑100 * (1 / 10 ^ 12) ≤ 1 / 10 ^ 9
  rw [div_mul_cancel_right₀ hb.ne', inv_pow, root_pow h0] <;> norm_num

lemma loss_pos : 0 < skLoss q R := root_pos

theorem stage (he : e.Injective) (hι : Fintype.card ι ≤ 65536) (hR : R ≤ 256) (h0 : 0 < q) (hq : 2 * q < R)
    (hb : 0 < b) (v : Matrix ι O ℝ) : ∫⁻ d, phi q b (frob (of (fun (c : Fin R) i => probe (part d c) (e i)) * v)) ∂law
      ≤ phi q (skLoss q R * b) (frob v) + ofReal (1 / 10 ^ 12) := by
  have hl : 0 < skLoss q R * b := mul_pos loss_pos hb
  rcases le_or_gt (frob v) (skLoss q R * b) with hs | hs
  --> hs : frob v ≤ skLoss q R * b
  · rw [phi_eq_one hl hs]
    --> ⊢ ∫⁻ (d : Draw), phi q b (frob ((of fun c i => probe (part d ↑c) (e i)) * v)) ∂law ≤ 1 + ofReal (1 / 10 ^ 12)
    exact le_add_right ((lintegral_mono fun _ => phi_le_one hb).trans (by simp))
  --> hs : skLoss q R * b < frob v
  have hv := hl.trans hs
  --> hv : 0 < frob v
  obtain ⟨N, hN⟩ : ∃ N : Draw → ℝ, ∀ d, frob (of (fun (c : Fin R) i => probe (part d c) (e i)) * v) = N d := ⟨_, fun _ => rfl⟩
  have hm : Measurable N := by simp only [← funext hN, frob_eq, mul_apply, of_apply]; /-> ⊢ Measurable fun x => √(∑ x_1, ∑ x_2, (∑ j, probe (part x ↑x_1) (e j) * v j x_2) ^ 2) -/ fun_prop
  obtain ⟨t, ht⟩ : ∃ t, max (b / frob v) (1 / 2 ^ 20) = t := ⟨_, rfl⟩
  obtain ⟨t1, t2⟩ := max_le_iff.1 ht.le
  --> t1 : b / frob v ≤ t;  t2 : 1 / 2 ^ 20 ≤ t
  have t0 : 0 < t := by linarith
  have h1 (d) : 1 / 2 ^ 40 ≤ max t (N d / frob v) ^ 2 := by grw [← le_max_left, ← t2]; /-> ⊢ 1 / 2 ^ 40 ≤ (1 / 2 ^ 20) ^ 2 -/ norm_num
  have := (lap_zero he hι hR hv h1 fun d => pow_le_pow_left₀ (div_nonneg (frob_nonneg _) hv.le)
    (hN d ▸ le_max_right ..) 2).moment (by fun_prop) h1 hR hq 1 le_rfl
  --> this : ∫⁻ (d : Draw), ofReal (rexp ((1 - 1 ^ 2) / 2 * (fun d => max t (N d / frob v) ^ 2) d) / (fun d => max t (N d / frob v) ^ 2) d ^ q) ∂law ≤ ofReal (mom q R / 1 ^ (R - 2 * q))
  simp only [one_pow, sub_self, zero_div, zero_mul, exp_zero, div_one, ← pow_mul, hN] at this ⊢
  --> this : ∫⁻ (d : Draw), ofReal (1 / max t (N d / frob v) ^ (2 * q)) ∂law ≤ ofReal (mom q R)
  --> ⊢ ∫⁻ (d : Draw), phi q b (N d) ∂law ≤ phi q (skLoss q R * b) (frob v) + ofReal (1 / 10 ^ 12)
  grw [lintegral_mono fun d => phi_le_phi (s' := N d / frob v) hb t0 (by grw [← t1, mul_comm_div, ← le_max_right])]
  --> ⊢ ∫⁻ (a : Draw), phi q t (N a / frob v) ∂law ≤ phi q (skLoss q R * b) (frob v) + ofReal (1 / 10 ^ 12)
  simp only [phi, div_pow t, div_eq_mul_one_div (t ^ _), ENNReal.ofReal_mul (pow_pos t0 _).le]
  --> ⊢ ∫⁻ (a : Draw), ofReal (t ^ (2 * q)) * ofReal (1 / max t (N a / frob v) ^ (2 * q)) ∂law ≤ ofReal ((skLoss q R * b / max (skLoss q R * b) (frob v)) ^ (2 * q)) + ofReal (1 / 10 ^ 12)
  grw [lintegral_const_mul' _ _ ENNReal.ofReal_ne_top, this, ← ENNReal.ofReal_mul (by positivity)]
  --> ⊢ ofReal (t ^ (2 * q) * mom q R) ≤ …
  obtain rfl | rfl := ht ▸ max_choice (b / frob v) (1 / 2 ^ 20)
  --> ht : max (b / frob v) (1 / 2 ^ 20) = b / frob v;  t1 : b / frob v ≤ b / frob v
  --> t2 : 1 / 2 ^ 20 ≤ b / frob v;  t0 : 0 < b / frob v
  --> h1 : ∀ (d : Draw), 1 / 2 ^ 40 ≤ max (b / frob v) (N d / frob v) ^ 2
  --> this : ∫⁻ (d : Draw), ofReal (1 / max (b / frob v) (N d / frob v) ^ (2 * q)) ∂law ≤ ofReal (mom q R)
  --> ⊢ ofReal ((b / frob v) ^ (2 * q) * mom q R) ≤ …
  · rw [max_eq_right hs.le, mul_div_assoc, mul_pow, skLoss, ← mom, root_pow h0 (mom_pos hq), mul_comm]
    --> ⊢ ofReal (mom q R * (b / frob v) ^ (2 * q)) ≤ ofReal (mom q R * (b / frob v) ^ (2 * q)) + ofReal (1 / 10 ^ 12)
    exact le_self_add
  --> ht : max (b / frob v) (1 / 2 ^ 20) = 1 / 2 ^ 20;  t1 : b / frob v ≤ 1 / 2 ^ 20
  --> t2 : 1 / 2 ^ 20 ≤ 1 / 2 ^ 20;  t0 : 0 < 1 / 2 ^ 20
  --> h1 : ∀ (d : Draw), 1 / 2 ^ 40 ≤ max (1 / 2 ^ 20) (N d / frob v) ^ 2
  --> this : ∫⁻ (d : Draw), ofReal (1 / max (1 / 2 ^ 20) (N d / frob v) ^ (2 * q)) ∂law ≤ ofReal (mom q R)
  --> ⊢ ofReal ((1 / 2 ^ 20) ^ (2 * q) * mom q R) ≤ …
  refine le_add_left (ENNReal.ofReal_le_ofReal ?_)
  --> ⊢ (1 / 2 ^ 20) ^ (2 * q) * mom q R ≤ 1 / 10 ^ 12
  grw [mom, Finset.prod_le_prod (g := fun _ => (1.0001 : ℝ)) (fun _ _ => by positivity) fun j hj =>
    div_le_self (by norm_num) (Nat.one_le_cast.2 (by have := Finset.mem_range.1 hj; /-> j : ℕ;  hj : j ∈ Finset.range q;  this : j < q  ⊢ 1 ≤ R - 2 * (j + 1) -/ omega))]
  --> ⊢ (1 / 2 ^ 20) ^ (2 * q) * (1.004 * ∏ i ∈ Finset.range q, 1.0001) ≤ 1 / 10 ^ 12
  grw [Finset.prod_const, Finset.card_range, mul_left_comm, pow_mul, ← mul_pow, pow_le_of_le_one _ _ h0.ne'] <;> norm_num

end Sketch

end

section -- Sketch.Mass



namespace Sketch
open Real MeasureTheory Chance Numerics1 Matrix Cyl Zip

variable {P W O C : Type} [Fintype P] [Fintype W] [Fintype O] [Fintype C] (D : Hex.Ten P W W) (M : Matrix O W ℝ) (k : ℕ)

/-- The length of all that the columns `Z c` emit after `k` more steps. -/
noncomputable def emit (Z : C → W → ℝ) : ℝ := √(∑ c, mass D M k (Z c))

lemma exists_mass : ∃ (O' : Type) (_ : Fintype O') (B : Matrix W O' ℝ), ∀ z, mass D M k z = ∑ o, (z ᵥ* B) o ^ 2 := by
  induction k with
  --> ⊢ ∃ O' x B, ∀ (z : W → ℝ), mass D M 0 z = ∑ o, (z ᵥ* B) o ^ 2
  | zero => exact ⟨O, inferInstance, Mᵀ, by simp [mass, vecMul_transpose]⟩
  | succ k ih =>
    --> ih : ∃ O' x B, ∀ (z : W → ℝ), mass D M k z = ∑ o, (z ᵥ* B) o ^ 2
    --> ⊢ ∃ O' x B, ∀ (z : W → ℝ), mass D M (k + 1) z = ∑ o, (z ᵥ* B) o ^ 2
    obtain ⟨O', _, B, h⟩ := ih
    --> O' : Type;  w✝ : Fintype O';  B : Matrix W O' ℝ
    --> h : ∀ (z : W → ℝ), mass D M k z = ∑ o, (z ᵥ* B) o ^ 2
    refine ⟨P × O', inferInstance, of fun w p => ((D p.1)ᵀ * B) w p.2, fun z => ?_⟩
    --> z : W → ℝ  ⊢ mass D M (k + 1) z = ∑ o, (z ᵥ* of fun w p => ((D p.1)ᵀ * B) w p.2) o ^ 2
    simp only [mass, h, Fintype.sum_prod_type, vecMul_mulVec]
    --> ⊢ ∑ x, ∑ x_1, (z ᵥ* ((D x)ᵀ * B)) x_1 ^ 2 = ∑ x, ∑ y, (z ᵥ* of fun w p => ((D p.1)ᵀ * B) w p.2) (x, y) ^ 2
    rfl

lemma exists_emit : ∃ (O' : Type) (_ : Fintype O') (B : Matrix W O' ℝ), ∀ {C : Type} [Fintype C] (Z : C → W → ℝ),
    emit D M k Z = frob (of Z * B) := by
  obtain ⟨O', i, B, h⟩ := exists_mass D M k
  --> O' : Type;  i : Fintype O';  B : Matrix W O' ℝ;  h : ∀ (z : W → ℝ), mass D M k z = ∑ o, (z ᵥ* B) o ^ 2
  exact ⟨O', i, B, fun Z => by simp only [emit, h, frob_eq]; /-> Z : C✝ → W → ℝ  ⊢ √(∑ x, ∑ o, (Z x ᵥ* B) o ^ 2) = √(∑ i_1, ∑ j, (of Z * B) i_1 j ^ 2) -/ rfl⟩

lemma emit_smul {a : ℝ} (h : 0 ≤ a) (Z : C → W → ℝ) : emit D M k (fun c => a • Z c) = a * emit D M k Z := by
  obtain ⟨_, _, B, hB⟩ := exists_emit D M k
  --> w✝ : Fintype w✝¹;  B : Matrix W w✝¹ ℝ
  --> hB : ∀ {C : Type} [inst : Fintype C] (Z : C → W → ℝ), emit D M k Z = frob (of Z * B)
  rw [hB, hB]
  --> ⊢ frob ((of fun c => a • Z c) * B) = a * frob (of Z * B)
  exact (congrArg frob (Matrix.smul_mul a (of Z) B)).trans ((len_smul a _).trans (by rw [abs_of_nonneg h]; /-> ⊢ (a * len fun p => (of Z * B) p.1 p.2) = a * frob (of Z * B) -/ rfl))

lemma emit_stage {q R R' d : ℕ} {b : ℝ} (D : Hex.Ten (Fin d) W W) (hd : d ≤ 256) (hR' : R' ≤ 256) (hR : R ≤ 256)
    (h0 : 0 < q) (hq : 2 * q < R) (hb : 0 < b) (Z : Fin R' → W → ℝ) :
    ∫⁻ x, phi q b (emit D M k fun c' : Fin R => ∑ c : Fin R', ∑ t : Fin d,
      (skRound (part (part x (c' % 256)) ((256 * c + t) % 65536)) / 2 ^ 44 - 16 : ℝ) • D t *ᵥ Z c) ∂law
      ≤ phi q (skLoss q R * b) (emit D M (k + 1) Z) + .ofReal (1 / 10 ^ 12) := by
  obtain ⟨_, _, B, hB⟩ := exists_emit D M k
  --> w✝ : Fintype w✝¹;  B : Matrix W w✝¹ ℝ
  --> hB : ∀ {C : Type} [inst : Fintype C] (Z : C → W → ℝ), emit D M k Z = frob (of Z * B)
  have := stage (e := fun p : Fin R' × Fin d => (256 * p.1 + p.2) % 65536) (fun p p' h => by ext <;> grind)
    (by simpa using Nat.mul_le_mul hR' hd) hR h0 hq hb (of (fun p : Fin R' × Fin d => D p.2 *ᵥ Z p.1) * B)
  --> this : ∫⁻ (d_1 : Draw), phi q b (frob ((of fun c i => probe (Chance.part d_1 ↑c) ((256 * ↑i.1 + ↑i.2) % 65536)) * ((of fun p => D p.2 *ᵥ Z p.1) * B))) ∂law ≤ phi q (skLoss q R * b) (frob ((of fun p => D p.2 *ᵥ Z p.1) * B)) + ENNReal.ofReal (1 / 10 ^ 12)
  rw [← hB, emit, Fintype.sum_prod_type] at this
  --> this : … ≤ phi q (skLoss q R * b) √(∑ x, ∑ y, mass D M k (D (x, y).2 *ᵥ Z (x, y).1)) + ENNReal.ofReal (1 / 10 ^ 12)
  refine le_of_eq_of_le (lintegral_congr fun x => ?_) this
  --> x : Draw
  --> ⊢ … = phi q b (frob ((of fun c i => probe (Chance.part x ↑c) ((256 * ↑i.1 + ↑i.2) % 65536)) * ((of fun p => D p.2 *ᵥ Z p.1) * B)))
  rw [hB, ← Matrix.mul_assoc]
  --> ⊢ phi q b (frob ((of …) * B)) = phi q b (frob ((… * of fun p => D p.2 *ᵥ Z p.1) * B))
  congr 3
  --> ⊢ … = … * of fun p => D p.2 *ᵥ Z p.1
  ext c w
  --> c : Fin R;  w : W  ⊢ of (fun c' => …) c w = (… * of fun p => D p.2 *ᵥ Z p.1) c w
  simp [mul_apply, Fintype.sum_prod_type, probe, unpack, Nat.mod_eq_of_lt (c.2.trans_le hR)]

variable {D M} {c ν E : ℝ} {Z Z' : C → W → ℝ}

lemma emit_le (h : Decay D M c ν) (hZ : frob (of Z) ≤ E) : emit D M k Z ≤ c * ν ^ k * E := by
  have := mul_nonneg h.1 (pow_nonneg h.2 k)
  --> this : 0 ≤ c * ν ^ k
  grw [← hZ, emit, Finset.sum_le_sum fun c _ => h.le k (Z c), ← Finset.mul_sum, sqrt_mul (sq_nonneg _), sqrt_sq this, frob_eq]
  --> ⊢ c * ν ^ k * √(∑ i, ∑ w, Z i w ^ 2) ≤ c * ν ^ k * √(∑ i, ∑ j, of Z i j ^ 2)
  rfl

lemma emit_near (h : Decay D M c ν) (hZ : frob (of fun c => Z c - Z' c) ≤ E) :
    emit D M k Z' ≤ emit D M k Z + c * ν ^ k * E := by
  obtain ⟨_, _, B, hB⟩ := exists_emit D M k
  --> w✝ : Fintype w✝¹;  B : Matrix W w✝¹ ℝ
  --> hB : ∀ {C : Type} [inst : Fintype C] (Z : C → W → ℝ), emit D M k Z = frob (of Z * B)
  grw [← emit_le k h hZ, hB, hB, hB, ← frob_sub_le, ← Matrix.sub_mul]
  --> ⊢ frob (of Z' * B) ≤ frob ((of Z - of fun c => Z c - Z' c) * B)
  exact le_of_eq (congrArg (fun A => frob (A * B)) (sub_sub_cancel (of Z) (of Z')).symm)

lemma Past.mono {α : Sort*} {i j : ℕ} {f : Draw → α} (h : Past i f) (hij : i ≤ j) : Past j f :=
  fun d d' hd => h d d' fun l hl => hd l (hl.trans_le hij)

lemma Past.measurable {i : ℕ} {f : Draw → ENNReal} (h : Past i f) : Measurable f := by
  let g (d) (p : Fin i × Fin 256 × Fin 65536) := skRound (part (part (part d p.1) p.2.1) p.2.2)
  have : f.FactorsThrough g := fun d d' hd => h d d' fun j hj => by
    --> d d' : Draw;  hd : g d = g d';  j : ℕ;  hj : j < i  ⊢ skProbe d j = skProbe d' j
    funext c' c t
    --> c' c t : ℕ  ⊢ skProbe d j c' c t = skProbe d' j c' c t
    exact congrFun hd (⟨j, hj⟩, .ofNat _ c', .ofNat _ (256 * c + t))
  rw [← this.extend_comp fun _ => 0]
  --> ⊢ Measurable ((Function.extend g f fun x => 0) ∘ g)
  exact (measurable_of_countable _).comp (by fun_prop)

end Sketch

end

section -- Prob.Likely


namespace Prob
open MeasureTheory Chance

/-- The last conjunct of `Facts` is `Likely Passes`. -/
def Likely (P : Draw → Prop) : Prop := (1 : ℝ) / 10 ^ 9 < law.real {d | P d}

lemma Likely.mono {P Q : Draw → Prop} (h : Likely P) (hPQ : ∀ d, P d → Q d) : Likely Q :=
  lt_of_lt_of_le h (measureReal_mono hPQ)

lemma Likely.exists {P : Draw → Prop} (h : Likely P) : ∃ d, P d := by
  by_contra! hP
  norm_num [Likely, hP] at h

lemma Likely.of_part {P : Draw → Prop} (i : ℕ) (h : Likely fun d => P (part d i)) : Likely P := …  -- left out, as it's much like another proof

end Prob

end

section -- Sketch.Main




/-! If the sketch passes with probability above 10⁻⁹, the pieces are small.  `phi` is a supermartingale along the stages. -/

namespace Sketch
open MeasureTheory Chance Numerics1 Matrix Cyl Zip NL

variable [Piece.Holds] {e d k q : ℕ} (h : Side e d) {Z : Draw → ℕ → ℕ → Fin d × Fin (hxChi e) ⊕ Fin (hxChi e) → ℝ}

def Good (Z : Draw → ℕ → ℕ → Fin d × Fin (hxChi e) ⊕ Fin (hxChi e) → ℝ) (dr : Draw) : ℕ → Prop
  | 0 => frob (of fun t : Fin d => Z dr 0 t - (zipper e d).D t *ᵥ (zipper e d).y) ≤ skE e 0
  | i + 1 => Good Z dr i ∧ frob (of fun c' : Fin (skR e (i + 1)) => Z dr (i + 1) c' -
    skA e i • ∑ c : Fin (skR e i), ∑ t : Fin d, G dr i c' c t • (zipper e d).D t *ᵥ Z dr i c) ≤ skE e (i + 1)

open Classical in
noncomputable def wealth (Z : Draw → ℕ → ℕ → Fin d × Fin (hxChi e) ⊕ Fin (hxChi e) → ℝ) (q k i : ℕ) (b : ℝ) (dr : Draw) :=
  if Good Z dr i then phi q b (emit (zipper e d).D (zipper e d).out (k - i) fun c : Fin (skR e i) => Z dr i c) else 0

variable (hZ : ∀ i ≤ skK e, Past i (Z · i)) {i : ℕ} {b : ℝ}

omit [Piece.Holds] in include hZ in
lemma past_good (hi : i ≤ skK e) : Past i (Good Z · i) := by
  induction i with
  --> hi : 0 ≤ skK e  ⊢ Past 0 fun x => Good Z x 0
  | zero => exact fun x y hx => by simp only [Good, hZ 0 hi x y hx]
  | succ i ih =>
    --> ih : i ≤ skK e → Past i fun x => Good Z x i;  hi : i + 1 ≤ skK e
    --> ⊢ Past (i + 1) fun x => Good Z x (i + 1)
    intro x y hx
    --> x y : Draw;  hx : ∀ j < i + 1, skProbe x j = skProbe y j
    --> ⊢ (fun x => Good Z x (i + 1)) x = (fun x => Good Z x (i + 1)) y
    simp only [Good, G, hZ _ hi x y hx, (hZ i (by omega)).mono i.le_succ x y hx,
      (ih (by omega)).mono i.le_succ x y hx, hx i i.lt_succ_self]

omit [Piece.Holds] in include hZ in
lemma measurable_wealth (hi : i ≤ skK e) : Measurable (wealth Z q k i b) :=
  Past.measurable (i := i) fun x y hx => by
    --> ⊢ wealth Z q k i b x = wealth Z q k i b y
    classical
    exact if_congr (past_good hZ hi x y hx).to_iff (by simp only [hZ i hi x y hx]) rfl

include h

lemma back_pos (hi : i ≤ skK e) (hb : 0 < b) : 0 < skBack e q k i b := by
  obtain ⟨-, -, -, hp⟩ := Plan.Holds.plan e h.lt
  --> hp : ∀ i < skK e + 1, skR e i ≤ 256 ∧ 0 < skA e i ∧ 0 < skE e i ∧ 0 < skT e i
  obtain ⟨hc, hν, -⟩ := decay h
  --> hc : 0 ≤ zipC e;  hν : 0 ≤ zipNu e
  induction i generalizing b with
  --> hi : 0 ≤ skK e  ⊢ 0 < skBack e q k 0 b
  | zero => rwa [skBack, if_pos rfl]
  | succ i ih =>
    --> ih : ∀ {b : ℝ}, i ≤ skK e → 0 < b → 0 < skBack e q k i b;  hi : i + 1 ≤ skK e
    --> ⊢ 0 < skBack e q k (i + 1) b
    rw [skBack, if_neg i.succ_ne_zero]
    --> ⊢ 0 < skBack e q k (i + 1 - 1) (skLoss q (skR e (i + 1)) * ((b + zipC e * zipNu e ^ (k - (i + 1)) * skE e (i + 1)) / skA e (i + 1 - 1)))
    have := (hp (i + 1) (by omega)).2.2.1
    --> this : 0 < skE e (i + 1)
    exact ih (by omega) (mul_pos loss_pos (div_pos (by positivity) (hp i (by omega)).2.1))

include hZ

lemma lintegral_wealth (h0 : 0 < q) (hi : i ≤ skK e) (hk : i ≤ k) (hq : ∀ j < i, 2 * q < skR e (j + 1)) (hb : 0 < b) :
    ∫⁻ dr, wealth Z q k i b dr ∂law ≤ phi q (skBack e q k i b)
      (√(mass (zipper e d).D (zipper e d).out (k + 1) (zipper e d).y) - zipC e * zipNu e ^ k * skE e 0)
      + i • .ofReal (1 / 10 ^ 12) := by
  classical
  obtain ⟨-, hd, -, hp⟩ := Plan.Holds.plan e h.lt
  --> hd : skR e 0 = hxDim (e / 2)
  --> hp : ∀ i < skK e + 1, skR e i ≤ 256 ∧ 0 < skA e i ∧ 0 < skE e i ∧ 0 < skT e i
  obtain ⟨hc, hν, -⟩ := decay h
  --> hc : 0 ≤ zipC e;  hν : 0 ≤ zipNu e
  rw [h.d_eq] at hd
  --> hd : skR e 0 = d
  induction i generalizing b with
  | zero =>
    --> hi : 0 ≤ skK e;  hk : 0 ≤ k;  hq : ∀ j < 0, 2 * q < skR e (j + 1)
    --> ⊢ ∫⁻ (dr : Draw), wealth Z q k 0 b dr ∂law ≤ phi q (skBack e q k 0 b) … + 0 • ENNReal.ofReal (1 / 10 ^ 12)
    refine le_add_right ((lintegral_mono fun dr => ?_).trans_eq (by rw [lintegral_const, measure_univ, mul_one]))
    --> dr : Draw  ⊢ wealth Z q k 0 b dr ≤ …
    rw [skBack, if_pos rfl, wealth, hd]
    --> ⊢ (if Good Z dr 0 then phi q b (emit (zipper e d).D (zipper e d).out (k - 0) fun c => Z dr 0 ↑c) else 0) ≤ phi q b …
    split
    --> h✝ : Good Z dr 0
    --> ⊢ phi q b (emit (zipper e d).D (zipper e d).out (k - 0) fun c => Z dr 0 ↑c) ≤ phi q b (√(mass (zipper e d).D (zipper e d).out (k + 1) (zipper e d).y) - zipC e * zipNu e ^ k * skE e 0)
    · refine phi_le_phi hb hb (mul_le_mul_of_nonneg_left (le_max_of_le_right (sub_le_iff_le_add.2 ?_)) hb.le)
      --> ⊢ … ≤ (emit (zipper e d).D (zipper e d).out (k - 0) fun c => Z dr 0 ↑c) + zipC e * zipNu e ^ k * skE e 0
      exact emit_near k (decay h) ‹Good Z dr 0›
    --> h✝ : ¬Good Z dr 0
    --> ⊢ 0 ≤ phi q b (√(mass (zipper e d).D (zipper e d).out (k + 1) (zipper e d).y) - zipC e * zipNu e ^ k * skE e 0)
    · exact zero_le
  | succ i ih =>
    --> ih : ∀ {b : ℝ}, i ≤ skK e → i ≤ k → (∀ j < i, 2 * q < skR e (j + 1)) → 0 < b → ∫⁻ (dr : Draw), wealth Z q k i b dr ∂law ≤ phi q (skBack e q k i b) (√(mass (zipper e d).D (zipper e d).out (k + 1) (zipper e d).y) - zipC e * zipNu e ^ k * skE e 0) + i • ENNReal.ofReal (1 / 10 ^ 12)
    --> hi : i + 1 ≤ skK e;  hk : i + 1 ≤ k;  hq : ∀ j < i + 1, 2 * q < skR e (j + 1)
    --> ⊢ ∫⁻ (dr : Draw), wealth Z q k (i + 1) b dr ∂law ≤ phi q (skBack e q k (i + 1) b) … + (i + 1) • ENNReal.ofReal (1 / 10 ^ 12)
    obtain ⟨hR, ha, -⟩ := hp i (by omega)
    --> hR : skR e i ≤ 256;  ha : 0 < skA e i
    obtain ⟨hR', -, hE, -⟩ := hp (i + 1) (by omega)
    --> hR' : skR e (i + 1) ≤ 256;  hE : 0 < skE e (i + 1)
    rw [skBack, if_neg i.succ_ne_zero, Nat.add_sub_cancel, succ_nsmul, ← add_assoc]
    --> ⊢ … ≤ phi q (skBack e q k i (skLoss q (skR e (i + 1)) * ((b + zipC e * zipNu e ^ (k - (i + 1)) * skE e (i + 1)) / skA e i))) … + i • ENNReal.ofReal (1 / 10 ^ 12) + ENNReal.ofReal (1 / 10 ^ 12)
    set b' := (b + zipC e * zipNu e ^ (k - (i + 1)) * skE e (i + 1)) / skA e i
    --> ⊢ … ≤ phi q (skBack e q k i (skLoss q (skR e (i + 1)) * b')) … + i • ENNReal.ofReal (1 / 10 ^ 12) + ENNReal.ofReal (1 / 10 ^ 12)
    have hb' : 0 < b' := by positivity
    grw [← ih (by omega) (by omega) (fun j hj => hq j (by omega)) (mul_pos loss_pos hb')]
    --> ⊢ … ≤ ∫⁻ (dr : Draw), wealth Z q k i (skLoss q (skR e (i + 1)) * b') dr ∂law + ENNReal.ofReal (1 / 10 ^ 12)
    refine (fresh i (fun dr x => if Good Z dr i then phi q b' (emit (zipper e d).D (zipper e d).out (k - (i + 1))
      fun c' : Fin (skR e (i + 1)) => ∑ c : Fin (skR e i), ∑ t : Fin d,
      (skRound (part (part x (c' % 256)) ((256 * c + t) % 65536)) / 2 ^ 44 - 16 : ℝ) • (zipper e d).D t *ᵥ Z dr i c)
      else 0) (measurable_wealth hZ hi) fun x y hx => ?_).trans ?_
    --> x y : Draw;  hx : ∀ (j : ℕ), j ≠ i → Chance.part y j = Chance.part x j
    --> ⊢ wealth Z q k (i + 1) b y ≤ if Good Z x i then phi q b' (emit (zipper e d).D (zipper e d).out (k - (i + 1)) fun c' => ∑ c, ∑ t, (↑(skRound (Chance.part (Chance.part (Chance.part y i) (↑c' % 256)) ((256 * ↑c + ↑t) % 65536))) / 2 ^ 44 - 16) • (zipper e d).D t *ᵥ Z x i ↑c) else 0
    · replace hx (j) (hj : j < i) : skProbe x j = skProbe y j := by unfold skProbe; /-> ⊢ (fun c2 c t => skRound (Chance.part (Chance.part (Chance.part x j) (c2 % 256)) ((256 * c + t) % 65536))) = fun c2 c t => skRound (Chance.part (Chance.part (Chance.part y j) (c2 % 256)) ((256 * c + t) % 65536)) -/ rw [hx j hj.ne]
      rw [wealth]
      --> ⊢ (if Good Z y (i + 1) then phi q b (emit (zipper e d).D (zipper e d).out (k - (i + 1)) fun c => Z y (i + 1) ↑c) else 0) ≤ …
      split
      --> h✝ : Good Z y (i + 1)
      --> ⊢ phi q b (emit (zipper e d).D (zipper e d).out (k - (i + 1)) fun c => Z y (i + 1) ↑c) ≤ if Good Z x i then phi q b' (emit (zipper e d).D (zipper e d).out (k - (i + 1)) fun c' => ∑ c, ∑ t, (↑(skRound (Chance.part (Chance.part (Chance.part y i) (↑c' % 256)) ((256 * ↑c + ↑t) % 65536))) / 2 ^ 44 - 16) • (zipper e d).D t *ᵥ Z x i ↑c) else 0
      · rename_i hg
        --> hg : Good Z y (i + 1)
        simp only [past_good hZ (by omega) x y hx, hZ i (by omega) x y hx, hg.1, if_true]
        --> ⊢ … ≤ phi q b' (emit (zipper e d).D (zipper e d).out (k - (i + 1)) fun c' => ∑ x, ∑ x_1, (↑(skRound (Chance.part … ((256 * ↑x + ↑x_1) % 65536))) / 2 ^ 44 - 16) • (zipper e d).D x_1 *ᵥ Z y i ↑x)
        exact phi_shift hb (by positivity) ha ((emit_smul _ _ _ ha.le _).ge.trans (emit_near _ (decay h) hg.2))
      --> h✝ : ¬Good Z y (i + 1)
      --> ⊢ 0 ≤ if Good Z x i then phi q b' (emit (zipper e d).D (zipper e d).out (k - (i + 1)) fun c' => ∑ c, ∑ t, (↑(skRound (Chance.part (Chance.part (Chance.part y i) (↑c' % 256)) ((256 * ↑c + ↑t) % 65536))) / 2 ^ 44 - 16) • (zipper e d).D t *ᵥ Z x i ↑c) else 0
      · exact zero_le
    --> ⊢ ∫⁻ (d_1 : Draw), ∫⁻ (e_1 : Draw), if Good Z d_1 i then phi q b' (emit (zipper e d).D (zipper e d).out (k - (i + 1)) fun c' => ∑ c, ∑ t, (↑(skRound (Chance.part (Chance.part e_1 (↑c' % 256)) ((256 * ↑c + ↑t) % 65536))) / 2 ^ 44 - 16) • (zipper e d).D t *ᵥ Z d_1 i ↑c) else 0 ∂law ∂law ≤ …
    refine (lintegral_mono (g := fun dr => wealth Z q k i (skLoss q (skR e (i + 1)) * b') dr + .ofReal (1 / 10 ^ 12))
      fun dr => ?_).trans_eq
      (by rw [lintegral_add_right _ measurable_const, lintegral_const, measure_univ, mul_one])
    --> dr : Draw
    --> ⊢ ∫⁻ (e_1 : Draw), if Good Z dr i then phi q b' (emit (zipper e d).D (zipper e d).out (k - (i + 1)) fun c' => ∑ c, ∑ t, … • (zipper e d).D t *ᵥ Z dr i ↑c) else 0 ∂law ≤ (fun dr => … + ENNReal.ofReal (1 / 10 ^ 12)) dr
    unfold wealth
    --> ⊢ … ≤ (fun dr => (if Good Z dr i then phi q (skLoss q (skR e (i + 1)) * b') (emit (zipper e d).D (zipper e d).out (k - i) fun c => Z dr i ↑c) else 0) + ENNReal.ofReal (1 / 10 ^ 12)) dr
    rw [show k - i = k - (i + 1) + 1 by omega]
    --> ⊢ … ≤ (fun dr => (if Good Z dr i then phi q (skLoss q (skR e (i + 1)) * b') (emit (zipper e d).D (zipper e d).out (k - (i + 1) + 1) fun c => Z dr i ↑c) else 0) + ENNReal.ofReal (1 / 10 ^ 12)) dr
    beta_reduce
    split
    --> h✝ : Good Z dr i  ⊢ ∫⁻ (e_1 : Draw), … ∂law ≤ … + ENNReal.ofReal (1 / 10 ^ 12)
    · exact emit_stage _ _ _ (hd ▸ (hp 0 (by omega)).1) hR hR' h0 (hq i i.lt_succ_self) hb' _
    --> h✝ : ¬Good Z dr i  ⊢ ∫⁻ (e : Draw), 0 ∂law ≤ 0 + ENNReal.ofReal (1 / 10 ^ 12)
    · simp

theorem long (hL : Prob.Likely fun dr => Run e d dr (Z dr)) (k : ℕ) :
    √(mass (zipper e d).D (zipper e d).out (k + 1) (zipper e d).y) ≤ skLong e k := by
  obtain ⟨hK, -, hEnd, hp⟩ := Plan.Holds.plan e h.lt
  --> hK : skK e ≤ 100;  hEnd : 0 < skEnd e
  --> hp : ∀ i < skK e + 1, skR e i ≤ 256 ∧ 0 < skA e i ∧ 0 < skE e i ∧ 0 < skT e i
  obtain ⟨hc, hν⟩ := Piece.Holds.pos e h.lt
  --> hc : 0 < zipC e;  hν : 0 < zipNu e
  rw [skLong, ← sub_le_iff_le_add]
  --> ⊢ … - zipC e * zipNu e ^ k * skE e 0 ≤ skRoot (skQ e (min k (skK e))) 1120000000 * skBack e (skQ e (min k (skK e))) k (min k (skK e)) (if k ≤ skK e then skT e k else zipC e * zipNu e ^ (k - min k (skK e)) * skEnd e)
  generalize hj : min k (skK e) = j
  --> j : ℕ;  hj : min k (skK e) = j
  --> ⊢ … ≤ skRoot (skQ e j) 1120000000 * skBack e (skQ e j) k j (if k ≤ skK e then skT e k else zipC e * zipNu e ^ (k - j) * skEnd e)
  obtain ⟨h0, hq⟩ := Piece.Holds.moment e h.lt j (by omega)
  --> h0 : 0 < skQ e j;  hq : ∀ i < j, 2 * skQ e j < skR e (i + 1)
  set b := if k ≤ skK e then skT e k else zipC e * zipNu e ^ (k - j) * skEnd e with eb
  --> ⊢ … ≤ skRoot (skQ e j) 1120000000 * skBack e (skQ e j) k j b
  have hb : 0 < b := by
    rw [eb]
    --> ⊢ 0 < if k ≤ skK e then skT e k else zipC e * zipNu e ^ (k - j) * skEnd e
    split
    --> h✝ : k ≤ skK e  ⊢ 0 < skT e k
    exacts [(hp k (by omega)).2.2.2, by positivity]
  have hw (dr) (hr : Run e d dr (Z dr)) : 1 ≤ wealth Z (skQ e j) k j b dr := by
    have hg (i) : i ≤ skK e → Good Z dr i := Nat.rec (fun _ => hr.first) (fun i ih hi => ⟨ih (by omega), hr.step i hi⟩) i
    rw [wealth, if_pos (hg j (by omega)), phi_eq_one hb]
    --> ⊢ (emit (zipper e d).D (zipper e d).out (k - j) fun c => Z dr j ↑c) ≤ b
    rw [eb]
    --> ⊢ … ≤ if k ≤ skK e then skT e k else zipC e * zipNu e ^ (k - j) * skEnd e
    split
    --> h✝ : k ≤ skK e  ⊢ (emit (zipper e d).D (zipper e d).out (k - j) fun c => Z dr j ↑c) ≤ skT e k
    · obtain rfl : j = k := by omega
      --> ⊢ (emit (zipper e d).D (zipper e d).out (j - j) fun c => Z dr j ↑c) ≤ skT e j
      rw [Nat.sub_self]
      --> ⊢ (emit (zipper e d).D (zipper e d).out 0 fun c => Z dr j ↑c) ≤ skT e j
      exact (frob_eq _).ge.trans (hr.out j ‹_›)
    --> h✝ : ¬k ≤ skK e
    --> ⊢ (emit (zipper e d).D (zipper e d).out (k - j) fun c => Z dr j ↑c) ≤ zipC e * zipNu e ^ (k - j) * skEnd e
    · obtain rfl : j = skK e := by omega
      --> ⊢ (emit (zipper e d).D (zipper e d).out (k - skK e) fun c => Z dr (skK e) ↑c) ≤ zipC e * zipNu e ^ (k - skK e) * skEnd e
      exact emit_le _ (decay h) hr.last
  have := (meas_le_lintegral₀ (s := {dr | Run e d dr (Z dr)}) (measurable_wealth hZ (by omega)).aemeasurable hw).trans
    (lintegral_wealth h hZ h0 (by omega) (by omega) hq hb)
  --> this : law {dr | Run e d dr (Z dr)} ≤ phi (skQ e j) (skBack e (skQ e j) k j b) (√(mass (zipper e d).D (zipper e d).out (k + 1) (zipper e d).y) - zipC e * zipNu e ^ k * skE e 0) + j • ENNReal.ofReal (1 / 10 ^ 12)
  exact le_of_phi h0 (back_pos h (by omega) hb) (by omega) hL this

theorem pieces (hL : Prob.Likely fun dr => Run e d dr (Z dr)) : (zipper e d).Pieces ⟨0, h.d_pos⟩ (zipPiece e) := by
  obtain ⟨dr, hr⟩ := hL.exists
  --> dr : Draw;  hr : Run e d dr (Z dr)
  refine ⟨?_, ?_, ?_, fun k => ?_⟩ <;> rw [Piece.Holds.zipPiece_eq]
  --> ⊢ len ((zipper e d).D ⟨0, ⋯⟩ *ᵥ (zipper e d).y) ≤ if 0 < 3 then skShort e 0 else skLong e (0 - 3)
  · exact hr.vac _ rfl
  --> ⊢ |((zipper e d).last *ᵥ (zipper e d).y) ⟨0, ⋯⟩| ≤ if 0 < 3 then skShort e 0 else skLong e (0 - 3)
  · exact hr.lam _ rfl
  --> ⊢ len ((zipper e d).last *ᵥ (zipper e d).y) ≤ if 1 < 3 then skShort e 1 else skLong e (1 - 3)
  · exact hr.one
  --> k : ℕ
  --> ⊢ √(mass (zipper e d).D (zipper e d).out k (zipper e d).y) ≤ if k + 2 < 3 then skShort e (k + 2) else skLong e (k + 2 - 3)
  cases k with
  --> ⊢ √(mass (zipper e d).D (zipper e d).out 0 (zipper e d).y) ≤ if 0 + 2 < 3 then skShort e (0 + 2) else skLong e (0 + 2 - 3)
  | zero => exact hr.two
  --> ⊢ √(mass (zipper e d).D (zipper e d).out (k + 1) (zipper e d).y) ≤ if k + 1 + 2 < 3 then skShort e (k + 1 + 2) else skLong e (k + 1 + 2 - 3)
  | succ k => exact (long h hZ hL k).trans_eq (if_neg (by omega)).symm

end Sketch

end

section -- Vm.Link







/-! The unrolled tables of `vmRun` are `chain`. -/

namespace Vm
open Finset Numerics1 Chance NL
noncomputable section

variable (dr : Draw) (e d : ℕ)

def next (j : ℕ) (g X : ℕ → ℕ) :=
  let Y := half (4 * e + 0) j (vmFine e 0 j) d (d + 1) (d + d) (hxChi e) (vmR e j) (vmR e (j + 1)) g X
  cutT e d j (vmInit e) (half (4 * e + 1) j 0 d (d + d) (d + 1) (vmR e (j + 1)) (hxChi e) (hxChi e) (gamT e d) Y) (overlapT e d j Y)

def chain : ℕ → ℕ → ℕ
  | 0 => vmInit e
  | j + 1 => next e d j (probeT dr e d j) (chain j)

structure Stage (j : ℕ) (G A X0 P Q Y P' Q' W Z X : ℕ → ℕ) : Prop where
  q : Q = mid (4 * e + 0) j (vmFine e 0 j) (hxChi e) (vmR e j) (vmR e (j + 1)) (· * vmRank (4 * e + 0) + ·) G P
  y : Y = proj (4 * e + 0) j (vmFine e 0 j) (d + d) (hxChi e) (vmR e (j + 1)) Q
  p' : P' = lift (4 * e + 1) j 0 (d + d) (vmR e (j + 1)) (hxChi e) Y
  q' : Q' = mid (4 * e + 1) j 0 (vmR e (j + 1)) (hxChi e) (hxChi e) (· * vmRank (4 * e + 1) + ·) A P'
  w : W = proj (4 * e + 1) j 0 (d + 1) (vmR e (j + 1)) (hxChi e) Q'
  z : Z = overlapT e d j Y
  x : X = cutT e d j X0 W Z

theorem past (i : ℕ) : Sketch.Past i (chain · e d (i + 1)) := by
  intro x y H
  --> x y : Draw;  H : ∀ j < i, skProbe x j = skProbe y j
  --> ⊢ (fun x => chain x e d (i + 1)) x = (fun x => chain x e d (i + 1)) y
  induction i with
  --> H : ∀ j < 0, skProbe x j = skProbe y j
  --> ⊢ (fun x => chain x e d (0 + 1)) x = (fun x => chain x e d (0 + 1)) y
  | zero => exact congrArg (next e d 0 · _) (funext fun _ => by simp [probeT, vmProbe])
  | succ i ih =>
    --> ih : (∀ j < i, skProbe x j = skProbe y j) → (fun x => chain x e d (i + 1)) x = (fun x => chain x e d (i + 1)) y
    --> H : ∀ j < i + 1, skProbe x j = skProbe y j
    --> ⊢ (fun x => chain x e d (i + 1 + 1)) x = (fun x => chain x e d (i + 1 + 1)) y
    refine congrArg₂ (next e d _) (funext fun p => ?_) (ih fun j hj => H j (by omega))
    --> p : ℕ  ⊢ probeT x e d (i + 1) p = probeT y e d (i + 1) p
    simp [probeT, vmProbe, H i]

variable {dr e d}

lemma of_ites {p q : Prop} {_ : Decidable p} {_ : Decidable ((if p then 1 else 0) = 1 ∧ q)}
    (h : (if (if p then 1 else 0) = 1 ∧ q then 1 else 0) = 1) : p ∧ q := (of_ite h).imp of_ite id

lemma of_must {n j : ℕ} {f : ℕ → ℕ} (h : ∏ j ∈ range n, vmMust (f j) = 1) (hj : j < n) : f j = 1 := of_ite (of_prod h hj :) 0 one_pos

theorem trace [Model.Holds] (h : Side e d) : vmRun dr e d (hxChi e) = 1 → ∃ X size, Trace dr e d X size ∧ ∀ j < skK e + 2, X j = chain dr e d j := by
  name_tables vmRun
  --> G : ℕ → ℕ → ℕ;  A X0 : ℕ → ℕ;  X0_eq : X0 = fun p => vmInit e p;  PY0 QY0 Y0 PW0 QW0 W0 Z0 : ℕ → ℕ
  --> Z0_eq : Z0 = fun p => vmFix e 0 (∑ k ∈ range (hxChi e * d), (fun k y => (fun k => zipX e (k % d) (k / d) * vmW e (k / d)) k * vmVal y) k (Y0 (vmFrom d (hxChi e) p k)))
  --> X1 : ℕ → ℕ
  --> X1_eq : X1 = fun p => if p < hxChi e * vmR e 1 * (d + 1) then (fun j b h w y => vmCut (vmBoost e j + 1) (hxNeg e b) (X0 (b * (d + 1) + h)) w (if h < d then y else w)) 0 (p / (d + 1) / vmR e 1) (p % (d + 1)) (W0 p) (Z0 (p / (d + 1) % vmR e 1)) else 0
  --> PY1 QY1 Y1 PW1 QW1 W1 Z1 : ℕ → ℕ
  --> Z1_eq : Z1 = fun p => vmFix e 1 (∑ k ∈ range (hxChi e * d), (fun k y => (fun k => zipX e (k % d) (k / d) * vmW e (k / d)) k * vmVal y) k (Y1 (vmFrom d (hxChi e) p k)))
  --> X2 : ℕ → ℕ
  --> X2_eq : X2 = fun p => if p < hxChi e * vmR e 2 * (d + 1) then (fun j b h w y => vmCut (vmBoost e j + 1) (hxNeg e b) (X0 (b * (d + 1) + h)) w (if h < d then y else w)) 1 (p / (d + 1) / vmR e 2) (p % (d + 1)) (W1 p) (Z1 (p / (d + 1) % vmR e 2)) else 0
  --> PY2 QY2 Y2 PW2 QW2 W2 Z2 : ℕ → ℕ
  --> Z2_eq : Z2 = fun p => vmFix e 2 (∑ k ∈ range (hxChi e * d), (fun k y => (fun k => zipX e (k % d) (k / d) * vmW e (k / d)) k * vmVal y) k (Y2 (vmFrom d (hxChi e) p k)))
  --> X3 : ℕ → ℕ
  --> X3_eq : X3 = fun p => if p < hxChi e * vmR e 3 * (d + 1) then (fun j b h w y => vmCut (vmBoost e j + 1) (hxNeg e b) (X0 (b * (d + 1) + h)) w (if h < d then y else w)) 2 (p / (d + 1) / vmR e 3) (p % (d + 1)) (W2 p) (Z2 (p / (d + 1) % vmR e 3)) else 0
  --> PY3 QY3 Y3 PW3 QW3 W3 Z3 : ℕ → ℕ
  --> Z3_eq : Z3 = fun p => vmFix e 3 (∑ k ∈ range (hxChi e * d), (fun k y => (fun k => zipX e (k % d) (k / d) * vmW e (k / d)) k * vmVal y) k (Y3 (vmFrom d (hxChi e) p k)))
  --> X4 : ℕ → ℕ
  --> X4_eq : X4 = fun p => if p < hxChi e * vmR e 4 * (d + 1) then (fun j b h w y => vmCut (vmBoost e j + 1) (hxNeg e b) (X0 (b * (d + 1) + h)) w (if h < d then y else w)) 3 (p / (d + 1) / vmR e 4) (p % (d + 1)) (W3 p) (Z3 (p / (d + 1) % vmR e 4)) else 0
  --> PY4 QY4 Y4 PW4 QW4 W4 Z4 : ℕ → ℕ
  --> Z4_eq : Z4 = fun p => vmFix e 4 (∑ k ∈ range (hxChi e * d), (fun k y => (fun k => zipX e (k % d) (k / d) * vmW e (k / d)) k * vmVal y) k (Y4 (vmFrom d (hxChi e) p k)))
  --> X5 : ℕ → ℕ
  --> X5_eq : X5 = fun p => if p < hxChi e * vmR e 5 * (d + 1) then (fun j b h w y => vmCut (vmBoost e j + 1) (hxNeg e b) (X0 (b * (d + 1) + h)) w (if h < d then y else w)) 4 (p / (d + 1) / vmR e 5) (p % (d + 1)) (W4 p) (Z4 (p / (d + 1) % vmR e 5)) else 0
  --> PY5 QY5 Y5 PW5 QW5 W5 Z5 : ℕ → ℕ
  --> Z5_eq : Z5 = fun p => vmFix e 5 (∑ k ∈ range (hxChi e * d), (fun k y => (fun k => zipX e (k % d) (k / d) * vmW e (k / d)) k * vmVal y) k (Y5 (vmFrom d (hxChi e) p k)))
  --> X6 : ℕ → ℕ
  --> X6_eq : X6 = fun p => if p < hxChi e * vmR e 6 * (d + 1) then (fun j b h w y => vmCut (vmBoost e j + 1) (hxNeg e b) (X0 (b * (d + 1) + h)) w (if h < d then y else w)) 5 (p / (d + 1) / vmR e 6) (p % (d + 1)) (W5 p) (Z5 (p / (d + 1) % vmR e 6)) else 0
  --> PY6 QY6 Y6 PW6 QW6 W6 Z6 : ℕ → ℕ
  --> Z6_eq : Z6 = fun p => vmFix e 6 (∑ k ∈ range (hxChi e * d), (fun k y => (fun k => zipX e (k % d) (k / d) * vmW e (k / d)) k * vmVal y) k (Y6 (vmFrom d (hxChi e) p k)))
  --> X7 : ℕ → ℕ
  --> X7_eq : X7 = fun p => if p < hxChi e * vmR e 7 * (d + 1) then (fun j b h w y => vmCut (vmBoost e j + 1) (hxNeg e b) (X0 (b * (d + 1) + h)) w (if h < d then y else w)) 6 (p / (d + 1) / vmR e 7) (p % (d + 1)) (W6 p) (Z6 (p / (d + 1) % vmR e 7)) else 0
  --> PY7 QY7 Y7 PW7 QW7 W7 Z7 : ℕ → ℕ
  --> Z7_eq : Z7 = fun p => vmFix e 7 (∑ k ∈ range (hxChi e * d), (fun k y => (fun k => zipX e (k % d) (k / d) * vmW e (k / d)) k * vmVal y) k (Y7 (vmFrom d (hxChi e) p k)))
  --> X8 : ℕ → ℕ
  --> X8_eq : X8 = fun p => if p < hxChi e * vmR e 8 * (d + 1) then (fun j b h w y => vmCut (vmBoost e j + 1) (hxNeg e b) (X0 (b * (d + 1) + h)) w (if h < d then y else w)) 7 (p / (d + 1) / vmR e 8) (p % (d + 1)) (W7 p) (Z7 (p / (d + 1) % vmR e 8)) else 0
  --> PY8 QY8 Y8 PW8 QW8 W8 Z8 : ℕ → ℕ
  --> Z8_eq : Z8 = fun p => vmFix e 8 (∑ k ∈ range (hxChi e * d), (fun k y => (fun k => zipX e (k % d) (k / d) * vmW e (k / d)) k * vmVal y) k (Y8 (vmFrom d (hxChi e) p k)))
  --> X9 : ℕ → ℕ
  --> X9_eq : X9 = fun p => if p < hxChi e * vmR e 9 * (d + 1) then (fun j b h w y => vmCut (vmBoost e j + 1) (hxNeg e b) (X0 (b * (d + 1) + h)) w (if h < d then y else w)) 8 (p / (d + 1) / vmR e 9) (p % (d + 1)) (W8 p) (Z8 (p / (d + 1) % vmR e 9)) else 0
  --> PY9 QY9 Y9 PW9 QW9 W9 Z9 : ℕ → ℕ
  --> Z9_eq : Z9 = fun p => vmFix e 9 (∑ k ∈ range (hxChi e * d), (fun k y => (fun k => zipX e (k % d) (k / d) * vmW e (k / d)) k * vmVal y) k (Y9 (vmFrom d (hxChi e) p k)))
  --> X10 : ℕ → ℕ
  --> X10_eq : X10 = fun p => if p < hxChi e * vmR e 10 * (d + 1) then (fun j b h w y => vmCut (vmBoost e j + 1) (hxNeg e b) (X0 (b * (d + 1) + h)) w (if h < d then y else w)) 9 (p / (d + 1) / vmR e 10) (p % (d + 1)) (W9 p) (Z9 (p / (d + 1) % vmR e 10)) else 0
  --> PY10 QY10 Y10 PW10 QW10 W10 Z10 : ℕ → ℕ
  --> Z10_eq : Z10 = fun p => vmFix e 10 (∑ k ∈ range (hxChi e * d), (fun k y => (fun k => zipX e (k % d) (k / d) * vmW e (k / d)) k * vmVal y) k (Y10 (vmFrom d (hxChi e) p k)))
  --> X11 : ℕ → ℕ
  --> X11_eq : X11 = fun p => if p < hxChi e * vmR e 11 * (d + 1) then (fun j b h w y => vmCut (vmBoost e j + 1) (hxNeg e b) (X0 (b * (d + 1) + h)) w (if h < d then y else w)) 10 (p / (d + 1) / vmR e 11) (p % (d + 1)) (W10 p) (Z10 (p / (d + 1) % vmR e 11)) else 0
  --> PY11 QY11 Y11 PW11 QW11 W11 Z11 : ℕ → ℕ
  --> Z11_eq : Z11 = fun p => vmFix e 11 (∑ k ∈ range (hxChi e * d), (fun k y => (fun k => zipX e (k % d) (k / d) * vmW e (k / d)) k * vmVal y) k (Y11 (vmFrom d (hxChi e) p k)))
  --> X12 : ℕ → ℕ
  --> X12_eq : X12 = fun p => if p < hxChi e * vmR e 12 * (d + 1) then (fun j b h w y => vmCut (vmBoost e j + 1) (hxNeg e b) (X0 (b * (d + 1) + h)) w (if h < d then y else w)) 11 (p / (d + 1) / vmR e 12) (p % (d + 1)) (W11 p) (Z11 (p / (d + 1) % vmR e 12)) else 0
  --> PY12 QY12 Y12 PW12 QW12 W12 Z12 : ℕ → ℕ
  --> Z12_eq : Z12 = fun p => vmFix e 12 (∑ k ∈ range (hxChi e * d), (fun k y => (fun k => zipX e (k % d) (k / d) * vmW e (k / d)) k * vmVal y) k (Y12 (vmFrom d (hxChi e) p k)))
  --> X13 : ℕ → ℕ
  --> X13_eq : X13 = fun p => if p < hxChi e * vmR e 13 * (d + 1) then (fun j b h w y => vmCut (vmBoost e j + 1) (hxNeg e b) (X0 (b * (d + 1) + h)) w (if h < d then y else w)) 12 (p / (d + 1) / vmR e 13) (p % (d + 1)) (W12 p) (Z12 (p / (d + 1) % vmR e 13)) else 0
  --> PY13 QY13 Y13 PW13 QW13 W13 Z13 : ℕ → ℕ
  --> Z13_eq : Z13 = fun p => vmFix e 13 (∑ k ∈ range (hxChi e * d), (fun k y => (fun k => zipX e (k % d) (k / d) * vmW e (k / d)) k * vmVal y) k (Y13 (vmFrom d (hxChi e) p k)))
  --> X14 : ℕ → ℕ
  --> X14_eq : X14 = fun p => if p < hxChi e * vmR e 14 * (d + 1) then (fun j b h w y => vmCut (vmBoost e j + 1) (hxNeg e b) (X0 (b * (d + 1) + h)) w (if h < d then y else w)) 13 (p / (d + 1) / vmR e 14) (p % (d + 1)) (W13 p) (Z13 (p / (d + 1) % vmR e 14)) else 0
  --> PY14 QY14 Y14 PW14 QW14 W14 Z14 : ℕ → ℕ
  --> Z14_eq : Z14 = fun p => vmFix e 14 (∑ k ∈ range (hxChi e * d), (fun k y => (fun k => zipX e (k % d) (k / d) * vmW e (k / d)) k * vmVal y) k (Y14 (vmFrom d (hxChi e) p k)))
  --> X15 : ℕ → ℕ
  --> X15_eq : X15 = fun p => if p < hxChi e * vmR e 15 * (d + 1) then (fun j b h w y => vmCut (vmBoost e j + 1) (hxNeg e b) (X0 (b * (d + 1) + h)) w (if h < d then y else w)) 14 (p / (d + 1) / vmR e 15) (p % (d + 1)) (W14 p) (Z14 (p / (d + 1) % vmR e 15)) else 0
  --> PY15 QY15 Y15 PW15 QW15 W15 Z15 : ℕ → ℕ
  --> Z15_eq : Z15 = fun p => vmFix e 15 (∑ k ∈ range (hxChi e * d), (fun k y => (fun k => zipX e (k % d) (k / d) * vmW e (k / d)) k * vmVal y) k (Y15 (vmFrom d (hxChi e) p k)))
  --> X16 : ℕ → ℕ
  --> X16_eq : X16 = fun p => if p < hxChi e * vmR e 16 * (d + 1) then (fun j b h w y => vmCut (vmBoost e j + 1) (hxNeg e b) (X0 (b * (d + 1) + h)) w (if h < d then y else w)) 15 (p / (d + 1) / vmR e 16) (p % (d + 1)) (W15 p) (Z15 (p / (d + 1) % vmR e 16)) else 0
  --> PY16 QY16 Y16 PW16 QW16 W16 Z16 : ℕ → ℕ
  --> Z16_eq : Z16 = fun p => vmFix e 16 (∑ k ∈ range (hxChi e * d), (fun k y => (fun k => zipX e (k % d) (k / d) * vmW e (k / d)) k * vmVal y) k (Y16 (vmFrom d (hxChi e) p k)))
  --> X17 : ℕ → ℕ
  --> X17_eq : X17 = fun p => if p < hxChi e * vmR e 17 * (d + 1) then (fun j b h w y => vmCut (vmBoost e j + 1) (hxNeg e b) (X0 (b * (d + 1) + h)) w (if h < d then y else w)) 16 (p / (d + 1) / vmR e 17) (p % (d + 1)) (W16 p) (Z16 (p / (d + 1) % vmR e 17)) else 0
  --> PY17 QY17 Y17 PW17 QW17 W17 Z17 : ℕ → ℕ
  --> Z17_eq : Z17 = fun p => vmFix e 17 (∑ k ∈ range (hxChi e * d), (fun k y => (fun k => zipX e (k % d) (k / d) * vmW e (k / d)) k * vmVal y) k (Y17 (vmFrom d (hxChi e) p k)))
  --> X18 : ℕ → ℕ
  --> X18_eq : X18 = fun p => if p < hxChi e * vmR e 18 * (d + 1) then (fun j b h w y => vmCut (vmBoost e j + 1) (hxNeg e b) (X0 (b * (d + 1) + h)) w (if h < d then y else w)) 17 (p / (d + 1) / vmR e 18) (p % (d + 1)) (W17 p) (Z17 (p / (d + 1) % vmR e 18)) else 0
  --> PY18 QY18 Y18 PW18 QW18 W18 Z18 : ℕ → ℕ
  --> Z18_eq : Z18 = fun p => vmFix e 18 (∑ k ∈ range (hxChi e * d), (fun k y => (fun k => zipX e (k % d) (k / d) * vmW e (k / d)) k * vmVal y) k (Y18 (vmFrom d (hxChi e) p k)))
  --> X19 : ℕ → ℕ
  --> X19_eq : X19 = fun p => if p < hxChi e * vmR e 19 * (d + 1) then (fun j b h w y => vmCut (vmBoost e j + 1) (hxNeg e b) (X0 (b * (d + 1) + h)) w (if h < d then y else w)) 18 (p / (d + 1) / vmR e 19) (p % (d + 1)) (W18 p) (Z18 (p / (d + 1) % vmR e 19)) else 0
  --> PY19 QY19 Y19 PW19 QW19 W19 Z19 : ℕ → ℕ
  --> Z19_eq : Z19 = fun p => vmFix e 19 (∑ k ∈ range (hxChi e * d), (fun k y => (fun k => zipX e (k % d) (k / d) * vmW e (k / d)) k * vmVal y) k (Y19 (vmFrom d (hxChi e) p k)))
  --> X20 : ℕ → ℕ
  --> X20_eq : X20 = fun p => if p < hxChi e * vmR e 20 * (d + 1) then (fun j b h w y => vmCut (vmBoost e j + 1) (hxNeg e b) (X0 (b * (d + 1) + h)) w (if h < d then y else w)) 19 (p / (d + 1) / vmR e 20) (p % (d + 1)) (W19 p) (Z19 (p / (d + 1) % vmR e 20)) else 0
  --> PY20 QY20 Y20 PW20 QW20 W20 Z20 : ℕ → ℕ
  --> Z20_eq : Z20 = fun p => vmFix e 20 (∑ k ∈ range (hxChi e * d), (fun k y => (fun k => zipX e (k % d) (k / d) * vmW e (k / d)) k * vmVal y) k (Y20 (vmFrom d (hxChi e) p k)))
  --> X21 : ℕ → ℕ
  --> X21_eq : X21 = fun p => if p < hxChi e * vmR e 21 * (d + 1) then (fun j b h w y => vmCut (vmBoost e j + 1) (hxNeg e b) (X0 (b * (d + 1) + h)) w (if h < d then y else w)) 20 (p / (d + 1) / vmR e 21) (p % (d + 1)) (W20 p) (Z20 (p / (d + 1) % vmR e 21)) else 0
  --> PY21 QY21 Y21 PW21 QW21 W21 Z21 : ℕ → ℕ
  --> Z21_eq : Z21 = fun p => vmFix e 21 (∑ k ∈ range (hxChi e * d), (fun k y => (fun k => zipX e (k % d) (k / d) * vmW e (k / d)) k * vmVal y) k (Y21 (vmFrom d (hxChi e) p k)))
  --> X22 : ℕ → ℕ
  --> X22_eq : X22 = fun p => if p < hxChi e * vmR e 22 * (d + 1) then (fun j b h w y => vmCut (vmBoost e j + 1) (hxNeg e b) (X0 (b * (d + 1) + h)) w (if h < d then y else w)) 21 (p / (d + 1) / vmR e 22) (p % (d + 1)) (W21 p) (Z21 (p / (d + 1) % vmR e 22)) else 0
  --> PY22 QY22 Y22 PW22 QW22 W22 Z22 : ℕ → ℕ
  --> Z22_eq : Z22 = fun p => vmFix e 22 (∑ k ∈ range (hxChi e * d), (fun k y => (fun k => zipX e (k % d) (k / d) * vmW e (k / d)) k * vmVal y) k (Y22 (vmFrom d (hxChi e) p k)))
  --> X23 : ℕ → ℕ
  --> X23_eq : X23 = fun p => if p < hxChi e * vmR e 23 * (d + 1) then (fun j b h w y => vmCut (vmBoost e j + 1) (hxNeg e b) (X0 (b * (d + 1) + h)) w (if h < d then y else w)) 22 (p / (d + 1) / vmR e 23) (p % (d + 1)) (W22 p) (Z22 (p / (d + 1) % vmR e 23)) else 0
  --> PY23 : ℕ → ℕ;  X PY QY Y PW QW W Z : ℕ → ℕ → ℕ;  T : ℕ → ℕ
  --> T_eq : T = fun p => if p < vmR e 1 * hxChi e * (d + 1) then X 1 ((p / (d + 1) % hxChi e * vmR e 1 + p / (d + 1) / hxChi e) * (d + 1) + p % (d + 1)) else 0
  --> B PO QO O N : ℕ → ℕ
  --> N_eq : N = fun p => if p < d * hxChi e * (d + d) then vmGlue e p (X 1 (vmSource e 1 p)) (O (vmSource e 0 p)) else 0
  --> C : ℕ → ℕ  ⊢ (long)
  obtain ⟨hK, -, v0, v1, v2, v3⟩ := of_ite (h.d_eq ▸ Model.Holds.setup e h.lt : vmSetup e d = 1)
  --> hK : skK e < 23;  v0 : vmVertex e d 0 d (d + 1) (d + d) = 1
  --> v1 : vmVertex e d 1 d (d + d) (d + 1) = 1;  v2 : vmVertex e d 2 d (d + 1) d = 1
  --> v3 : vmVertex e d 3 (d + d) (d + 1) d = 1  ⊢ (long)
  have S (j) (hj : j < skK e + 1) : Stage e d j (G j) A (X 0) (PY j) (QY j) (Y j) (PW j) (QW j) (W j) (Z j) (X (j + 1)) := by
    rw [X_eq, PY_eq, QY_eq, Y_eq, PW_eq, QW_eq, W_eq, Z_eq]
    replace hj := hj.trans_le hK
    --> hj : j < 23  ⊢ (long)
    revert j
    repeat refine Nat.forall_lt_succ_right.2 ⟨?_, by simp only [↓reduceIte, Nat.reduceEqDiff, Nat.reduceAdd]; constructor <;> assumption⟩
    exact fun _ h => absurd h (Nat.not_lt_zero _)
  have P (j) (hj : j < skK e + 2) : PY j = lift (4 * e + 0) j (vmFine e 0 j) (d + 1) (hxChi e) (vmR e j) (X j) := by
    rw [X_eq, PY_eq]
    replace hj := hj.trans_le (Nat.succ_le_succ hK)
    --> hj : j < Nat.succ 23  ⊢ (long)
    revert j
    repeat refine Nat.forall_lt_succ_right.2 ⟨?_, by simp only [↓reduceIte, Nat.reduceEqDiff]; assumption⟩
    exact fun _ h => absurd h (Nat.not_lt_zero _)
  have X_zero : X 0 = X0 := by rw [X_eq]; rfl
  intro H
  have ⟨okA, okB, okT, okO, okC, init, w0, steps, outs, vac, last⟩ := of_ite H
  --> okT : (if (vmR e 1 * hxChi e * (d + 1) ≤ 2147483648 ∧ ∏ p ∈ range (vmR e 1 * hxChi e * (d + 1)), vmFits (T p) = 1) ∧ vmR e 1 * vmRank (4 * e + 2) * hxChi e ≤ 2147483648 ∧ ∏ p ∈ range (vmR e 1 * vmRank (4 * e + 2) * hxChi e), vmFits (PO p) = 1 then 1 else 0) = 1
  --> okO : (if (vmRank (4 * e + 2) * (hxChi e * vmR e 1) ≤ 2147483648 ∧ ∏ p ∈ range (vmRank (4 * e + 2) * (hxChi e * vmR e 1)), vmFits (QO p) = 1) ∧ (hxChi e * vmR e 1 * d ≤ 2147483648 ∧ ∏ p ∈ range (hxChi e * vmR e 1 * d), vmFits (O p) = 1) ∧ (∏ q ∈ range (vmR e 1 * vmRank (4 * e + 2)), if ∑ k ∈ range (hxChi e), vmAbs (PO (q * hxChi e + k)) ≤ vmSlim (4 * e + 2) 0 then 1 else 0) = 1 then 1 else 0) = 1
  --> init : (∏ b ∈ range (hxChi e), ∏ h ∈ range (d + 1), if vmOne * vmW e b * vmVal (X0 (b * (d + 1) + h)) = if h < d then hxSig e b * zipX e h b else if b = 0 then 1 else 0 then 1 else 0) = 1
  --> w0 : vmW e 0 = 1
  --> last : √(∑ a ∈ range (hxChi e), ∑ b ∈ range (vmR e (skK e + 1)), ∑ c ∈ range (d + 1), (vmUnit e (skK e + 1) * vmW e a * vmVal (X (skK e + 1) ((a * vmR e (skK e + 1) + b) * (d + 1) + c))) ^ 2) ≤ skEnd e
  replace init : Init e d (X 0) := X_zero ▸ init
  have okX (j) (hj : j < skK e + 2) := of_ite (of_ite (of_must outs hj :)).2.1
  --> okX : ∀ j < skK e + 2, (hxChi e * vmR e j * (d + 1) ≤ 2147483648 ∧ ∏ p ∈ range (hxChi e * vmR e j * (d + 1)), vmFits (X j p) = 1) ∧ hxChi e * vmRank (4 * e + 0) * vmR e j ≤ 2147483648 ∧ ∏ p ∈ range (hxChi e * vmRank (4 * e + 0) * vmR e j), vmFits (PY j p) = 1
  have L (j hj) := lifted (P j hj) (okX j hj) (of_ite v0).2.1
  --> L : ∀ j < skK e + 2, Lifted (4 * e + 0) j (vmFine e 0 j) (d + 1) (hxChi e) (vmR e j) (fun x1 x2 => x1 * vmRank (4 * e + 0) + x2) (PY j) (cells (X j) (vmR e j) (d + 1))
  refine ⟨X, fun j => sizeT e d j (X j), ⟨fun a ha b hb s hs => ?_, init, fun j hj => size_le (okX j hj).1, fun j hj => ?_, fun j hj => ?_, vac, last⟩, fun j => ?_⟩
  --> a : ℕ;  ha : a < hxChi e;  b : ℕ;  hb : b < hxChi e;  s : ℕ;  hs : s < d
  --> ⊢ vmOne * vmW e a / vmW e b * cells (gamT e d) (hxChi e) d a b s = entry (hxGam e) s a b
  · have hp := idx_lt (idx_lt ha hb) hs
    --> hp : (a * hxChi e + b) * d + s < hxChi e * hxChi e * d
    have := Fits.pos (T := gamT e d) (of_ites okA).1.1 hp
    --> this : 0 < gamT e d ((a * hxChi e + b) * d + s)
    rw [cells]
    --> ⊢ vmOne * vmW e a / vmW e b * vmVal (gamT e d ((a * hxChi e + b) * d + s)) = entry (hxGam e) s a b
    rw [gamT, pad, if_pos hp, idx_div hs, idx_mod hs, idx_div hb, idx_mod hb] at this ⊢
    --> this : 0 < vmGet e a b s  ⊢ vmOne * vmW e a / vmW e b * vmVal (vmGet e a b s) = entry (hxGam e) s a b
    rw [get_eq h ha hb this, h.gam.get_eq hs ha]
  --> j : ℕ;  hj : j < skK e + 1
  --> ⊢ ∃ Y W, Merged e 0 j d (d + 1) (d + d) (hxChi e) (vmR e j) (vmR e (j + 1)) (vmWeight (4 * e + 0) j) (cells (probeT dr e d j) (vmR e j) d) (cells (X j) (vmR e j) (d + 1)) Y ∧ Merged e 1 j d (d + d) (d + 1) (vmR e (j + 1)) (hxChi e) (hxChi e) (vmWeight (4 * e + 1) 0) (cells (gamT e d) (hxChi e) d) Y W ∧ Cut e d j Y W (state e d X (j + 1)) ∧ stepErr dr e d (fun j => sizeT e d j (X j)) j (vmR e (j + 1)) ≤ skE e j
  · have ⟨okG, okY, okW, okP, okZ, le⟩ := of_ite (of_must steps hj :)
    --> okP : vmR e (j + 1) * vmRank (4 * e + 1) * hxChi e ≤ 2147483648 ∧ ∏ p ∈ range (vmR e (j + 1) * vmRank (4 * e + 1) * hxChi e), vmFits (PW j p) = 1
    --> okZ : vmR e (j + 1) ≤ 2147483648 ∧ ∏ p ∈ range (vmR e (j + 1)), vmFits (Z j p) = 1
    have s := S j hj
    --> s : Stage e d j (G j) A (X 0) (PY j) (QY j) (Y j) (PW j) (QW j) (W j) (Z j) (X (j + 1))
    exact ⟨_, _, (L j (Nat.lt_succ_of_lt hj)).merged (N := probeT dr e d j) (congrFun G_eq j) s.q s.y (of_ites okG) (of_ite okY) v0,
      (lifted s.p' ⟨(of_ite okY).2.1, okP⟩ (of_ite v1).2.1).merged (N := gamT e d) A_eq s.q' s.w (of_ites okA) (of_ite okW) v1,
      cut_ok (Nat.le_of_lt_succ hj) w0 (if_pos (Zip.Names.Holds.vac e h.lt)) init s.z s.x (okX 0 (Nat.succ_pos _)).1 (of_ite okW).2.1 okZ
        (okX _ (Nat.succ_lt_succ hj)).1, le⟩
  --> j : ℕ;  hj : j < skK e + 2
  --> ⊢ ∃ O N F, Merged e 2 0 d (d + 1) d (vmR e 1) (hxChi e) (hxChi e) (vmWeight (4 * e + 2) 0) (cells (gamT e d) (hxChi e) d) (turn (cells (X 1) (vmR e 1) (d + 1))) O ∧ Merged e 3 j (d + d) (d + 1) d (vmR e j) (hxChi e) (vmR e 1) (vmWeight (4 * e + 3) 0) N (turn (cells (X j) (vmR e j) (d + 1))) F ∧ outSize e d X (fun j => sizeT e d j (X j)) j O N F ≤ if j = 0 then skShort e 2 else skT e (j - 1)
  · have ⟨same, _, okP, okF, le⟩ := of_ite (of_must outs hj :)
    --> same : vmRank (4 * e + 3) = vmRank (4 * e + 0) ∧ vmRow (4 * e + 3) 1 = vmRow (4 * e + 0) 1 ∧ vmGain (4 * e + 3) j 1 = vmGain (4 * e + 0) j 1 ∧ vmWide (4 * e + 3) 1 = vmWide (4 * e + 0) 1
    --> left✝ : (if (hxChi e * vmR e j * (d + 1) ≤ 2147483648 ∧ ∏ p ∈ range (hxChi e * vmR e j * (d + 1)), vmFits (X j p) = 1) ∧ hxChi e * vmRank (4 * e + 0) * vmR e j ≤ 2147483648 ∧ ∏ p ∈ range (hxChi e * vmRank (4 * e + 0) * vmR e j), vmFits (PY j p) = 1 then 1 else 0) = 1
    --> okP : vmR e j * vmRank (4 * e + 3) * hxChi e ≤ 2147483648 ∧ ∏ p ∈ range (vmR e j * vmRank (4 * e + 3) * hxChi e), vmFits ((fun p => if p < vmR e j * vmRank (4 * e + 3) * hxChi e then PY j ((p % hxChi e * vmRank (4 * e + 0) + p / hxChi e / vmR e j) * vmR e j + p / hxChi e % vmR e j) else 0) p) = 1
    exact ⟨_, _, _, (Lifted.of_turn (X := X 1) (T_eq ▸ lifted (v := 4 * e + 2) (j := 0) (top := 0) PO_eq (of_ite okT) (of_ite v2).2.1 :)).merged
      (N := gamT e d) B_eq QO_eq O_eq (of_ites okB) (of_ite okO) v2,
      ((L j hj).turn rfl okP same).merged (N := N) C_eq rfl rfl (of_ites okC) (of_ite okF) v3, le⟩
  --> j : ℕ  ⊢ j < skK e + 2 → X j = chain dr e d j
  induction j with
  --> ⊢ 0 < skK e + 2 → X 0 = chain dr e d 0
  | zero => exact fun _ => X_zero.trans X0_eq
  | succ j ih =>
    --> ih : j < skK e + 2 → X j = chain dr e d j  ⊢ j + 1 < skK e + 2 → X (j + 1) = chain dr e d (j + 1)
    intro hj
    --> hj : j + 1 < skK e + 2
    have s := S j (Nat.lt_of_succ_lt_succ hj)
    --> s : Stage e d j (G j) A (X 0) (PY j) (QY j) (Y j) (PW j) (QW j) (W j) (Z j) (X (j + 1))
    replace hj := Nat.lt_of_succ_lt hj
    --> hj : j < skK e + 2
    rw [s.x, s.z, s.w, s.q', s.p', s.y, s.q, P j hj, ih hj, X_zero, X0_eq, show A = prep (4 * e + 1) d (hxChi e) (hxChi e) (gamT e d) from A_eq,
      show G j = prep (4 * e + 0) d (vmR e j) (vmR e (j + 1)) (probeT dr e d j) from congrFun G_eq j]
    rfl

theorem pieces [Run.Holds] [Sketch.Piece.Holds] (h : Side e d) : (Zip.zipper e d).Pieces ⟨0, h.d_pos⟩ (zipPiece e) := by
  refine Sketch.pieces h (Z := fun dr i => unpack e d (state e d (chain dr e d) (i + 1))) (fun i _ x y H => ?_)
    (Prob.Likely.mono Run.Holds.run fun dr H => ?_)
  --> i : ℕ;  x✝ : i ≤ skK e;  x y : Draw;  H : ∀ j < i, skProbe x j = skProbe y j
  --> ⊢ (fun x => unpack e d (state e d (chain x e d) (i + 1))) x = (fun x => unpack e d (state e d (chain x e d) (i + 1))) y
  · exact congrArg (fun T => unpack e d (gauged e _ (cells T _ _))) (past e d i x y H)
  --> dr : Draw;  H : ∀ e < 2 * hxSlabs, vmRun dr e (hxDim (e / 2)) (hxChi e) = 1
  --> ⊢ Sketch.Run e d dr fun i => unpack e d (state e d (chain dr e d) (i + 1))
  obtain ⟨X, _, t, hX⟩ := trace h (h.d_eq ▸ H e h.lt)
  --> X : ℕ → ℕ → ℕ;  w✝ : ℕ → ℝ;  t : Trace dr e d X w✝;  hX : ∀ j < skK e + 2, X j = chain dr e d j
  have eq (i) (hi : i ≤ skK e) : state e d (chain dr e d) (i + 1) = state e d X (i + 1) := by rw [state, state, hX _ (by omega)]
  have r := t.run h
  --> r : Sketch.Run e d dr fun i => unpack e d (state e d X (i + 1))
  exact ⟨r.vac, r.lam, r.one, r.two, eq 0 (by omega) ▸ r.first, fun i hi => eq i hi.le ▸ eq (i + 1) hi ▸ r.step i hi,
    fun i hi => eq i hi ▸ r.out i hi, eq _ le_rfl ▸ r.last⟩

end
end Vm

end

section -- Zip.Main




/-! Part I: the results. -/

namespace Zip
open Matrix Numerics1 NL Hex Cyl

variable [Zip.All.Holds] {e d i L : ℕ}

theorem all_pieces (h : Side e d) : (zipper e d).Pieces ⟨0, h.d_pos⟩ (zipPiece e) := Vm.pieces h

theorem right (h : i < hxSlabs) (_ : 2 ≤ L) :
    len (rowT L (vtx (2 * i) (hxDim i)) (vtx (2 * i + 1) _) *ᵥ ring L (gam (2 * i) _) (sig (2 * i) _)
      - zipLam (2 * i) ^ L • ring L (gam (2 * i) _) (sig (2 * i) _)) ≤ zipEps (2 * i) L := by
  simpa [zipOther] using residual (.even h) (all_pieces (.even h))

theorem left (h : i < hxSlabs) (_ : 2 ≤ L) :
    len (ring L (gam (2 * i + 1) _) (sig (2 * i + 1) _) ᵥ* rowT L (vtx (2 * i) (hxDim i)) (vtx (2 * i + 1) _)
      - zipLam (2 * i + 1) ^ L • ring L (gam (2 * i + 1) _) (sig (2 * i + 1) _)) ≤ zipEps (2 * i + 1) L := by
  simpa [zipOther, ring_rowT] using residual (.odd h) (all_pieces (.odd h))

-- Left out here: 9 repetitive declarations (mul_word, trace_word_comm, sum_word_kron, …, ring_rowT_ring).
end Zip
namespace Prob
open MeasureTheory ProbabilityTheory Finset Chance Polynomial

lemma law_forall_randint (P : ℕ → Prop) [DecidablePred P] {n : ℕ} (hn : 0 < n) (k : ℕ) :
    law.real {d | ∀ i < k, P (randint d i n)} ≤ (#{r ∈ range n | P r} / n : ℝ) ^ k := by
  have h := indep_uniform.measure_inter_preimage_eq_mul (range k) (sets := fun _ => {u : ℝ | P (⌊n * u⌋₊ % n)})
    fun _ _ => (measurable_const_mul _).nat_floor (MeasurableSet.of_discrete (s := {r | P (r % n)}))
  rw [show {d | ∀ i < k, P (randint d i n)} = ⋂ i ∈ range k, (uniform · i) ⁻¹' {u : ℝ | P (⌊n * u⌋₊ % n)} by
    ext; simp [randint], Measure.real, h, ENNReal.toReal_prod, Finset.pow_eq_prod_const]
  refine prod_le_prod (fun _ _ => by positivity) fun i _ => ?_
  --> i : ℕ;  x✝ : i ∈ range k
  calc law.real {d | P (randint d i n)} ≤ law.real (⋃ r ∈ {r ∈ range n | P r}, {d | randint d i n = r}) :=
        measureReal_mono (fun d hd => by simpa [randint_lt d i hn] using hd) (measure_ne_top _ _)
    _ ≤ ∑ r ∈ {r ∈ range n | P r}, 1 / (n : ℝ) := (measureReal_biUnion_finset_le _ _).trans_eq
        (sum_congr rfl fun r hr => law_randint i (mem_range.1 (mem_filter.1 hr).1))
    _ = _ := by simp [div_eq_mul_inv]

def PrimeTable (p : ℕ → ℕ) : Prop :=
  ∀ i < 32768, 33554432 ≤ p i ∧ p i < p (i + 1) ∧ p i < 36000000 ∧ ∀ q < 6000, p i % (q + 2) ≠ 0

variable {p : ℕ → ℕ}

lemma PrimeTable.prime (h : PrimeTable p) {i : ℕ} (hi : i < 32768) : (p i).Prime := by
  obtain ⟨h1, -, h2, h3⟩ := h i hi
  --> h1 : 33554432 ≤ p i;  h2 : p i < 36000000;  h3 : ∀ q < 6000, p i % (q + 2) ≠ 0
  refine Nat.prime_def_le_sqrt.2 ⟨by omega, fun m hm hs hd => ?_⟩
  --> m : ℕ;  hm : 2 ≤ m;  hs : m ≤ (p i).sqrt;  hd : m ∣ p i  ⊢ False
  obtain ⟨q, rfl⟩ := Nat.exists_eq_add_of_le' hm
  --> q : ℕ;  hm : 2 ≤ q + 2;  hs : q + 2 ≤ (p i).sqrt;  hd : q + 2 ∣ p i
  have : (p i).sqrt < 6000 := Nat.sqrt_lt.2 h2
  exact h3 q (by omega) (Nat.mod_eq_zero_of_dvd hd)

lemma PrimeTable.card_dvd (h : PrimeTable p) {m : ℕ} (h0 : m ≠ 0) (hm : m < 33554432 ^ 21) :
    #{i ∈ range 32768 | p i ∣ m} ≤ 20 := by
  have hs {i} (hi : i ∈ {i ∈ range 32768 | p i ∣ m}) : i < 32768 ∧ p i ∣ m := by simpa using hi
  generalize {i ∈ range 32768 | p i ∣ m} = s at *
  --> s : Finset ℕ;  hs : ∀ {i : ℕ}, i ∈ s → i < 32768 ∧ p i ∣ m  ⊢ #s ≤ 20
  have inj : Set.InjOn p s := (strictMonoOn_Iic_of_lt_succ fun i hi => (h i hi).2.1).injOn.mono
    fun i hi => (hs hi).1.le
  have h1 : ∏ q ∈ s.image p, q ∣ m := prod_primes_dvd _
    (forall_mem_image.2 fun i hi => (h.prime (hs hi).1).prime) (forall_mem_image.2 fun i hi => (hs hi).2)
  rw [prod_image inj] at h1
  --> h1 : ∏ x ∈ s, p x ∣ m
  exact Nat.le_of_lt_succ ((Nat.pow_lt_pow_iff_right (by omega)).1
    (((pow_card_le_prod s p _ fun i hi => (h i (hs hi).1).1).trans (Nat.le_of_dvd (by omega) h1)).trans_lt hm))

lemma card_roots_mod {q n : ℕ} (hq : q.Prime) (hn : n ≤ q) (F : ℤ[X]) {j : ℕ} (hj : ¬q ∣ (F.coeff j).natAbs) :
    #{x ∈ range n | aeval ((x : ℕ) : ZMod q) F = 0} ≤ F.natDegree := by
  have := Fact.mk hq
  --> this : Fact (Nat.Prime q)
  have h0 : F.map (algebraMap ℤ (ZMod q)) ≠ 0 := fun e => hj <| by
    --> e : Polynomial.map (algebraMap ℤ (ZMod q)) F = 0  ⊢ q ∣ (F.coeff j).natAbs
    simpa [ZMod.intCast_zmod_eq_zero_iff_dvd, Int.natCast_dvd] using congrArg (coeff · j) e
  refine (card_le_card_of_injOn (Nat.cast : ℕ → ZMod q) (fun x hx => ?_) fun x hx y hy e => ?_).trans
    ((Multiset.toFinset_card_le _).trans ((card_roots' _).trans (natDegree_map_le (f := algebraMap ℤ (ZMod q)))))
  --> x : ℕ;  hx : x ∈ ↑({x ∈ range n | (aeval ↑x) F = 0})
  --> ⊢ ↑x ∈ ↑(Polynomial.map (algebraMap ℤ (ZMod q)) F).roots.toFinset
  · exact Multiset.mem_toFinset.2 (mem_aroots'.2 ⟨h0, (mem_filter.1 hx).2⟩)
  --> x : ℕ;  hx : x ∈ ↑({x ∈ range n | (aeval ↑x) F = 0});  y : ℕ
  --> hy : y ∈ ↑({x ∈ range n | (aeval ↑x) F = 0});  e : ↑x = ↑y  ⊢ x = y
  · exact CharP.natCast_injOn_Iio (ZMod q) q ((mem_range.1 (mem_filter.1 hx).1).trans_le hn)
      ((mem_range.1 (mem_filter.1 hy).1).trans_le hn) e

lemma card_div_mod (P : ℕ → ℕ → Prop) [DecidableRel P] (m n : ℕ) :
    #{r ∈ range (n * m) | P (r / n) (r % n)} = ∑ i ∈ range m, #{x ∈ range n | P i x} := by
  simp only [card_filter]
  --> ⊢ (∑ i ∈ range (n * m), if P (i / n) (i % n) then 1 else 0) = ∑ x ∈ range m, ∑ i ∈ range n, if P x i then 1 else 0
  induction m with
  --> ⊢ (∑ i ∈ range (n * 0), if P (i / n) (i % n) then 1 else 0) = ∑ x ∈ range 0, …
  | zero => simp
  | succ m ih =>
    --> ih : (∑ i ∈ range (n * m), if P (i / n) (i % n) then 1 else 0) = ∑ x ∈ range m, ∑ i ∈ range n, if P x i then 1 else 0
    --> ⊢ (∑ i ∈ range (n * (m + 1)), if P (i / n) (i % n) then 1 else 0) = ∑ x ∈ range (m + 1), …
    rw [Nat.mul_succ, sum_range_add, ih, sum_range_succ]
    --> ⊢ ((∑ x ∈ range m, …) + ∑ x ∈ range n, if P ((n * m + x) / n) ((n * m + x) % n) then 1 else 0) = (∑ x ∈ range m, ∑ i ∈ range n, if P x i then 1 else 0) + ∑ i ∈ range n, if P m i then 1 else 0
    congr! 2 with x hx
    --> x : ℕ;  hx : x ∈ range n
    --> ⊢ (if P ((n * m + x) / n) ((n * m + x) % n) then 1 else 0) = if P m x then 1 else 0
    rw [mem_range] at hx
    --> hx : x < n
    simp [Nat.mul_add_div hx.pos, Nat.div_eq_of_lt hx, Nat.mod_eq_of_lt hx]

/-- The test `T prime point` passes three times. -/
def Thrice (p : ℕ → ℕ) (T : ℕ → ℕ → Prop) : Prop :=
  Likely fun d => ∀ i < 3, T (p (randint d i 1099511627776 / 33554432)) (randint d i 1099511627776 % 33554432)

lemma Thrice.mono (hp : PrimeTable p) {T U : ℕ → ℕ → Prop} (h : Thrice p T)
    (H : ∀ q x, 0 < q ∧ q < 36000000 → T q x → U q x) : Thrice p U := by
  have (i) (hi : i < 32768) := And.intro (hp.prime hi).pos (hp i hi).2.2.1
  --> this : ∀ i < 32768, 0 < p i ∧ p i < 36000000
  refine Likely.mono h fun d hd i hi => H _ _ (this _ ?_) (hd i hi)
  --> d : Draw
  --> hd : ∀ i < 3, T (p (randint d i 1099511627776 / 33554432)) (randint d i 1099511627776 % 33554432)
  --> i : ℕ;  hi : i < 3  ⊢ randint d i 1099511627776 / 33554432 < 32768
  have := randint_lt d i (n := 1099511627776) (by norm_num)
  --> this : randint d i 1099511627776 < 1099511627776
  generalize randint d i _ = r at this ⊢
  --> r : ℕ;  this : r < 1099511627776  ⊢ r / 33554432 < 32768
  omega

lemma Thrice.coeff_eq (hp : PrimeTable p) {F : ℤ[X]} (h : Thrice p fun q x => aeval (x : ZMod q) F = 0)
    (hF : F.natDegree ≤ 12000) {j : ℕ} (hj : (F.coeff j).natAbs < 33554432 ^ 21) : F.coeff j = 0 := by
  by_contra h0
  --> h0 : ¬F.coeff j = 0  ⊢ False
  have h1 := hp.card_dvd (Int.natAbs_ne_zero.2 h0) hj
  --> h1 : #({i ∈ range 32768 | p i ∣ (F.coeff j).natAbs}) ≤ 20
  have key (n m : ℕ) (hp : ∀ i < m, (p i).Prime ∧ n ≤ p i) :
      #{r ∈ range (n * m) | aeval ((r % n : ℕ) : ZMod (p (r / n))) F = 0} ≤
        #{i ∈ range m | p i ∣ (F.coeff j).natAbs} * n + m * 12000 := by
    refine (card_div_mod (fun i x => aeval (x : ZMod (p i)) F = 0) m n).trans_le (le_of_le_of_eq (sum_le_sum
      (g := fun i => (if p i ∣ (F.coeff j).natAbs then n else 0) + 12000) fun i hi => ?_)
      (by simp [sum_add_distrib, sum_ite]))
    --> i : ℕ;  hi : i ∈ range m
    --> ⊢ #({x ∈ range n | (aeval ↑x) F = 0}) ≤ (if p i ∣ (F.coeff j).natAbs then n else 0) + 12000
    split_ifs with hd
    --> hd : p i ∣ (F.coeff j).natAbs  ⊢ #({x ∈ range n | (aeval ↑x) F = 0}) ≤ n + 12000
    · grw [card_filter_le]; /-> ⊢ #(range n) ≤ n + 12000 -/ simp
    --> hd : ¬p i ∣ (F.coeff j).natAbs  ⊢ #({x ∈ range n | (aeval ↑x) F = 0}) ≤ 0 + 12000
    · grw [card_roots_mod (hp i (mem_range.1 hi)).1 (hp i (mem_range.1 hi)).2 F hd]; /-> ⊢ F.natDegree ≤ 0 + 12000 -/ omega
  have h2 := key 33554432 32768 fun i hi => ⟨hp.prime hi, (hp i hi).1⟩
  --> h2 : #({r ∈ range (33554432 * 32768) | (aeval ↑(r % 33554432)) F = 0}) ≤ #({i ∈ range 32768 | p i ∣ (F.coeff j).natAbs}) * 33554432 + 32768 * 12000
  rw [show 33554432 * 32768 = 1099511627776 by norm_num] at h2
  --> h2 : #({r ∈ range 1099511627776 | (aeval ↑(r % 33554432)) F = 0}) ≤ …
  refine not_le.2 h ((law_forall_randint (fun r => aeval ((r % 33554432 : ℕ) : ZMod (p (r / 33554432))) F = 0)
    (by omega) 3).trans ?_)
  --> ⊢ (↑(#({r ∈ range 1099511627776 | (aeval ↑(r % 33554432)) F = 0})) / ↑1099511627776) ^ 3 ≤ 1 / 10 ^ 9
  grw [h2, h1]
  --> ⊢ (↑(20 * 33554432 + 32768 * 12000) / ↑1099511627776) ^ 3 ≤ 1 / 10 ^ 9
  norm_num

theorem Thrice.dot_eq (hp : PrimeTable p) {n : ℕ} (hn : n ≤ 6000) {J : Type*} [Fintype J] (F G : J → Fin n → ℤ) (c : ℕ → ℤ)
    (h : Thrice p fun q x => ∑ j, (∑ i, F j i * (x : ZMod q) ^ i.1) * ∑ i, G j i * (x : ZMod q) ^ (n - i) =
      ∑ m ∈ range (2 * n + 1), c m * (x : ZMod q) ^ m)
    (hb : |∑ j, ∑ i, F j i * G j i - c n| < 33554432 ^ 21) : ∑ j, ∑ i, F j i * G j i = c n := by
  let P : ℤ[X] := ∑ j, ∑ i, ∑ k, monomial (i.1 + (n - k.1)) (F j i * G j k) - ∑ m ∈ range (2 * n + 1), monomial m (c m)
  have e : P.coeff n = ∑ j, ∑ i, F j i * G j i - c n := by
    have (i j : Fin n) : i.1 + (n - j.1) = n ↔ i = j := by omega
    simp [P, coeff_monomial, this, show n ≤ 2 * n by omega]
  rw [← sub_eq_zero, ← e]
  --> ⊢ P.coeff n = 0
  refine Thrice.coeff_eq hp (h.mono hp fun q x _ h => ?_) ?_ (by zify; /-> ⊢ |P.coeff n| < 33554432 ^ 21 -/ rwa [e])
  --> q x : ℕ;  x✝ : 0 < q ∧ q < 36000000
  --> h : ∑ j, (∑ i, ↑(F j i) * ↑x ^ ↑i) * ∑ i, ↑(G j i) * ↑x ^ (n - ↑i) = ∑ m ∈ range (2 * n + 1), ↑(c m) * ↑x ^ m
  --> ⊢ (aeval ↑x) P = 0
  · simp [P, ← h, sum_mul_sum, pow_add, mul_mul_mul_comm (F _ _ : ZMod q) (G _ _ : ZMod q)]
  --> ⊢ P.natDegree ≤ 12000
  · refine (natDegree_sub_le _ _).trans (max_le (natDegree_sum_le_of_forall_le _ _ fun j _ => natDegree_sum_le_of_forall_le _ _ fun i _ =>
      natDegree_sum_le_of_forall_le _ _ fun k _ => (natDegree_monomial_le _).trans (by omega))
      (natDegree_sum_le_of_forall_le _ _ fun m hm => (natDegree_monomial_le _).trans ?_))
    --> m : ℕ;  hm : m ∈ range (2 * n + 1)  ⊢ m ≤ 12000
    rw [mem_range] at hm
    --> hm : m < 2 * n + 1
    omega

end Prob

end

section -- First.Form




/-! Vectors of dyadic numbers, and the residues that stand for them in the program. -/

namespace First
open Finset Numerics1 NL

/-- A modulus, a point, and an end of the cut bond. -/
structure Pt where
  (p x q : ℕ)
  hp : 0 < p ∧ p < 36000000
  hq : q < 2

def Scal (s B : ℕ) (y : ℝ) (g : Pt → ℕ) : Prop :=
  ∃ Y : ℤ, Y = y * 2 ^ s ∧ |y| ≤ 2 ^ B ∧ ∀ w, (g w : ZMod w.p) = Y

def Lin {n : ℕ} (s B : ℕ) (f : Fin n → ℝ) (g : Pt → ℕ) : Prop :=
  ∃ F : Fin n → ℤ, (∀ i, F i = f i * 2 ^ s) ∧ (∀ i, |f i| ≤ 2 ^ B) ∧
    ∀ w, (g w : ZMod w.p) = ∑ i, F i * (w.x : ZMod w.p) ^ if w.q = 0 then i.1 else n - i

variable {p m n s s' B B' : ℕ} {f f' : Fin n → ℝ} {g g' : Pt → ℕ}

lemma Lin.congr (h : Lin s B f g) (H : ∀ w, (g' w : ZMod w.p) = g w) : Lin s B f g' := by
  simpa only [Lin, H] using h

lemma Lin.mod (h : Lin s B f g) : Lin s B f fun w => g w % w.p := h.congr fun _ => ZMod.natCast_mod ..

lemma Lin.mono (h : Lin s B f g) (H : B ≤ B' := by decide) : Lin s B' f g :=
  have ⟨F, e, b, r⟩ := h
  ⟨F, e, fun i => (b i).trans (pow_le_pow_right₀ one_le_two H), r⟩

lemma Lin.add : Lin s B f g → Lin s B f' g' → Lin s (B + 1) (fun i => f i + f' i) fun w => g w + g' w
  | ⟨F, e, b, r⟩, ⟨F', e', b', r'⟩ => ⟨F + F', by simp [e, e', add_mul],
    fun i => by grw [abs_add_le, b, b', pow_succ, mul_two], by simp [r, r', add_mul, sum_add_distrib, -pow_ite]⟩

lemma Scal.mul {y : ℝ} : Scal s B y g → Lin s' B' f g' → Lin (s + s') (B + B') (fun i => y * f i) fun w => g w * g' w
  | ⟨Y, e, b, r⟩, ⟨F, e', b', r'⟩ => ⟨(Y * F ·), fun i => by rw [Int.cast_mul, e, e']; /-> ⊢ y * 2 ^ s * (f i * 2 ^ s') = (fun i => y * f i) i * 2 ^ (s + s') -/ ring,
    fun i => by grw [abs_mul, b, b', pow_add], by simp [r, r', mul_sum, mul_assoc, -pow_ite]⟩

lemma abs_sum_le {f : Fin m → ℝ} (hm : m ≤ 2 ^ B') (h : ∀ j, |f j| ≤ 2 ^ B) : |∑ j, f j| ≤ 2 ^ (B' + B) := by
  grw [abs_sum_le_sum_abs, sum_le_card_nsmul _ _ _ fun j _ => h j, card_fin, hm]
  --> ⊢ 2 ^ B' • 2 ^ B ≤ 2 ^ (B' + B)
  simp [pow_add]

lemma Lin.sum {f : Fin m → Fin n → ℝ} {g : ℕ → Pt → ℕ} (hm : m ≤ 2 ^ B') (h : ∀ j, Lin s B (f j) (g j)) :
    Lin s (B' + B) (fun i => ∑ j, f j i) fun w => ∑ j ∈ range m, g j w := by
  choose F e b r using h
  --> F : Fin m → Fin n → ℤ;  e : ∀ (j : Fin m) (i : Fin n), ↑(F j i) = f j i * 2 ^ s
  --> b : ∀ (j : Fin m) (i : Fin n), |f j i| ≤ 2 ^ B
  --> r : ∀ (j : Fin m) (w : Pt), ↑(g (↑j) w) = ∑ i, ↑(F j i) * ↑w.x ^ if w.q = 0 then ↑i else n - ↑i
  refine ⟨(∑ j, F j ·), by simp [e, sum_mul], fun i => abs_sum_le hm (b · i), fun w => ?_⟩
  --> w : Pt
  --> ⊢ ↑((fun w => ∑ j ∈ range m, g j w) w) = ∑ i, ↑((fun x => ∑ j, F j x) i) * ↑w.x ^ if w.q = 0 then ↑i else n - ↑i
  simp only [sum_range, Nat.cast_sum, Int.cast_sum, r, sum_mul]
  --> ⊢ (∑ x, ∑ i, ↑(F x i) * …) = ∑ x, ∑ i, ↑(F i x) * ↑w.x ^ if w.q = 0 then ↑x else n - ↑x
  exact sum_comm

def sgn (neg : ℕ) : ℤ := if neg = 0 then 1 else -1

lemma abs_sgn (neg : ℕ) : |(sgn neg : ℝ)| = 1 := by unfold sgn; /-> ⊢ |↑(if neg = 0 then 1 else -1)| = 1 -/ split <;> simp

lemma sgn_eq (e : ℕ) (a : Fin n) : sgn (hxNeg e a) = sig e n a := by simp [sgn, sig, hxSig]

noncomputable def coef (r c m : ℕ) : ℤ := sgn (fsNeg r c m) * ∑ l ∈ range 44, fsByte r c m l * 256 ^ l

lemma coef_eq (r c m : ℕ) : fsCoef r c m = coef r c m := by simp only [fsCoef, coef, sgn, push_cast]

lemma cast_fsSgn (hp : 0 < p) (neg x : ℕ) : (fsSgn p neg x : ZMod p) = sgn neg * x := by
  simp [fsSgn, sgn, Nat.cast_sub hp]

lemma cast_fsPow (x n : ℕ) : (fsPow p x n : ZMod p) = (x : ZMod p) ^ n := by
  induction n using Nat.strong_induction_on generalizing x with | h n ih => ?_
  --> ih : ∀ m < n, ∀ (x : ℕ), ↑(fsPow p x m) = ↑x ^ m
  rw [fsPow]
  --> ⊢ ↑(if n = 0 then 1 else fsPow p (x * x % p) (n / 2) * x ^ (n % 2) % p) = ↑x ^ n
  split_ifs with h
  --> h : n = 0  ⊢ ↑1 = ↑x ^ n
  · simp [h]
  --> h : ¬n = 0  ⊢ ↑(fsPow p (x * x % p) (n / 2) * x ^ (n % 2) % p) = ↑x ^ n
  · simp [ih (n / 2) (by omega), ← sq, ← pow_mul, ← pow_add, Nat.div_add_mod]

lemma cast_fsCoefMod (hp : 0 < p) (r c m : ℕ) : (fsCoefMod p r c m : ZMod p) = coef r c m := by
  simp only [fsCoefMod, cast_fsSgn hp, cast_fsPow, coef, push_cast]

lemma Lin.sig (h : Lin s B f g) (e : ℕ) (a : Fin m) :
    Lin s B (fun i => sig e m a * f i) fun w => fsSgn w.p (hxNeg e a) (g w) := by
  have : Scal 0 0 (sgn (hxNeg e a)) (fsSgn ·.p (hxNeg e a) 1) :=
    ⟨sgn (hxNeg e a), by simp, by simp [abs_sgn], fun w => by simp [cast_fsSgn w.hp.1]⟩
  simpa only [zero_add, sgn_eq] using (this.mul h).congr fun w => by simp [cast_fsSgn w.hp.1]

lemma chi_le [Mod.Holds] {e d : ℕ} (h : Side e d) : hxChi e ≤ 2 ^ 13 := (Mod.Holds.sizes e h.lt).1.trans (by decide)

lemma scal_vtx [Mod.Holds] {e d : ℕ} (h : Side e d) (a b c : Fin d) : Scal 88 12 (fsV e a b c) (fsVMod ·.p e a b c) := by
  refine ⟨(fsVHi e a b c - 4503599627370496) * 281474976710656 + fsVLo e a b c, ?_,
    ((h.d_eq ▸ (Mod.Holds.sizes e h.lt).2) a a.2 b b.2 c c.2).trans (by norm_num), fun w => ?_⟩
  --> ⊢ ↑((↑(fsVHi e ↑a ↑b ↑c) - 4503599627370496) * 281474976710656 + ↑(fsVLo e ↑a ↑b ↑c)) = fsV e ↑a ↑b ↑c * 2 ^ 88
  · simp only [fsV, push_cast]
    --> ⊢ … + ↑(fsVLo e ↑a ↑b ↑c) = ((↑(fsVHi e ↑a ↑b ↑c) - 4503599627370496) * 281474976710656 + ↑(fsVLo e ↑a ↑b ↑c)) / 309485009821345068724781056 * 2 ^ 88
    ring
  --> w : Pt
  --> ⊢ ↑((fun x => fsVMod x.p e ↑a ↑b ↑c) w) = ↑((↑(fsVHi e ↑a ↑b ↑c) - 4503599627370496) * 281474976710656 + ↑(fsVLo e ↑a ↑b ↑c))
  · simp only [fsVMod, push_cast, ZMod.natCast_mod, cast_fsSgn w.hp.1, sgn, one_ne_zero, if_false]
    --> ⊢ (↑(fsVHi e ↑a ↑b ↑c) + -1 * 4503599627370496) * 281474976710656 + ↑(fsVLo e ↑a ↑b ↑c) = … + ↑(fsVLo e ↑a ↑b ↑c)
    ring

lemma abs_entry_le [Mod.Holds] {t d : ℕ} (h : Shape t d m n) (s a b) : |ten t d m n s a b| ≤ 2 := by
  by_cases z : entry t s a b = 0
  --> z : entry t ↑s ↑a ↑b = 0
  · simp [z]
  --> z : ¬entry t ↑s ↑a ↑b = 0
  obtain ⟨k, hk, e⟩ := exists_ne_zero_of_sum_ne_zero z
  --> k : ℕ;  hk : k ∈ range (nlLen t ↑s ↑a)
  --> e : (if nlCol (nlStart t ↑s ↑a + k) = ↑b then nlVal (nlStart t ↑s ↑a + k) else 0) ≠ 0
  rw [mem_range] at hk
  --> hk : k < nlLen t ↑s ↑a
  grw [ten_apply, ← (ite_ne_right_iff.1 e).1, h.entry_col s.2 a.2 hk, abs_val,
    of_ite (Mod.Holds.small t h.lt s (h.d_eq ▸ s.2) a (h.m_eq ▸ a.2)) k hk]
  --> ⊢ ↑562949953421312 / 2 ^ 48 ≤ 2
  norm_num

theorem Lin.exact [Mod.Holds] {D r c : ℕ} {f f' : Fin D → Fin m → Fin n → ℝ} {g g' : Fin D → Fin m → Pt → ℕ}
    (h : ∀ a μ, Lin s 57 (f a μ) (g a μ)) (h' : ∀ a μ, Lin s' 57 (f' a μ) (g' a μ))
    (hD : D ≤ 2 ^ 8) (hm : m ≤ 2 ^ 13) (hn : n ≤ 6000) (hs : s + s' = B) (hB : B ≤ 368) (hc : |fsCoef r c n / 2 ^ B| ≤ 1)
    (T : Prob.Thrice fsPrime fun p x => ∀ hp,
      (∑ a, ∑ μ, g a μ ⟨p, x, 0, hp, two_pos⟩ * g' a μ ⟨p, x, 1, hp, one_lt_two⟩ % p) % p = fsPoly p x r c n) :
    ∑ a, ∑ μ, ∑ i, f a μ i * f' a μ i = fsCoef r c n / 2 ^ B := by
  choose F e b v using h
  --> F : Fin D → Fin m → Fin n → ℤ
  --> e : ∀ (a : Fin D) (μ : Fin m) (i : Fin n), ↑(F a μ i) = f a μ i * 2 ^ s
  --> b : ∀ (a : Fin D) (μ : Fin m) (i : Fin n), |f a μ i| ≤ 2 ^ 57
  --> v : ∀ (a : Fin D) (μ : Fin m) (w : Pt), ↑(g a μ w) = ∑ i, ↑(F a μ i) * ↑w.x ^ if w.q = 0 then ↑i else n - ↑i
  choose F' e' b' v' using h'
  --> F' : Fin D → Fin m → Fin n → ℤ
  --> e' : ∀ (a : Fin D) (μ : Fin m) (i : Fin n), ↑(F' a μ i) = f' a μ i * 2 ^ s'
  --> b' : ∀ (a : Fin D) (μ : Fin m) (i : Fin n), |f' a μ i| ≤ 2 ^ 57
  --> v' : ∀ (a : Fin D) (μ : Fin m) (w : Pt), ↑(g' a μ w) = ∑ i, ↑(F' a μ i) * ↑w.x ^ if w.q = 0 then ↑i else n - ↑i
  have E : (∑ j : _ × _, ∑ i, F j.1 j.2 i * F' j.1 j.2 i : ℤ) = (∑ a, ∑ μ, ∑ i, f a μ i * f' a μ i) * 2 ^ B := by
    simp only [push_cast, Fintype.sum_prod_type, sum_mul, e, e', ← hs, pow_add, mul_mul_mul_comm _ (f' ..)]
  --> E : ↑(∑ j, ∑ i, F j.1 j.2 i * F' j.1 j.2 i) = (∑ a, ∑ μ, ∑ i, f a μ i * f' a μ i) * 2 ^ B
  rw [eq_div_iff (by positivity), ← E, coef_eq, Int.cast_inj]
  --> ⊢ ∑ j, ∑ i, F j.1 j.2 i * F' j.1 j.2 i = coef r c n
  refine Prob.Thrice.dot_eq Mod.Holds.primes hn _ _ _ (T.mono Mod.Holds.primes fun p x hp H => ?_) ?_
  --> p x : ℕ;  hp : 0 < p ∧ p < 36000000
  --> H : ∀ (hp : 0 < p ∧ p < 36000000), (∑ a, ∑ μ, g a μ { p := p, x := x, q := 0, hp := hp, hq := ⋯ } * g' a μ { p := p, x := x, q := 1, hp := hp, hq := ⋯ } % p) % p = fsPoly p x r c n
  --> ⊢ ∑ j, (∑ i, ↑(F j.1 j.2 i) * ↑x ^ ↑i) * ∑ i, ↑(F' j.1 j.2 i) * ↑x ^ (n - ↑i) = ∑ m ∈ range (2 * n + 1), ↑(coef r c m) * ↑x ^ m
  · have := congrArg (Nat.cast (R := ZMod p)) (H hp)
    --> this : ↑((∑ a, ∑ μ, g a μ { p := p, x := x, q := 0, hp := hp, hq := ⋯ } * g' a μ { p := p, x := x, q := 1, hp := hp, hq := ⋯ } % p) % p) = ↑(fsPoly p x r c n)
    simpa only [fsPoly, ZMod.natCast_mod, push_cast, cast_fsCoefMod hp.1, cast_fsPow, Fintype.sum_prod_type,
      v _ _ ⟨p, x, 0, hp, two_pos⟩, v' _ _ ⟨p, x, 1, hp, one_lt_two⟩, one_ne_zero, if_false, if_true] using this
  --> ⊢ |∑ j, ∑ i, F j.1 j.2 i * F' j.1 j.2 i - coef r c n| < 33554432 ^ 21
  rw [abs_div, abs_pow, abs_two, div_le_one (by positivity), coef_eq] at hc
  --> hc : |↑(coef r c n)| ≤ 2 ^ B
  rw [← Int.cast_lt (R := ℝ), Int.cast_abs, Int.cast_sub, E]
  --> ⊢ |(∑ a, ∑ μ, ∑ i, f a μ i * f' a μ i) * 2 ^ B - ↑(coef r c n)| < ↑(33554432 ^ 21)
  grw [abs_sub, hc, abs_mul, abs_pow, abs_two, abs_sum_le hD fun a => abs_sum_le hm fun μ =>
    abs_sum_le (B := 57 + 57) (hn.trans (by decide : _ ≤ 2 ^ 13)) fun i => by grw [abs_mul, b, b', pow_add],
    (pow_le_pow_right₀ (one_le_two (α := ℝ)) hB).trans_eq (pow_mul _ 184 2)]
  --> ⊢ 2 ^ (8 + (13 + (13 + (57 + 57)))) * (2 ^ 184) ^ 2 + (2 ^ 184) ^ 2 < ↑(33554432 ^ 21)
  norm_num

-- Left out here: 23 repetitive declarations (Crude, Trial, nearLine_iff, …, trial_of_push).
end First
namespace First
open Finset Hex Numerics1 NL
variable {p t u d D m n e o r s B tet : ℕ}

lemma mul_add_divMod {i : ℕ} (h : i < n) (j : ℕ) : (j * n + i) / n = j ∧ (j * n + i) % n = i :=
  (Nat.div_mod_unique h.pos).2 ⟨by ring, h⟩

lemma cast_pack {y W : ℕ} (h : y < W) (x K : ℕ) :
    (x / K * ((y * K % p * W + y) / W) + x % K * ((y * K % p * W + y) % W) : ℕ) = (x * y : ZMod p) := by
  conv_rhs => rw [← Nat.div_add_mod x K]
  --> ⊢ ↑(x / K * ((y * K % p * W + y) / W) + x % K * ((y * K % p * W + y) % W)) = ↑(K * (x / K) + x % K) * ↑y
  simp only [mul_add_divMod h, Nat.cast_add, Nat.cast_mul, ZMod.natCast_mod]
  --> ⊢ ↑(x / K) * (↑y * ↑K) + ↑(x % K) * ↑y = (↑K * ↑(x / K) + ↑(x % K)) * ↑y
  ring

noncomputable abbrev rowMul (p n : ℕ) (f : ℕ → ℕ → ℕ → ℕ) (q c g s a : ℕ) : ℕ :=
  (∑ k ∈ range (nlLen g s a),
    let X := nlEnt (nlStart g s a + k)
    let i := (c * 2 + q) * n * 2 + X % 32768
    let Y := fsPack p (fsSgn p (i % 2) (f (i / 2 / n % 2) (i / 2 / n / 2) (i / 2 % n)))
    X / 32768 / 16777216 * (Y / 4294967296) + X / 32768 % 16777216 * (Y % 4294967296)) % p

lemma cast_rowMul [Store.Holds] (h : Shape t d m n) (s : Fin d) (a : Fin m) (w : Pt) (f c) :
    (rowMul w.p n f w.q c t s a : ZMod w.p) = ∑ b ∈ range n, intEntry t s a b * (f w.q c b : ZMod w.p) := by
  rw [← h.sum_row_int s.2 a.2, ZMod.natCast_mod, Nat.cast_sum]
  --> ⊢ ∑ x ∈ range (nlLen t ↑s ↑a), ↑(have X := nlEnt (nlStart t ↑s ↑a + x); have i := (c * 2 + w.q) * n * 2 + X % 32768; have Y := fsPack w.p (fsSgn w.p (i % 2) (f (i / 2 / n % 2) (i / 2 / n / 2) (i / 2 % n))); X / 32768 / 16777216 * (Y / 4294967296) + X / 32768 % 16777216 * (Y % 4294967296)) = ∑ k ∈ range (nlLen t ↑s ↑a), ↑(intVal (nlStart t ↑s ↑a + k)) * ↑(f w.q c (nlCol (nlStart t ↑s ↑a + k)))
  refine sum_congr rfl fun k hk => (cast_pack ((Nat.mod_lt _ w.hp.1).trans (w.hp.2.trans (by decide))) ..).trans ?_
  --> k : ℕ;  hk : k ∈ range (nlLen t ↑s ↑a)
  --> ⊢ ↑(nlEnt (nlStart t ↑s ↑a + k) / 32768) * ↑((if ((c * 2 + w.q) * n * 2 + nlEnt (nlStart t ↑s ↑a + k) % 32768) % 2 = 0 then 1 else w.p - 1) * (f (((c * 2 + w.q) * n * 2 + nlEnt (nlStart t ↑s ↑a + k) % 32768) / 2 / n % 2) (((c * 2 + w.q) * n * 2 + nlEnt (nlStart t ↑s ↑a + k) % 32768) / 2 / n / 2) (((c * 2 + w.q) * n * 2 + nlEnt (nlStart t ↑s ↑a + k) % 32768) / 2 % n) % w.p) % w.p) = …
  have lt := h.col_lt s.2 a.2 (mem_range.1 hk)
  --> lt : nlCol (nlStart t ↑s ↑a + k) < n
  generalize nlStart t s a + k = i at lt ⊢
  --> i : ℕ;  lt : nlCol i < n
  --> ⊢ ↑(nlEnt i / 32768) * ↑((if ((c * 2 + w.q) * n * 2 + nlEnt i % 32768) % 2 = 0 then 1 else w.p - 1) * (f (((c * 2 + w.q) * n * 2 + nlEnt i % 32768) / 2 / n % 2) (((c * 2 + w.q) * n * 2 + nlEnt i % 32768) / 2 / n / 2) (((c * 2 + w.q) * n * 2 + nlEnt i % 32768) / 2 % n) % w.p) % w.p) = ↑(intVal i) * ↑(f w.q c (nlCol i))
  have split (X : ℕ) : X % 32768 = X / 2 % 16384 * 2 + X % 2 := by omega
  rw [← fsSgn, cast_fsSgn w.hp.1, split, ← nlCol, ← nlMag, ← add_assoc, ← add_mul]
  --> ⊢ ↑(nlMag i) * (↑(sgn ((((c * 2 + w.q) * n + nlCol i) * 2 + nlEnt i % 2) % 2)) * ↑(f ((((c * 2 + w.q) * n + nlCol i) * 2 + nlEnt i % 2) / 2 / n % 2) ((((c * 2 + w.q) * n + nlCol i) * 2 + nlEnt i % 2) / 2 / n / 2) ((((c * 2 + w.q) * n + nlCol i) * 2 + nlEnt i % 2) / 2 % n))) = ↑(intVal i) * ↑(f w.q c (nlCol i))
  simp only [mul_add_divMod lt, mul_add_divMod w.hq, mul_add_divMod (Nat.mod_lt _ two_pos), intVal, nlNeg, sgn]
  --> ⊢ ↑(nlMag i) * (↑(if nlEnt i % 2 = 0 then 1 else -1) * ↑(f w.q c (nlCol i))) = ↑(↑(nlMag i) * (1 - 2 * ↑(nlEnt i % 2))) * ↑(f w.q c (nlCol i))
  rcases Nat.mod_two_eq_zero_or_one (nlEnt i) with e | e <;> rw [e] <;> push_cast <;> ring

noncomputable abbrev zMul (o p x : ℕ) :=
  rowMul p (hxChi o) fun q c i => fsSgn p (c * hxNeg o i) (fsPow p x (if q = 0 then i else hxChi o - i))

noncomputable abbrev vMul (tet e o t p x : ℕ) :=
  rowMul p (hxChi e) fun q c i => fsSgn p (hxNeg e i) <| if tet = 0 then
    rowMul p (hxChi o) (fun q c i => fsSgn p (hxNeg o i) (zMul o p x q 0 (hxGam o) c i)) q c t 0 i else zMul o p x q 0 t c i

noncomputable abbrev dense (V v : ℕ → ℕ → ℕ) (N a j : ℕ) :=
  ∑ k ∈ range N, V ((a * N + k) / N) ((a * N + k) % N) * v ((j * N + k) / N) ((j * N + k) % N)

lemma dense_eq (V v a j) : dense V v (m * n) a j = ∑ b ∈ range n, ∑ c ∈ range m, V a (c * n + b) * v j (c * n + b) := by
  refine (sum_congr rfl (g := fun k => V a k * v j k) fun k hk => by simp only [mul_add_divMod (mem_range.1 hk)]).trans ?_
  --> ⊢ ∑ k ∈ range (m * n), V a k * v j k = ∑ b ∈ range n, ∑ c ∈ range m, V a (c * n + b) * v j (c * n + b)
  rw [sum_comm]
  --> ⊢ ∑ k ∈ range (m * n), V a k * v j k = ∑ y ∈ range m, ∑ x ∈ range n, V a (y * n + x) * v j (y * n + x)
  induction m with
  --> ⊢ ∑ k ∈ range (0 * n), V a k * v j k = ∑ y ∈ range 0, ∑ x ∈ range n, V a (y * n + x) * v j (y * n + x)
  | zero => simp
  --> ih : ∑ k ∈ range (m * n), V a k * v j k = ∑ y ∈ range m, ∑ x ∈ range n, V a (y * n + x) * v j (y * n + x)
  --> ⊢ ∑ k ∈ range ((m + 1) * n), V a k * v j k = ∑ y ∈ range (m + 1), …
  | succ m ih => rw [Nat.succ_mul, sum_range_add, ih, sum_range_succ]

noncomputable abbrev image (tet e o d t a i : ℕ) (w : Pt) :=
  if tet = 0 then 1099511627776 % w.p * ∑ c ∈ range d, vMul tet e o t w.p w.x w.q c (hxGam e) c i
  else dense (fun a k => fsVMod w.p o a (k % d) (k / d))
    (fun j k => vMul tet e o t w.p w.x (j % 2) (k / d) (hxGam e) (k % d) (j / 2)) (d * d) a (i * 2 + w.q)

noncomputable abbrev defect (tet e o d t u r a i : ℕ) (w : Pt) :=
  (image tet e o d t a i w + fsCoefMod w.p r 2 0 * zMul o w.p w.x w.q 0 u a i) % w.p

lemma of_test {x : ℕ} (h : fsTest tet e o d D t u r p x = 1) (hp) :
    let R (q hq) (a : Fin D) (i : Fin (hxChi e)) := defect tet e o d t u r a i ⟨p, x, q, hp, hq⟩
    (∑ a, ∑ i, R 0 two_pos a i * R 1 one_lt_two a i % p) % p = fsPoly p x r 0 (hxChi o) ∧
    (∑ a, ∑ i, fsSgn p (hxNeg e i.1) (zMul o p x 0 1 t a.1 i.1) * R 1 one_lt_two a i % p) % p = fsPoly p x r 1 (hxChi o) := by
  have fin {m} {f : ℕ → ℕ → ℕ} {y} (h : (∑ a ∈ range D, ∑ i ∈ range m, f a i) % p = y) :
      (∑ a : Fin D, ∑ i : Fin m, f a i) % p = y := by simpa only [sum_range] using h
  let R (q hq a i) := defect tet e o d t u r a i ⟨p, x, q, hp, hq⟩
  exact ⟨fin (f := fun a i => R 0 two_pos a i * R 1 one_lt_two a i % p) (of_ite h).1,
    fin (f := fun a i => fsSgn p (hxNeg e i) (zMul o p x 0 1 t a i) * R 1 one_lt_two a i % p) (of_ite h).2⟩

section
variable [Mod.Holds]

lemma Lin.row {N c : ℕ} {f : Fin n → Fin N → ℝ} {g : Pt → ℕ → ℕ → ℕ → ℕ} (h : Shape t d m n) (hn : n ≤ 2 ^ 13) (a : Fin d)
    (μ : Fin m) (H : ∀ b, Lin s B (f b) fun w => g w w.q c b) :
    Lin (48 + s) (13 + (1 + B)) (fun i => ∑ b, ten t d m n a μ b * f b i) fun w => rowMul w.p n (g w) w.q c t a μ := by
  have val (w : Pt) := @ZMod.natCast_zmod_val w.p (.of_pos w.hp.1)
  --> val : ∀ (w : Pt) (a : ZMod w.p), ↑a.val = a
  refine (Lin.sum (g := fun b w => (intEntry t a μ b : ZMod w.p).val * g w w.q c b) hn fun b =>
    Scal.mul ⟨_, by simp [entry_eq], by grw [abs_entry_le h, pow_one], fun w => val w _⟩ (H b)).congr fun w => ?_
  --> w : Pt
  --> ⊢ ↑(rowMul w.p n (g w) w.q c t ↑a ↑μ) = ↑(∑ j ∈ range n, (↑(intEntry t (↑a) (↑μ) j)).val * g w w.q c j)
  simp only [cast_rowMul h, Nat.cast_sum, Nat.cast_mul, val]

lemma lin_z (h : Shape t d m (hxChi o)) (a : Fin d) (μ : Fin m) (c : ℕ) :
    Lin 48 1 (fun i => ten t d m (hxChi o) a μ i * sgn (c * hxNeg o i)) fun w => zMul o w.p w.x w.q c t a μ := by
  refine ⟨fun i => intEntry t a μ i * sgn (c * hxNeg o i), fun i => by simp [entry_eq]; /-> i : Fin (hxChi o)  ⊢ ↑(intEntry t ↑a ↑μ ↑i) * ↑(sgn (c * hxNeg o ↑i)) = ↑(intEntry t ↑a ↑μ ↑i) / 2 ^ 48 * ↑(sgn (c * hxNeg o ↑i)) * 2 ^ 48 -/ ring,
    fun i => by grw [abs_mul, abs_sgn, abs_entry_le h, pow_one, mul_one], fun w => (cast_rowMul h ..).trans ?_⟩
  --> w : Pt
  --> ⊢ ∑ b ∈ range (hxChi o), ↑(intEntry t (↑a) (↑μ) b) * ↑(fsSgn w.p (c * hxNeg o b) (fsPow w.p w.x (if w.q = 0 then b else hxChi o - b))) = ∑ i, ↑((fun i => intEntry t ↑a ↑μ ↑i * sgn (c * hxNeg o ↑i)) i) * ↑w.x ^ if w.q = 0 then ↑i else hxChi o - ↑i
  simp only [cast_fsSgn w.hp.1, cast_fsPow, sum_range, Int.cast_mul, mul_assoc]

lemma lin_z0 (h : Shape t d m (hxChi o)) (a : Fin d) (μ : Fin m) :
    Lin 48 1 (fun i => ten t d m (hxChi o) a μ i) fun w => zMul o w.p w.x w.q 0 t a μ := by
  simpa only [zero_mul, sgn, if_true, Int.cast_one, mul_one] using lin_z h a μ 0

end

noncomputable def rounded (e d : ℕ) : Ten (Fin d) (Fin d) (Fin d) := fun a b c => fsV e a b c

structure Tested (tet e o d D t u r : ℕ) : Prop where
  he : Side e d
  ho : Side o d
  pass : Prob.Likely fun dr => fsThrice dr tet e o d D t u r = 1

namespace Tested

lemma shape (h : Tested tet e o d D t u r) : Shape t D (hxChi o) (hxChi e) :=
  h.pass.exists.elim fun _ H => shape_of (of_ite H).1.1

variable [Mod.Holds]

theorem resid (h : Tested tet e o d D t u r) {F : Ten (Fin D) (Fin (hxChi e)) (Fin (hxChi o))}
    (H : ∀ a μ, Lin 184 56 (fun i => F a μ i) fun w => image tet e o d (nlTr t) a μ w) :
    Resid (sig e _) (sig o _) (ten t D _ _) F (fsRatio r) (ten u D _ _) √(fsRes r o) (fsInner r o) 0 := by
  obtain ⟨_, fits⟩ := h.pass.exists
  --> w✝ : Chance.Draw;  fits : fsThrice w✝ tet e o d D t u r = 1
  obtain ⟨-, hu, b2, b0, b1⟩ := (of_ite fits).1
  --> hu : nlShape u D (hxChi e) (hxChi o) = 1;  b2 : |fsRatio r| ≤ 4096;  b0 : |fsRes r o| ≤ 1
  --> b1 : |fsInner r o| ≤ 1
  have A : Scal 136 12 (-fsRatio r) (fsCoefMod ·.p r 2 0) :=
    ⟨coef r 2 0, by simp [fsRatio, coef_eq], by grw [abs_neg, b2]; norm_num, fun w => cast_fsCoefMod w.hp.1 ..⟩
  have R (a μ) := ((H a μ).add (A.mul (lin_z0 (shape_of hu) a μ)).mono).mod
  --> R : ∀ (a : Fin D) (μ : Fin (hxChi e)), Lin 184 (56 + 1) (fun i => F a μ i + -fsRatio r * ten u D (hxChi e) (hxChi o) a μ i) fun w => (image tet e o d (nlTr t) (↑a) (↑μ) w + fsCoefMod w.p r 2 0 * zMul o w.p w.x w.q 0 u ↑a ↑μ) % w.p
  have U (a μ) := ((lin_z h.shape.tr a μ 1).sig e μ).mono (B' := 57)
  --> U : ∀ (a : Fin D) (μ : Fin (hxChi e)), Lin 48 57 (fun i => sig e (hxChi e) μ * (ten (nlTr t) D (hxChi e) (hxChi o) a μ i * ↑(sgn (1 * hxNeg o ↑i)))) fun w => fsSgn w.p (hxNeg e ↑μ) (zMul o w.p w.x w.q 1 (nlTr t) ↑a ↑μ)
  simp only [neg_mul, ← sub_eq_add_neg, one_mul, sgn_eq, h.shape.ten_tr, Matrix.transpose_apply] at R U
  --> R : ∀ (a : Fin D) (μ : Fin (hxChi e)), Lin 184 (56 + 1) (fun i => F a μ i - fsRatio r * ten u D (hxChi e) (hxChi o) a μ i) …
  --> U : ∀ (a : Fin D) (μ : Fin (hxChi e)), Lin 48 57 (fun i => sig e (hxChi e) μ * (ten t D (hxChi o) (hxChi e) a i μ * sig o (hxChi o) i)) …
  have T : Prob.Thrice fsPrime fun p x => fsTest tet e o d D (nlTr t) u r p x = 1 := h.pass.mono fun _ H => (of_ite H).2
  have hn := (Mod.Holds.sizes o h.ho.lt).1
  --> hn : hxChi o ≤ 6000
  have e0 := Lin.exact R R h.shape.d_le (chi_le h.he) hn rfl le_rfl b0 (T.mono Mod.Holds.primes fun _ _ _ H hp => (of_test H hp).1)
  --> e0 : ∑ a, ∑ μ, ∑ i, (F a μ i - fsRatio r * ten u D (hxChi e) (hxChi o) a μ i) * (F a μ i - fsRatio r * ten u D (hxChi e) (hxChi o) a μ i) = fsCoef r 0 (hxChi o) / 2 ^ (184 + 184)
  have e1 := Lin.exact U R h.shape.d_le (chi_le h.he) hn rfl (by decide) b1 (T.mono Mod.Holds.primes fun _ _ _ H hp => (of_test H hp).2)
  --> e1 : ∑ a, ∑ μ, ∑ i, sig e (hxChi e) μ * (ten t D (hxChi o) (hxChi e) a i μ * sig o (hxChi o) i) * (F a μ i - fsRatio r * ten u D (hxChi e) (hxChi o) a μ i) = fsCoef r 1 (hxChi o) / 2 ^ (48 + 184)
  exact ⟨by simp only [sq, e0]; rfl, abs_nonpos_iff.2 (sub_eq_zero.2 e1)⟩

theorem loop (h : Tested 0 e o d 1 t u r) : Resid (sig e (hxChi e)) (sig o (hxChi o)) (ten t 1 _ _)
    (push (gam e d) (gam o d) (sig e _) (sig o _) (ten t 1 _ _)) (fsRatio r) (ten u 1 _ _) √(fsRes r o) (fsInner r o) 0 := by
  refine h.resid fun a μ => ?_
  --> a : Fin 1;  μ : Fin (hxChi e)
  --> ⊢ Lin 184 56 (fun i => push (gam e d) (gam o d) (sig e (hxChi e)) (sig o (hxChi o)) (ten t 1 (hxChi o) (hxChi e)) a μ i) fun w => image 0 e o d (nlTr t) (↑a) (↑μ) w
  have one : Scal 40 0 1 (1099511627776 % ·.p) := ⟨1099511627776, by norm_num, by simp, by simp⟩
  have y (c γ) := Lin.row (g := fun w q c i => fsSgn w.p (hxNeg o i) (zMul o w.p w.x q 0 (hxGam o) c i))
    h.shape.tr (chi_le h.ho) 0 γ fun j => (lin_z0 h.ho.gam c j).sig o j
  --> y : ∀ (c : Fin d) (γ : Fin (hxChi e)), Lin (48 + 48) (13 + (1 + 1)) (fun i => ∑ b, ten (nlTr t) 1 (hxChi e) (hxChi o) 0 γ b * (sig o (hxChi o) b * ten (hxGam o) d (hxChi o) (hxChi o) c b i)) fun w => rowMul w.p (hxChi o) (fun q c i => fsSgn w.p (hxNeg o i) (zMul o w.p w.x q 0 (hxGam o) c i)) w.q (↑c) (nlTr t) ↑0 ↑γ
  have v (c) : Lin 144 29 _ fun w => vMul 0 e o (nlTr t) w.p w.x w.q (Fin.val c) (hxGam e) (Fin.val c) μ :=
    .row (s := 96) (B := 15) h.he.gam (chi_le h.he) c μ fun γ => ((y c γ).sig e γ).congr fun w => by rw [if_pos rfl]; /-> c : Fin d;  γ : Fin (hxChi e);  w : Pt  ⊢ ↑(fsSgn w.p (hxNeg e ↑γ) (rowMul w.p (hxChi o) (fun q c i => fsSgn w.p (hxNeg o i) (zMul o w.p w.x q 0 (hxGam o) c i)) w.q (↑c) (nlTr t) 0 ↑γ)) = ↑(fsSgn w.p (hxNeg e ↑γ) (rowMul w.p (hxChi o) (fun q c i => fsSgn w.p (hxNeg o i) (zMul o w.p w.x q 0 (hxGam o) c i)) w.q (↑c) (nlTr t) ↑0 ↑γ)) -/ rfl
  --> v : ∀ (c : Fin d), Lin 144 29 (fun i => ∑ b, ten (hxGam e) d (hxChi e) (hxChi e) c μ b * (sig e (hxChi e) b * ∑ b_1, ten (nlTr t) 1 (hxChi e) (hxChi o) 0 b b_1 * (sig o (hxChi o) b_1 * ten (hxGam o) d (hxChi o) (hxChi o) c b_1 i))) fun w => vMul 0 e o (nlTr t) w.p w.x w.q (↑c) (hxGam e) ↑c ↑μ
  have := one.mul (.sum (B' := 8) (g := fun c w => vMul 0 e o (nlTr t) w.p w.x w.q c (hxGam e) c μ) h.he.gam.d_le v)
  --> this : Lin (40 + 144) (0 + (8 + 29)) (fun i => 1 * ∑ j, ∑ b, ten (hxGam e) d (hxChi e) (hxChi e) j μ b * (sig e (hxChi e) b * ∑ b_1, ten (nlTr t) 1 (hxChi e) (hxChi o) 0 b b_1 * (sig o (hxChi o) b_1 * ten (hxGam o) d (hxChi o) (hxChi o) j b_1 i))) fun w => 1099511627776 % w.p * ∑ j ∈ range d, vMul 0 e o (nlTr t) w.p w.x w.q j (hxGam e) j ↑μ
  simp only [one_mul, h.shape.ten_tr] at this
  --> this : Lin (40 + 144) (0 + (8 + 29)) (fun i => ∑ x, ∑ x_1, ten (hxGam e) d (hxChi e) (hxChi e) x μ x_1 * (sig e (hxChi e) x_1 * ∑ x_2, (ten t 1 (hxChi o) (hxChi e) 0).transpose x_1 x_2 * (sig o (hxChi o) x_2 * ten (hxGam o) d (hxChi o) (hxChi o) x x_2 i))) …
  exact this.mono.congr fun w => congrArg _ (if_pos rfl)

theorem tetra (h : Tested 1 e o d d t u r) : Resid (sig e (hxChi e)) (sig o (hxChi o)) (ten t d _ _)
    (merge (rounded o d) (gam e d) (sig e _) (ten t d _ _)) (fsRatio r) (ten u d _ _) √(fsRes r o) (fsInner r o) 0 := by
  refine h.resid fun a μ => ?_
  --> a : Fin d;  μ : Fin (hxChi e)
  --> ⊢ Lin 184 56 (fun i => merge (rounded o d) (gam e d) (sig e (hxChi e)) (ten t d (hxChi o) (hxChi e)) a μ i) fun w => image 1 e o d (nlTr t) (↑a) (↑μ) w
  simp only [image, one_ne_zero, if_false, dense_eq, merge_eq, mul_add_divMod (Pt.hq _)]
  --> ⊢ Lin 184 56 (fun i => ∑ b, ∑ c, rounded o d a b c * ∑ γ, gam e d b μ γ * (sig e (hxChi e) γ * ten t d (hxChi o) (hxChi e) c i γ)) fun w => ∑ x ∈ range d, ∑ x_1 ∈ range d, fsVMod w.p o (↑a) ((x_1 * d + x) % d) ((x_1 * d + x) / d) * vMul 1 e o (nlTr t) w.p w.x w.q ((x_1 * d + x) / d) (hxGam e) ((x_1 * d + x) % d) ↑μ
  refine .sum (B' := 8) (B := 48) h.shape.d_le fun b => .sum (B' := 8) (B := 40) h.shape.d_le fun c => ?_
  --> b c : Fin d
  --> ⊢ Lin 184 40 (fun i => …) fun w => fsVMod w.p o (↑a) ((↑c * d + ↑b) % d) ((↑c * d + ↑b) / d) * vMul 1 e o (nlTr t) w.p w.x w.q ((↑c * d + ↑b) / d) (hxGam e) ((↑c * d + ↑b) % d) ↑μ
  simp only [mul_add_divMod b.2, vMul, one_ne_zero, if_false, ← (ten t _ _ _ c).transpose_apply, ← h.shape.ten_tr]
  --> ⊢ Lin 184 40 (fun i => rounded o d a b c * ∑ x, gam e d b μ x * (sig e (hxChi e) x * ten (nlTr t) d (hxChi e) (hxChi o) c x i)) fun w => fsVMod w.p o ↑a ↑b ↑c * rowMul w.p (hxChi e) (fun q c i => fsSgn w.p (hxNeg e i) (zMul o w.p w.x q 0 (nlTr t) c i)) w.q (↑c) (hxGam e) ↑b ↑μ
  refine (scal_vtx h.ho a b c).mul (.row (s := 48) (B := 14) h.he.gam (chi_le h.he) b μ fun γ => ?_)
  --> γ : Fin (hxChi e)
  --> ⊢ Lin 48 14 (fun i => sig e (hxChi e) γ * ten (nlTr t) d (hxChi e) (hxChi o) c γ i) fun w => fsSgn w.p (hxNeg e ↑γ) (zMul o w.p w.x w.q 0 (nlTr t) ↑c ↑γ)
  exact ((lin_z0 h.shape.tr c γ).sig e γ).mono

-- Left out here: 9 repetitive declarations (blk_iff, blk_mul, len_le_norm, …, sec3_lt).
end Tested
end First
namespace Chan
open Matrix Finset Cyl Hex Numerics1 Zip NL
open scoped Kronecker
variable [Narrow.Holds] {e d i : ℕ}

lemma frob_gam (h : Side e d) : chanFrobGam e = ∑ s, ∑ a, ∑ b, gam e d s a b ^ 2 := h.gam.frob_eq

omit [Narrow.Holds] in
lemma frob_vtx (h : Side e d) : chanFrobV e = ∑ s, ∑ a, ∑ b, vtx e d s a b ^ 2 := by
  simp only [chanFrobV, h.d_eq]
  simp only [sum_range, vtx_apply]

variable (hi : i < hxSlabs) {o' : Fin (hxChi (2 * i + 1))} {p : Fin (hxDim i)} {o : Fin (hxChi (2 * i))}
include hi

theorem crude0 (h0 : o'.1 = 0) (h3 : o.1 = 0) : Crude (gate (gam (2 * i + 1) (hxDim i)) (gam (2 * i) _))
    (diagonal (sig (2 * i + 1) _) ⊗ₖ diagonal (sig (2 * i) _)) (o', o) (chanOff0 i) (chanOp0 i) (chanFrob0 i) := by
  have l := Side.odd hi
  --> l : Side (2 * i + 1) (hxDim i)
  have r := Side.even hi
  --> r : Side (2 * i) (hxDim i)
  have s {e} (h : Side e (hxDim i)) : ∀ t, (gam e (hxDim i) t)ᵀ = gam e _ t := (zipper_ok h).gam
  --> s : ∀ {e : ℕ}, Side e (hxDim i) → ∀ (t : Fin (hxDim i)), (gam e (hxDim i) t)ᵀ = gam e (hxDim i) t
  have sym : (gate (gam (2 * i + 1) (hxDim i)) (gam (2 * i) _)).IsSymm := by
    simp [Matrix.IsSymm, gate, transpose_sum, ← kroneckerMap_transpose, s l, s r]
  --> sym : (gate (gam (2 * i + 1) (hxDim i)) (gam (2 * i) (hxDim i))).IsSymm
  have g (j k) : Blk _ _ j k (chanGate i j k) := (maj_gam l).gate (maj_gam r) (s l) j k
  --> g : ∀ (j k : ℕ), Blk (gate (gam (2 * i + 1) (hxDim i)) (gam (2 * i) (hxDim i))) sec2 j k (chanGate i j k)
  have b (j k) : Blk (gate (gam (2 * i + 1) (hxDim i)) (gam (2 * i) _)) sec2 j k (chanMaj i 0 j k) := by
    rw [chanMaj, if_pos rfl]
    --> ⊢ Blk … sec2 j k (if j < 4 ∧ k < 4 then min (chanGate i j k) (chanGate i k j) else 0)
    split_ifs with H
    --> H : j < 4 ∧ k < 4  ⊢ Blk … sec2 j k (min (chanGate i j k) (chanGate i k j))
    · exact (g j k).min ((g k j).symm sym)
    --> H : ¬(j < 4 ∧ k < 4)  ⊢ Blk (gate (gam (2 * i + 1) (hxDim i)) (gam (2 * i) (hxDim i))) sec2 j k 0
    refine ⟨le_rfl, fun u z => ?_⟩
    --> u z : Fin (hxChi (2 * i + 1)) × Fin (hxChi (2 * i)) → ℝ
    --> ⊢ cut sec2 u j ⬝ᵥ gate (gam (2 * i + 1) (hxDim i)) (gam (2 * i) (hxDim i)) *ᵥ cut sec2 z k ≤ 0 * slen sec2 u j * slen sec2 z k
    obtain H | H : cut sec2 u j = 0 ∨ cut sec2 z k = 0 := by
      refine (not_and_or.1 H).imp ?_ ?_ <;> exact fun H => funext fun a => if_neg (by have := sec2_lt a; omega)
    all_goals simp [H]
  --> b : ∀ (j k : ℕ), Blk (gate (gam (2 * i + 1) (hxDim i)) (gam (2 * i) (hxDim i))) sec2 j k (chanMaj i 0 j k)
  have iso (z) : len ((diagonal (sig (2 * i + 1) (hxChi (2 * i + 1))) ⊗ₖ diagonal (sig (2 * i) (hxChi (2 * i)))) *ᵥ z) = len z := by
    simp [len, diagonal_kronecker_diagonal, mulVec_diagonal, mul_pow, sq (sig ..), signs _ _ _]
  have lt {m n} (a : Fin m × Fin n) : sec2 a < 8 := (sec2_lt a).trans (by omega)
  refine ⟨sym, by simp [← kroneckerMap_transpose], opLe_norm lt b (le_max_left ..),
    ⟨zero_le_one.trans (le_max_right ..), fun z => le_trans ?_ (le_mul_of_one_le_left (len_nonneg z) (le_max_right ..))⟩,
    Real.sqrt_nonneg _, fun z hz => ?_, ?_⟩
  --> z : Fin (hxChi (2 * i + 1)) × Fin (hxChi (2 * i)) → ℝ
  --> ⊢ len (kroneckerMap (fun x1 x2 => x1 * x2) … … *ᵥ z) ≤ len z
  · exact (iso z).le
  --> z : Fin (hxChi (2 * i + 1)) × Fin (hxChi (2 * i)) → ℝ;  hz : z (o', o) = 0
  --> ⊢ len ((gate (gam (2 * i + 1) (hxDim i)) (gam (2 * i) (hxDim i)) * kroneckerMap (fun x1 x2 => x1 * x2) … …) *ᵥ z) ≤ chanOff0 i * len z
  · rw [← mulVec_mulVec, ← iso z]
    --> ⊢ len (… *ᵥ … *ᵥ z) ≤ chanOff0 i * len (kroneckerMap (fun x1 x2 => x1 * x2) (diagonal (sig (2 * i + 1) (hxChi (2 * i + 1)))) (diagonal (sig (2 * i) (hxChi (2 * i)))) *ᵥ z)
    refine len_le_norm lt b 1 fun a ha => ?_
    --> a : Fin (hxChi (2 * i + 1)) × Fin (hxChi (2 * i));  ha : sec2 a < 1
    --> ⊢ (kroneckerMap (fun x1 x2 => x1 * x2) (diagonal (sig (2 * i + 1) (hxChi (2 * i + 1)))) (diagonal (sig (2 * i) (hxChi (2 * i)))) *ᵥ z) a = 0
    simp only [sec2, sec1] at ha
    --> ha : 2 * min (↑a.1) 1 + min (↑a.2) 1 < 1
    rw [show a = (o', o) by ext <;> dsimp only <;> omega, diagonal_kronecker_diagonal, mulVec_diagonal, hz, mul_zero]
  --> ⊢ frob (gate (gam (2 * i + 1) (hxDim i)) (gam (2 * i) (hxDim i)) * kroneckerMap (fun x1 x2 => x1 * x2) … …) ≤ chanFrob0 i
  · rw [chanFrob0, frob_gam l, frob_gam r]
    --> ⊢ … ≤ √((∑ s, ∑ a, ∑ b, gam (2 * i + 1) (hxDim i) s a b ^ 2) * ∑ s, ∑ a, ∑ b, gam (2 * i) (hxDim i) s a b ^ 2)
    refine Real.sqrt_le_sqrt (le_of_eq_of_le ?_ (frob_gate ..))
    --> ⊢ ∑ i_1, (fun p => … p.1 p.2) i_1 ^ 2 = ∑ x, gate (gam (2 * i + 1) (hxDim i)) (gam (2 * i) (hxDim i)) x.1 x.2 ^ 2
    simp [diagonal_kronecker_diagonal, mul_pow, sq (sig ..), signs _ _ _]

theorem crude1 (h0 : o'.1 = 0) (h1 : p.1 = 0) (h3 : o.1 = 0) :
    Crude (diagonal (sig (2 * i + 1) _) ⊗ₖ gate (vtx (2 * i + 1) _) (gam (2 * i) _))
      (gate (gam (2 * i + 1) _) fun t => vtx (2 * i) _ t ⊗ₖ diagonal (sig (2 * i) _)) (o', p, o)
      (chanOff1 i) (chanOp1 i) (chanFrob1 i) := by
  have l := Side.odd hi
  --> l : Side (2 * i + 1) (hxDim i)
  have r := Side.even hi
  --> r : Side (2 * i) (hxDim i)
  have b1 := blk_iff.2 <| (blk_iff.1 (blk_gate r)).kron (r := sec3)
    (B := fun _ => diagonal (sig (2 * i + 1) (hxChi (2 * i + 1))) ⊗ₖ gate (vtx (2 * i + 1) _) (gam (2 * i) _)) (.refl _) sec1 (· % 4) (· / 4)
    (fun b a j => by simp only [sec3, sec2, sec1, Equiv.refl_apply]; omega) fun _ z b a => by
      --> x✝ : Unit;  z : Fin (hxChi (2 * i + 1)) × Fin (hxDim i) × Fin (hxChi (2 * i)) → ℝ
      --> b : Fin (hxChi (2 * i + 1));  a : Fin (hxDim i) × Fin (hxChi (2 * i))
      --> ⊢ (kroneckerMap (fun x1 x2 => x1 * x2) … … *ᵥ z) ((Equiv.refl (Fin (hxChi (2 * i + 1)) × Fin (hxDim i) × Fin (hxChi (2 * i)))) (b, a)) ^ 2 = (gate (vtx (zipOther (2 * i)) (hxDim i)) (gam (2 * i) (hxDim i)) *ᵥ fun a => z ((Equiv.refl (Fin (hxChi (2 * i + 1)) × Fin (hxDim i) × Fin (hxChi (2 * i)))) (b, a))) a ^ 2
      rw [← one_mul ((_ *ᵥ _) a ^ 2), ← signs (2 * i + 1) _ b, ← sq, ← mul_pow]
      --> ⊢ … = (sig (2 * i + 1) (hxChi (2 * i + 1)) b * …) ^ 2
      simp [mulVec, dotProduct, Fintype.sum_prod_type, diagonal_apply, mul_sum, mul_assoc, zipOther]
  --> b1 : ∀ (j k : ℕ), Blk (kroneckerMap (fun x1 x2 => x1 * x2) (diagonal (sig (2 * i + 1) (hxChi (2 * i + 1)))) (gate (vtx (2 * i + 1) (hxDim i)) (gam (2 * i) (hxDim i)))) sec3 j k (if j / 4 = k / 4 then min (zipGate (2 * i) (j % 4) (k % 4)) (zipGate (2 * i) (k % 4) (j % 4)) else 0)
  have b2 := blk_iff.2 <| (blk_iff.1 (blk_gate l)).kron (r := sec3)
    (B := fun _ => gate (gam (2 * i + 1) _) fun t => vtx (2 * i) _ t ⊗ₖ diagonal (sig (2 * i) (hxChi (2 * i))))
    ⟨fun x : _ × _ × _ => (x.2.2, x.2.1, x.1), fun x => (x.2.2, x.2.1, x.1), fun _ => rfl, fun _ => rfl⟩
    sec1 (fun j => if j < 8 then 2 * (j / 2 % 2) + j / 4 else 4) (· % 2)
    (fun b a j => by simp only [sec3, sec2, sec1, Equiv.coe_fn_mk]; split; (interval_cases j <;> omega); omega) fun _ z b a => by
      --> x✝ : Unit;  z : Fin (hxChi (2 * i + 1)) × Fin (hxDim i) × Fin (hxChi (2 * i)) → ℝ
      --> b : Fin (hxChi (2 * i));  a : Fin (hxDim i) × Fin (hxChi (2 * i + 1))
      --> ⊢ (… *ᵥ z) ({ toFun := fun x => (x.2.2, x.2.1, x.1), invFun := fun x => (x.2.2, x.2.1, x.1), left_inv := ⋯, right_inv := ⋯ } (b, a)) ^ 2 = (gate (vtx (zipOther (2 * i + 1)) (hxDim i)) (gam (2 * i + 1) (hxDim i)) *ᵥ fun a => z ({ toFun := fun x => (x.2.2, x.2.1, x.1), invFun := fun x => (x.2.2, x.2.1, x.1), left_inv := ⋯, right_inv := ⋯ } (b, a))) a ^ 2
      rw [← one_mul ((_ *ᵥ _) a ^ 2), ← signs (2 * i) _ b, ← sq, ← mul_pow]
      --> ⊢ … = (sig (2 * i) (hxChi (2 * i)) b * …) ^ 2
      simp only [mulVec, dotProduct]
      --> ⊢ (∑ x, gate (gam (2 * i + 1) (hxDim i)) (fun t => …) … x * z x) ^ 2 = (sig (2 * i) (hxChi (2 * i)) b * ∑ x, gate … (gam (2 * i + 1) (hxDim i)) a x * z (… (b, x))) ^ 2
      conv_rhs => rw [Fintype.sum_prod_type_right]
      --> ⊢ … = (sig (2 * i) (hxChi (2 * i)) b * ∑ y, ∑ x, gate … (gam (2 * i + 1) (hxDim i)) a (x, y) * z (… (b, x, y))) ^ 2
      simp [Fintype.sum_prod_type, diagonal_apply, gate, Matrix.sum_apply, mul_sum, sum_mul, zipOther]
      --> ⊢ (∑ x, ∑ x_1, ∑ x_2, entry (hxGam (2 * i + 1)) ↑x_2 ↑a.2 ↑x * (hxV (2 * i) ↑x_2 ↑a.1 ↑x_1 * sig (2 * i) (hxChi (2 * i)) b) * z (x, x_1, b)) ^ 2 = (∑ x, ∑ x_1, ∑ i_1, sig (2 * i) (hxChi (2 * i)) b * (hxV (2 * i) ↑i_1 ↑a.1 ↑x_1 * entry (hxGam (2 * i + 1)) ↑i_1 ↑a.2 ↑x * z (x, x_1, b))) ^ 2
      congr! 4; /-> a✝² : x✝² ∈ univ;  a✝¹ : x✝¹ ∈ univ;  a✝ : x✝ ∈ univ  ⊢ entry (hxGam (2 * i + 1)) ↑x✝ ↑a.2 ↑x✝² * (hxV (2 * i) ↑x✝ ↑a.1 ↑x✝¹ * sig (2 * i) (hxChi (2 * i)) b) * z (x✝², x✝¹, b) = sig (2 * i) (hxChi (2 * i)) b * (hxV (2 * i) ↑x✝ ↑a.1 ↑x✝¹ * entry (hxGam (2 * i + 1)) ↑x✝ ↑a.2 ↑x✝² * z (x✝², x✝¹, b)) -/ ring
  have s {e} (h : Side e (hxDim i)) : (∀ t, (gam e (hxDim i) t)ᵀ = gam e _ t) ∧ ∀ t, (vtx e (hxDim i) t)ᵀ = vtx e _ t :=
    ⟨(zipper_ok h).gam, (zipper_ok h).site⟩
  --> s : ∀ {e : ℕ}, Side e (hxDim i) → (∀ (t : Fin (hxDim i)), (gam e (hxDim i) t)ᵀ = gam e (hxDim i) t) ∧ ∀ (t : Fin (hxDim i)), (vtx e (hxDim i) t)ᵀ = vtx e (hxDim i) t
  refine ⟨?_, ?_, opLe_norm (c := 1) sec3_lt b1 (le_max_left ..), opLe_norm (c := 2) sec3_lt b2 (le_max_right ..),
    Real.sqrt_nonneg _, fun z hz => len_le_norm (c := 3) sec3_lt (blk_mul sec3_lt b1 b2) 1 fun a ha => ?_, ?_⟩
  --> ⊢ …ᵀ = kroneckerMap (fun x1 x2 => x1 * x2) (diagonal (sig (2 * i + 1) (hxChi (2 * i + 1)))) (gate (vtx (2 * i + 1) (hxDim i)) (gam (2 * i) (hxDim i)))
  iterate 2 simp [gate, transpose_sum, ← kroneckerMap_transpose, s l, s r]
  --> z : Fin (hxChi (2 * i + 1)) × Fin (hxDim i) × Fin (hxChi (2 * i)) → ℝ;  hz : z (o', p, o) = 0
  --> a : Fin (hxChi (2 * i + 1)) × Fin (hxDim i) × Fin (hxChi (2 * i));  ha : sec3 a < 1  ⊢ z a = 0
  · simp only [sec3, sec2, sec1] at ha
    --> ha : 4 * min (↑a.1) 1 + (2 * min (↑a.2.1) 1 + min (↑a.2.2) 1) < 1
    rwa [show a = (o', p, o) by ext <;> dsimp only <;> omega]
  --> ⊢ frob (kroneckerMap (fun x1 x2 => x1 * x2) … … * gate (gam (2 * i + 1) (hxDim i)) …) ≤ chanFrob1 i
  · rw [chanFrob1, frob_gam l, frob_gam r, frob_vtx l, frob_vtx r]
    --> ⊢ … ≤ √(((∑ s, ∑ a, ∑ b, vtx (2 * i + 1) (hxDim i) s a b ^ 2) * ∑ s, ∑ a, ∑ b, gam (2 * i) (hxDim i) s a b ^ 2) * ((∑ s, ∑ a, ∑ b, gam (2 * i + 1) (hxDim i) s a b ^ 2) * ∑ s, ∑ a, ∑ b, vtx (2 * i) (hxDim i) s a b ^ 2))
    exact frob_gates (signs _ _) (signs _ _) ..

end Chan

end

section -- First.Main





/-! Part II: `⟨l, r⟩` and `⟨l, T r⟩`, for even `L`. -/

namespace First
open Matrix Finset Hex Numerics1 NL

variable [Out.Holds] {i L e o d t u r : ℕ}

lemma fsDot_eq (ht : Shape t d (hxChi (2 * i + 1)) (hxChi (2 * i))) (hu : Shape u d (hxChi (2 * i)) (hxChi (2 * i + 1))) :
    fsDot i d t u = ∑ ν, ∑ s, sig (2 * i + 1) (hxChi (2 * i + 1)) ν *
      ∑ μ, ten t d _ _ s ν μ * (sig (2 * i) (hxChi (2 * i)) μ * ten u d _ _ s μ ν) := by
  simp only [fsDot, sum_range (n := d), sum_range (n := hxChi _)]
  --> ⊢ ∑ i_1, ∑ i_2, hxSig (2 * i + 1) ↑i_1 * ∑ k ∈ range (nlLen t ↑i_2 ↑i_1), nlVal (nlStart t ↑i_2 ↑i_1 + k) * (hxSig (2 * i) (nlCol (nlStart t ↑i_2 ↑i_1 + k)) * nlGet u (↑i_2) (nlCol (nlStart t ↑i_2 ↑i_1 + k)) ↑i_1) = …
  refine sum_congr rfl fun ν _ => sum_congr rfl fun s _ => congrArg _ ?_
  --> ν : Fin (hxChi (2 * i + 1));  x✝¹ : ν ∈ univ;  s : Fin d;  x✝ : s ∈ univ
  --> ⊢ ∑ k ∈ range (nlLen t ↑s ↑ν), nlVal (nlStart t ↑s ↑ν + k) * (hxSig (2 * i) (nlCol (nlStart t ↑s ↑ν + k)) * nlGet u (↑s) (nlCol (nlStart t ↑s ↑ν + k)) ↑ν) = …
  rw [ht.sum_row s.2 ν.2 fun μ x => x * (hxSig (2 * i) μ * nlGet u s μ ν), sum_range]
  --> ⊢ ∑ i_1, entry t ↑s ↑ν ↑i_1 * (hxSig (2 * i) ↑i_1 * nlGet u ↑s ↑i_1 ↑ν) = …
  exact sum_congr rfl fun μ _ => by rw [hu.get_eq s.2 μ.2]; /-> μ : Fin (hxChi (2 * i));  x✝ : μ ∈ univ  ⊢ entry t ↑s ↑ν ↑μ * (hxSig (2 * i) ↑μ * entry u ↑s ↑μ ↑ν) = … -/ rfl

lemma Tested.merge (h : Tested 1 e o d d (fsk e) u r) {R ε : ℝ} (hR : fsFrobk e ≤ R) (hε : fsErr e o ≤ ε) :
    Resid (sig e (hxChi e)) (sig o (hxChi o)) (ten (fsk e) d _ _) (merge (vtx o d) (gam e d) (sig e _) (ten (fsk e) d _ _))
      (fsRatio r) (ten u d _ _) (√(fsRes r o) + fsErr e o) (fsInner r o) (√R * ε) := by
  refine h.tetra.perturb (signs _ _) (signs _ _) ((sumSq_merge (signs _ _)).trans ?_)
    (mul_le_mul (Real.sqrt_le_sqrt (h.shape.frob_eq.ge.trans hR)) hε (Real.sqrt_nonneg _) (Real.sqrt_nonneg _))
  --> ⊢ sumSq (vtx o d - rounded o d) * (sumSq (gam e d) * sumSq (ten (fsk e) d (hxChi o) (hxChi e))) ≤ fsErrV o * (chanFrobGam e * fsFrobk e)
  simp only [fsErrV, chanFrobGam, fsFrobk, h.shape.frob_eq, h.he.gam.frob_eq, h.ho.d_eq, sum_range, sumSq]
  --> ⊢ (∑ s, ∑ μ, ∑ ν, (vtx o d - rounded o d) s μ ν ^ 2) * ((∑ s, ∑ μ, ∑ ν, gam e d s μ ν ^ 2) * ∑ s, ∑ μ, ∑ ν, ten (fsk e) d (hxChi o) (hxChi e) s μ ν ^ 2) ≤ (∑ i, ∑ i_1, ∑ i_2, (hxV o ↑i ↑i_1 ↑i_2 - fsV o ↑i ↑i_1 ↑i_2) ^ 2 + 1e-52) * ((∑ s, ∑ a, ∑ b, ten (hxGam e) d (hxChi e) (hxChi e) s a b ^ 2) * ∑ s, ∑ μ, ∑ ν, ten (fsk e) d (hxChi o) (hxChi e) s μ ν ^ 2)
  exact mul_le_mul_of_nonneg_right (le_add_of_nonneg_right (by norm_num)) (by positivity)

variable (hi : i < hxSlabs)
include hi

theorem overlap (h : 0 < fsOut0 0 i L) :
    ring L (gam (2 * i + 1) (hxDim i)) (sig (2 * i + 1) _) ⬝ᵥ ring L (gam (2 * i) _) (sig (2 * i) _) ∈
      Set.Icc (fsOut0 0 i L) (fsOut0 1 i L) := by
  have r := Tested.mk (.even hi) (.odd hi) (Prob.Likely.mono Test.Holds.loop fun _ H => H i hi)
  --> r : Tested 0 (2 * i) (2 * i + 1) (hxDim i) 1 (fsK i) (nlTr (fsK i)) (3 * i)
  obtain ⟨u, v, H⟩ := trial_of_push r.ho.sym (signs _ _) (signs _ _) r.shape.ten_tr r.loop ⟨0, r.ho.chi_pos⟩ ⟨0, r.he.chi_pos⟩
    (fsDot_eq r.shape r.shape.tr)
  --> u v : Fin (hxChi (2 * i + 1)) × Fin (hxChi (2 * i)) → ℝ
  simp only [fsOut0, fsFrobK, r.shape.frob_eq, r.shape.get_eq one_pos r.ho.chi_pos, ring_dot] at h ⊢
  --> h : 0 < chanOut 0 L (chanOff0 i) (chanOp0 i) (chanFrob0 i) (fsRatio (3 * i)) 1 (√(fsRes (3 * i) (2 * i + 1))) 0 √(∑ s, ∑ a, ∑ b, ten (fsK i) 1 (hxChi (2 * i + 1)) (hxChi (2 * i)) s a b ^ 2) |entry (fsK i) 0 0 0| (fsRatio (3 * i) * fsDotK i + fsInner (3 * i) (2 * i + 1)) (fsDotK i) (fsDotK i) 0
  --> ⊢ (long)
  exact Chan.trace_mem (Chan.crude0 hi rfl rfl) H h

theorem sandwich (h : 0 < fsOut1 0 i L) :
    ring L (gam (2 * i + 1) (hxDim i)) (sig (2 * i + 1) _) ⬝ᵥ
        rowT L (vtx (2 * i) _) (vtx (2 * i + 1) _) *ᵥ ring L (gam (2 * i) _) (sig (2 * i) _) ∈
      Set.Icc (fsOut1 0 i L) (fsOut1 1 i L) := by
  have r := Tested.mk (.even hi) (.odd hi) (Prob.Likely.mono Test.Holds.right fun _ H => H i hi)
  --> r : Tested 1 (2 * i) (2 * i + 1) (hxDim i) (hxDim i) (fsk (2 * i)) (fsk (2 * i + 1)) (3 * i + 1)
  have l := Tested.mk r.ho r.he (Prob.Likely.mono Test.Holds.left fun _ H => H i hi)
  --> l : Tested 1 (2 * i + 1) (2 * i) (hxDim i) (hxDim i) (fsk (2 * i + 1)) (fsk (2 * i)) (3 * i + 2)
  obtain ⟨u, v, H⟩ := trial_of_merge r.he.vertex r.ho.vertex (signs _ _) (signs _ _) (r.merge (le_max_left ..) (le_max_left ..))
    (l.merge (le_max_right ..) (le_max_right ..)) ⟨0, r.ho.chi_pos⟩ ⟨0, r.he.d_pos⟩ ⟨0, r.he.chi_pos⟩ (fsDot_eq r.shape l.shape)
  --> u v : Fin (hxChi (2 * i + 1)) × Fin (hxDim i) × Fin (hxChi (2 * i)) → ℝ
  rw [sumSq, sumSq, ← r.shape.frob_eq, ← l.shape.frob_eq, ten_apply, ← l.shape.get_eq r.he.d_pos r.he.chi_pos] at H
  rw [ring_rowT_ring]
  --> ⊢ ((kroneckerMap (fun x1 x2 => x1 * x2) (diagonal …) (gate (vtx (2 * i + 1) (hxDim i)) (gam (2 * i) (hxDim i))) * gate (gam (2 * i + 1) (hxDim i)) fun t => kroneckerMap (fun x1 x2 => x1 * x2) (vtx (2 * i) (hxDim i) t) (diagonal (sig (2 * i) (hxChi (2 * i))))) ^ L).trace ∈ …
  exact Chan.trace_mem (Chan.crude1 hi rfl rfl rfl) H h

end First

end

section -- Tube.Defs



/-! Part III.  The Frobenius product of two double rows is `trace ((F1 c * F2 c) ^ L)`. -/

namespace Tube
open Matrix Hex Numerics1
open scoped Kronecker

noncomputable def leg (w g d n : ℕ) : Ten (Fin d) (Fin n) (Fin n) := fun s => of fun a b => tubeT w g s a b

abbrev Ix (c q : ℕ) := Fin (tubeN (tubeLeg c q))

abbrev St (c : ℕ) := (Ix c 0 × Ix c 1) × Ix c 2 × Ix c 3

noncomputable def G (c w q q' : ℕ) : Matrix (Ix c q × Ix c q') (Ix c q × Ix c q') ℝ :=
  gate (leg w (tubeLeg c q) (hxDim (c / 6)) _) (leg w (tubeLeg c q') _ _)

noncomputable def F1 (c : ℕ) : Matrix (St c) (St c) ℝ := G c 0 0 1 ⊗ₖ G c 0 2 3

noncomputable def F2 (c : ℕ) : Matrix (St c) (St c) ℝ :=
  (G c 1 0 2 ⊗ₖ G c 1 1 3).submatrix (Equiv.prodProdProdComm _ _ _ _) (Equiv.prodProdProdComm _ _ _ _)

end Tube

end

section -- Zip.Schur


/-! More majorants: Schur's test, and Kronecker products. -/

namespace Zip
open Matrix Finset Cyl Hex Chan NL
open scoped Kronecker

variable {P U V W : Type*} [Fintype P] [Fintype U] [Fintype V] [Fintype W] {s : W → ℕ} {M M' : Matrix W W ℝ} {j k n : ℕ}
  {c c' : ℝ} {Q Q' : ℕ → ℕ → ℝ}

lemma Blk.schur (hM : Mᵀ = M) {w : ℕ → W → ℝ} (Q0 : ∀ j k, 0 ≤ Q j k) (hs : ∀ a, s a < n)
    (h : ∀ a, ∀ k < n, 0 < w k a ∧ ∑ b with s b = k, |M a b| * w (s a) b ≤ Q (s a) k * w k a) :
    Blk M s j k √(Q j k * Q k j) := by
  have pos (a b) := (h a _ (hs b)).1
  --> pos : ∀ (a b : W), 0 < w (s b) a
  let f (u : W → ℝ) (a b) := |M a b| * w (s a) b / w (s b) a * u a ^ 2
  have f0 (u a b) : 0 ≤ f u a b := by have := pos a b; have := pos b a; /-> this✝ : 0 < w (s b) a;  this : 0 < w (s a) b -/ positivity
  have key (u j k) : ∑ a with s a = j, ∑ b with s b = k, f u a b ≤ Q j k * slen s u j ^ 2 := by
    rw [slen_sq, mul_sum]
    --> ⊢ ∑ a with s a = j, ∑ b with s b = k, f u a b ≤ ∑ i with s i = j, Q j k * u i ^ 2
    refine sum_le_sum fun a ha => ?_
    --> a : W;  ha : a ∈ {a | s a = j}  ⊢ ∑ b with s b = k, f u a b ≤ Q j k * u a ^ 2
    by_cases hk : k < n
    --> hk : k < n
    · grw [← (mem_filter.1 ha).2, ← (div_le_iff₀ (h a k hk).1).2 (h a k hk).2, sum_div, sum_mul]
      --> ⊢ ∑ b with s b = k, f u a b ≤ ∑ i with s i = k, |M a i| * w (s a) i / w k a * u a ^ 2
      exact sum_le_sum fun b hb => by rw [← (mem_filter.1 hb).2]
    --> hk : ¬k < n
    · rw [filter_false_of_mem fun b _ => by have := hs b; /-> b : W;  x✝ : b ∈ univ;  this : s b < n  ⊢ ¬s b = k -/ omega]
      --> ⊢ ∑ b ∈ ∅, f u a b ≤ Q j k * u a ^ 2
      exact mul_nonneg (Q0 ..) (sq_nonneg _)
  refine ⟨by positivity, fun u z => le_of_sq_le_sq ?_ (by unfold slen; /-> u z : W → ℝ  ⊢ 0 ≤ √(Q j k * Q k j) * √(∑ a with s a = j, u a ^ 2) * √(∑ a with s a = k, z a ^ 2) -/ positivity)⟩
  --> u z : W → ℝ  ⊢ (cut s u j ⬝ᵥ M *ᵥ cut s z k) ^ 2 ≤ (√(Q j k * Q k j) * slen s u j * slen s z k) ^ 2
  simp only [cut_dot, mulVec, dotProduct_comm _ (cut s z k), mul_sum]
  --> ⊢ (∑ x with s x = j, ∑ i with s i = k, u x * (z i * M x i)) ^ 2 ≤ …
  rw [← sum_product', mul_pow, mul_pow, Real.sq_sqrt (mul_nonneg (Q0 ..) (Q0 ..)), mul_assoc, mul_mul_mul_comm]
  --> ⊢ (∑ x ∈ {a | s a = j} ×ˢ {a | s a = k}, u x.1 * (z x.2 * M x.1 x.2)) ^ 2 ≤ Q j k * slen s u j ^ 2 * (Q k j * slen s z k ^ 2)
  refine (sum_sq_le_sum_mul_sum_of_sq_le_mul _ (fun x _ => f0 u x.1 x.2) (fun x _ => f0 z x.2 x.1) fun x _ => le_of_eq ?_).trans
    (mul_le_mul ((sum_product ..).trans_le (key ..)) ((sum_product_right ..).trans_le (key ..)) (sum_nonneg fun _ _ => f0 ..)
      (mul_nonneg (Q0 ..) (sq_nonneg _)))
  --> x : W × W;  x✝ : x ∈ {a | s a = j} ×ˢ {a | s a = k}
  --> ⊢ (u x.1 * (z x.2 * M x.1 x.2)) ^ 2 = f u x.1 x.2 * f z x.2 x.1
  have := pos x.1 x.2
  --> this : 0 < w (s x.2) x.1
  have := pos x.2 x.1
  --> this : 0 < w (s x.1) x.2
  simp only [f, show M x.2 x.1 = M x.1 x.2 from congrFun₂ hM ..]
  --> ⊢ (u x.1 * (z x.2 * M x.1 x.2)) ^ 2 = |M x.1 x.2| * w (s x.1) x.2 / w (s x.2) x.1 * u x.1 ^ 2 * (|M x.1 x.2| * w (s x.2) x.1 / w (s x.1) x.2 * z x.2 ^ 2)
  field_simp
  --> ⊢ u x.1 ^ 2 * z x.2 ^ 2 * M x.1 x.2 ^ 2 = u x.1 ^ 2 * z x.2 ^ 2 * |M x.1 x.2| ^ 2
  rw [sq_abs]

-- Left out here: 7 repetitive declarations (add_frob, kron, len_le, …, len_le).
end Zip
namespace Zip.Wide
open Matrix Finset Cyl Hex Numerics1 Chan NL Tube
open scoped Kronecker
variable {e e2 d w g g2 n i c : ℕ}
variable [Tube.Wide.Holds]

lemma abs_gate (h : Side e d) (h2 : Side e2 d) (x y) :
    |gate (vtx e d) (vtx e2 d) x y| ≤ (∑ s : Fin d, wideQ e x.1 s y.1 * wideQ e2 x.2 s y.2 : ℕ) / 1099511627776 := by
  have {e} (h : Side e d) (s a b : Fin d) : |vtx e d s a b| ≤ wideQ e a s b / 1048576 :=
    (le_div_iff₀ (by norm_num)).2 (Tube.Wide.Holds.above e h.lt s (h.d_eq ▸ s.2) a (h.d_eq ▸ a.2) b (h.d_eq ▸ b.2))
  grw [gate, Matrix.sum_apply, abs_sum_le_sum_abs, Nat.cast_sum, sum_div]
  --> ⊢ ∑ i, |kroneckerMap (fun x1 x2 => x1 * x2) (vtx e d i) (vtx e2 d i) x y| ≤ ∑ i, ↑(wideQ e ↑x.1 ↑i ↑y.1 * wideQ e2 ↑x.2 ↑i ↑y.2) / 1099511627776
  gcongr
  --> i : Fin d;  a✝ : i ∈ univ
  --> ⊢ |kroneckerMap (fun x1 x2 => x1 * x2) (vtx e d i) (vtx e2 d i) x y| ≤ ↑(wideQ e ↑x.1 ↑i ↑y.1 * wideQ e2 ↑x.2 ↑i ↑y.2) / 1099511627776
  grw [kroneckerMap_apply, abs_mul, this h, this h2, Nat.cast_mul]
  --> ⊢ ↑(wideQ e ↑x.1 ↑i ↑y.1) / 1048576 * (↑(wideQ e2 ↑x.2 ↑i ↑y.2) / 1048576) ≤ ↑(wideQ e ↑x.1 ↑i ↑y.1) * ↑(wideQ e2 ↑x.2 ↑i ↑y.2) / 1099511627776
  linarith

lemma vertices (h : Side e d) (h2 : Side e2 d) (he : e2 / 2 = e / 2) (le : e2 ≤ e) (j k) : Blk (gate (vtx e d) (vtx e2 d)) sec2 j k
    √(wideN e (e2 % 2) j k / 1099511627776 * (wideN e (e2 % 2) k j / 1099511627776)) := by
  refine .schur (Q := fun j k => wideN e (e2 % 2) j k / 1099511627776) (w := fun k a => wideW e (e2 % 2) k a.1 a.2)
    (gate_sym h.vertex.sym h2.vertex.sym) (fun _ _ => by positivity) sec2_lt fun a k hk => ?_
  --> a : Fin d × Fin d;  hk : k < 4
  --> ⊢ 0 < ↑(wideW e (e2 % 2) k ↑a.1 ↑a.2) ∧ ∑ b with sec2 b = k, |gate (vtx e d) (vtx e2 d) a b| * ↑(wideW e (e2 % 2) (sec2 a) ↑b.1 ↑b.2) ≤ ↑(wideN e (e2 % 2) (sec2 a) k) / 1099511627776 * ↑(wideW e (e2 % 2) k ↑a.1 ↑a.2)
  have := Tube.Wide.Holds.schur e h.lt (e - e2) (by omega) a.1
  --> this : ↑a.1 < hxDim (e / 2) → wideTest e (e - (e - e2)) (hxDim (e / 2)) ↑a.1 = 1
  rw [h.d_eq, Nat.sub_sub_self le] at this
  --> this : ↑a.1 < d → wideTest e e2 d ↑a.1 = 1
  obtain ⟨p, H⟩ := of_ite (this a.1.2) _ a.2.2 k hk
  --> p : 0 < wideW e (e2 % 2) k ↑a.1 ↑a.2
  --> H : (fun b k => ∑ s ∈ range d, ∑ b2 ∈ range d, if min b2 1 = k % 2 then wideQ e2 b s b2 * (fun j k s b2 => ∑ a2 ∈ range d, if min a2 1 = k then wideQ e (↑a.1) s a2 * (fun j b2 a2 => wideW e (e2 % 2) (2 * min (↑a.1) 1 + j) a2 b2) j b2 a2 else 0) (min b 1) (k / 2) s b2 else 0) (↑a.2) k ≤ wideN e (e2 % 2) (2 * min (↑a.1) 1 + min (↑a.2) 1) k * wideW e (e2 % 2) k ↑a.1 ↑a.2
  refine ⟨Nat.cast_pos.2 p, (sum_le_sum fun b _ => mul_le_mul_of_nonneg_right (abs_gate h h2 a b) (Nat.cast_nonneg _)).trans ?_⟩
  --> ⊢ ∑ i with sec2 i = k, ↑(∑ s, wideQ e ↑a.1 ↑s ↑i.1 * wideQ e2 ↑a.2 ↑s ↑i.2) / 1099511627776 * ↑(wideW e (e2 % 2) (sec2 a) ↑i.1 ↑i.2) ≤ …
  simp only [div_mul_eq_mul_div, ← sum_div]
  --> ⊢ (∑ i with sec2 i = k, … * …) / 1099511627776 ≤ ↑(wideN e (e2 % 2) (sec2 a) k) * ↑(wideW e (e2 % 2) k ↑a.1 ↑a.2) / 1099511627776
  gcongr ?_ / _
  --> ⊢ ∑ i with sec2 i = k, … ≤ …
  norm_cast
  --> ⊢ ∑ x with sec2 x = k, (∑ s, wideQ e ↑a.1 ↑s ↑x.1 * wideQ e2 ↑a.2 ↑s ↑x.2) * wideW e (e2 % 2) (sec2 a) ↑x.1 ↑x.2 ≤ wideN e (e2 % 2) (sec2 a) k * wideW e (e2 % 2) k ↑a.1 ↑a.2
  refine le_of_eq_of_le ?_ H
  --> ⊢ … = (fun b k => ∑ s ∈ range d, ∑ b2 ∈ range d, if min b2 1 = k % 2 then wideQ e2 b s b2 * (fun j k s b2 => ∑ a2 ∈ range d, if min a2 1 = k then wideQ e (↑a.1) s a2 * (fun j b2 a2 => wideW e (e2 % 2) (2 * min (↑a.1) 1 + j) a2 b2) j b2 a2 else 0) (min b 1) (k / 2) s b2 else 0) (↑a.2) k
  have (b : Fin d × Fin d) : sec2 b = k ↔ min b.2.1 1 = k % 2 ∧ min b.1.1 1 = k / 2 := by simp only [sec2, sec1]; /-> ⊢ 2 * min (↑b.1) 1 + min (↑b.2) 1 = k ↔ min (↑b.2) 1 = k % 2 ∧ min (↑b.1) 1 = k / 2 -/ omega
  simp only [sum_mul]
  --> ⊢ ∑ x with sec2 x = k, ∑ i, wideQ e ↑a.1 ↑i ↑x.1 * wideQ e2 ↑a.2 ↑i ↑x.2 * wideW e (e2 % 2) (sec2 a) ↑x.1 ↑x.2 = ∑ x ∈ range d, ∑ x_1 ∈ range d, if min x_1 1 = k % 2 then wideQ e2 (↑a.2) x x_1 * ∑ x_2 ∈ range d, if min x_2 1 = k / 2 then wideQ e (↑a.1) x x_2 * wideW e (e2 % 2) (2 * min (↑a.1) 1 + min (↑a.2) 1) x_2 x_1 else 0 else 0
  rw [sum_comm]
  --> ⊢ ∑ y, ∑ x with sec2 x = k, wideQ e ↑a.1 ↑y ↑x.1 * wideQ e2 ↑a.2 ↑y ↑x.2 * wideW e (e2 % 2) (sec2 a) ↑x.1 ↑x.2 = …
  simp only [sum_range, sum_filter, Fintype.sum_prod_type_right, this, ite_and, sum_ite_irrel, sum_const_zero, mul_sum, mul_ite, mul_zero,
    mul_comm (wideQ e a.1 _ _) (wideQ ..), mul_assoc]
  --> ⊢ (∑ x, ∑ x_1, if min (↑x_1) 1 = k % 2 then ∑ x_2, if min (↑x_2) 1 = k / 2 then wideQ e2 ↑a.2 ↑x ↑x_1 * (wideQ e ↑a.1 ↑x ↑x_2 * wideW e (e2 % 2) (sec2 a) ↑x_2 ↑x_1) else 0 else 0) = ∑ i, ∑ i_1, if min (↑i_1) 1 = k % 2 then ∑ x, if min (↑x) 1 = k / 2 then wideQ e2 ↑a.2 ↑i ↑i_1 * (wideQ e ↑a.1 ↑i ↑x * wideW e (e2 % 2) (2 * min (↑a.1) 1 + min (↑a.2) 1) ↑x ↑i_1) else 0 else 0
  rfl

lemma frob_vertices (h : Side e d) (h2 : Side e2 d) : ∑ x : _ × _, gate (vtx e d) (vtx e2 d) x.1 x.2 ^ 2 ≤
    ∑ s ∈ range d, ∑ t ∈ range d, (wideGram e s t / 1099511627776 * (wideGram e2 s t / 1099511627776) : ℝ) := by
  refine (sum_le_sum fun x _ => sq_le_sq.2 ((abs_gate h h2 ..).trans (le_abs_self _))).trans_eq ?_
  --> ⊢ ∑ i, (↑(∑ s, wideQ e ↑i.1.1 ↑s ↑i.2.1 * wideQ e2 ↑i.1.2 ↑s ↑i.2.2) / 1099511627776) ^ 2 = …
  simp only [sq, div_mul_div_comm, ← sum_div]
  --> ⊢ (∑ i, … * ↑(∑ s, wideQ e ↑i.1.1 ↑s ↑i.2.1 * wideQ e2 ↑i.1.2 ↑s ↑i.2.2)) / (1099511627776 * 1099511627776) = (∑ i ∈ range d, ∑ i_1 ∈ range d, ↑(wideGram e i i_1) * ↑(wideGram e2 i i_1)) / (1099511627776 * 1099511627776)
  congr 1
  --> ⊢ ∑ i, … = ∑ i ∈ range d, …
  norm_cast
  --> ⊢ ∑ x, (∑ s, wideQ e ↑x.1.1 ↑s ↑x.2.1 * wideQ e2 ↑x.1.2 ↑s ↑x.2.2) * ∑ s, wideQ e ↑x.1.1 ↑s ↑x.2.1 * wideQ e2 ↑x.1.2 ↑s ↑x.2.2 = ∑ x ∈ range d, ∑ x_1 ∈ range d, wideGram e x x_1 * wideGram e2 x x_1
  simp only [sum_mul_sum, sum_range, sum_comm (γ := _ × _)]
  --> ⊢ ∑ x, ∑ y, ∑ x_1, wideQ e ↑x_1.1.1 ↑x ↑x_1.2.1 * wideQ e2 ↑x_1.1.2 ↑x ↑x_1.2.2 * (wideQ e ↑x_1.1.1 ↑y ↑x_1.2.1 * wideQ e2 ↑x_1.1.2 ↑y ↑x_1.2.2) = ∑ i, ∑ i_1, wideGram e ↑i ↑i_1 * wideGram e2 ↑i ↑i_1
  congr! 2
  --> x✝¹ : Fin d;  a✝¹ : x✝¹ ∈ univ;  x✝ : Fin d;  a✝ : x✝ ∈ univ
  --> ⊢ ∑ x, wideQ e ↑x.1.1 ↑x✝¹ ↑x.2.1 * wideQ e2 ↑x.1.2 ↑x✝¹ ↑x.2.2 * (wideQ e ↑x.1.1 ↑x✝ ↑x.2.1 * wideQ e2 ↑x.1.2 ↑x✝ ↑x.2.2) = wideGram e ↑x✝¹ ↑x✝ * wideGram e2 ↑x✝¹ ↑x✝
  simp only [wideGram, h.d_eq, h2.d_eq, sum_range, sum_mul_sum, Fintype.sum_prod_type, mul_mul_mul_comm _ (wideQ e2 ..)]

omit [Tube.Wide.Holds] in
lemma leg_even (h : Side (g / 2) d) (hg : g % 2 = 0) : tubeN g = d ∧ leg w g d d = vtx (wideSide w g) d :=
  ⟨by simp [tubeN, hg, h.d_eq], by ext; simp [leg, tubeT, hg, wideSide]⟩

lemma leg_odd (h : Side (g / 2) d) (hg : g % 2 ≠ 0) (hw : w ≠ 0) : leg w g d _ = gam (g / 2) d := by
  ext s a; /-> s : Fin d;  a j✝ : Fin (hxChi (g / 2))  ⊢ leg w g d (hxChi (g / 2)) s a j✝ = gam (g / 2) d s a j✝ -/ simp [-Nat.mod_two_not_eq_zero, leg, tubeT, hg, hw, h.gam.get_eq s.2 a.2]

omit [Tube.Wide.Holds] in
lemma side (h : Side (g / 2) d) : Side (wideSide w g) d := by unfold wideSide; split; exacts [h.other, h]

lemma maj_leg (h : Side (g / 2) d) : Hex.Sym (leg w g d (tubeN g)) ∧ Maj (leg w g d (tubeN g)) ⟨0, h.d_pos⟩ sec1 (wideLeg w g) := …  -- left out, as it's much like another proof

variable (hc : c < 6 * hxSlabs)
include hc

omit [Tube.Wide.Holds] hc in
lemma leg_slab (q) : tubeLeg c q / 2 / 2 = c / 6 ∨ 4 ≤ q := by unfold tubeLeg; /-> ⊢ ((2 * if q % 2 = 0 then 2 * (c / 6) else c / 3) + (c % 3 + q / 2) / 2) / 2 / 2 = c / 6 ∨ 4 ≤ q -/ split <;> omega

omit [Tube.Wide.Holds] in
lemma leg_side {q} (hq : q < 4) : Side (tubeLeg c q / 2) (hxDim (c / 6)) :=
  have := leg_slab (c := c) q
  ⟨by omega, congrArg _ (by omega)⟩

lemma G_sym {q q'} (h : q < 4) (h' : q' < 4) : (G c w q q')ᵀ = G c w q q' :=
  gate_sym (maj_leg (leg_side hc h)).1 (maj_leg (leg_side hc h')).1

lemma blk_G {q q'} (h : q < 4) (h' : q' < 4) (j k) : Blk (G c w q q') sec2 j k (wideGate w (tubeLeg c q) (tubeLeg c q') j k) := by
  have a := leg_side hc h
  --> a : Side (tubeLeg c q / 2) (hxDim (c / 6))
  have b := leg_side hc h'
  --> b : Side (tubeLeg c q' / 2) (hxDim (c / 6))
  simp only [wideGate]
  --> ⊢ Blk (G c w q q') sec2 j k (if tubeLeg c q % 2 = 0 ∧ tubeLeg c q' % 2 = 0 ∧ wideSide w (tubeLeg c q') ≤ wideSide w (tubeLeg c q) then √(↑(wideN (wideSide w (tubeLeg c q)) (wideSide w (tubeLeg c q') % 2) j k) / 1099511627776 * (↑(wideN (wideSide w (tubeLeg c q)) (wideSide w (tubeLeg c q') % 2) k j) / 1099511627776)) else min (widePair w (tubeLeg c q) (tubeLeg c q') j k) (widePair w (tubeLeg c q) (tubeLeg c q') k j))
  split_ifs with H
  --> H : tubeLeg c q % 2 = 0 ∧ tubeLeg c q' % 2 = 0 ∧ wideSide w (tubeLeg c q') ≤ wideSide w (tubeLeg c q)
  --> ⊢ Blk (G c w q q') sec2 j k …
  · unfold G Ix
    --> ⊢ Blk (gate (leg w (tubeLeg c q) (hxDim (c / 6)) (tubeN (tubeLeg c q))) (leg w (tubeLeg c q') (hxDim (c / 6)) (tubeN (tubeLeg c q')))) sec2 j k …
    rw [(leg_even (w := w) a H.1).1, (leg_even (w := w) b H.2.1).1, (leg_even a H.1).2, (leg_even b H.2.1).2]
    --> ⊢ Blk (gate (vtx (wideSide w (tubeLeg c q)) (hxDim (c / 6))) (vtx (wideSide w (tubeLeg c q')) (hxDim (c / 6)))) sec2 j k …
    refine (vertices (side a) (side b) ?_ H.2.2) j k
    --> ⊢ wideSide w (tubeLeg c q') / 2 = wideSide w (tubeLeg c q) / 2
    have := leg_slab (c := c) q
    --> this : tubeLeg c q / 2 / 2 = c / 6 ∨ 4 ≤ q
    have := leg_slab (c := c) q'
    --> this : tubeLeg c q' / 2 / 2 = c / 6 ∨ 4 ≤ q'
    unfold wideSide zipOther
    --> ⊢ (if w = 0 then if tubeLeg c q' / 2 % 2 = 0 then tubeLeg c q' / 2 + 1 else tubeLeg c q' / 2 - 1 else tubeLeg c q' / 2) / 2 = (if w = 0 then if tubeLeg c q / 2 % 2 = 0 then tubeLeg c q / 2 + 1 else tubeLeg c q / 2 - 1 else tubeLeg c q / 2) / 2
    split_ifs <;> omega
  --> H : ¬(tubeLeg c q % 2 = 0 ∧ tubeLeg c q' % 2 = 0 ∧ wideSide w (tubeLeg c q') ≤ wideSide w (tubeLeg c q))
  --> ⊢ Blk (G c w q q') sec2 j k (min … …)
  have := (maj_leg (w := w) a).2.gate (maj_leg (w := w) b).2 fun t => Matrix.ext fun _ _ => (maj_leg a).1 ..
  --> this : ∀ (j k : ℕ), Blk (gate (leg w (tubeLeg c q) (hxDim (c / 6)) (tubeN (tubeLeg c q))) (leg w (tubeLeg c q') (hxDim (c / 6)) (tubeN (tubeLeg c q')))) sec2 j k (∑ i ∈ range 2, ∑ l ∈ range 4, (if l % 2 = j % 2 then wideLeg w (tubeLeg c q) i (l / 2) (j / 2) else 0) * if l / 2 = k / 2 then wideLeg w (tubeLeg c q') i (l % 2) (k % 2) else 0)
  exact (this j k).min ((this k j).symm (G_sym hc h h'))

lemma frob_G {q q'} (h : q < 4) (h' : q' < 4) : ∑ x : _ × _, G c 1 q q' x.1 x.2 ^ 2 ≤ wideFrob2 (tubeLeg c q) (tubeLeg c q') := by
  have a := leg_side hc h
  --> a : Side (tubeLeg c q / 2) (hxDim (c / 6))
  have b := leg_side hc h'
  --> b : Side (tubeLeg c q' / 2) (hxDim (c / 6))
  simp only [wideFrob2]
  --> ⊢ ∑ x, G c 1 q q' x.1 x.2 ^ 2 ≤ if tubeLeg c q % 2 = 0 ∧ tubeLeg c q' % 2 = 0 then ∑ s ∈ range (hxDim (tubeLeg c q / 2 / 2)), ∑ t ∈ range (hxDim (tubeLeg c q / 2 / 2)), ↑(wideGram (tubeLeg c q / 2) s t) / 1099511627776 * (↑(wideGram (tubeLeg c q' / 2) s t) / 1099511627776) else wideFrob (tubeLeg c q) * wideFrob (tubeLeg c q')
  split_ifs with H
  --> H : tubeLeg c q % 2 = 0 ∧ tubeLeg c q' % 2 = 0  ⊢ ∑ x, G c 1 q q' x.1 x.2 ^ 2 ≤ …
  · unfold G Ix
    --> ⊢ ∑ x, gate (leg 1 (tubeLeg c q) (hxDim (c / 6)) (tubeN (tubeLeg c q))) (leg 1 (tubeLeg c q') (hxDim (c / 6)) (tubeN (tubeLeg c q'))) x.1 x.2 ^ 2 ≤ …
    rw [(leg_even (w := 1) a H.1).1, (leg_even (w := 1) b H.2).1, (leg_even a H.1).2, (leg_even b H.2).2, a.d_eq]
    --> ⊢ ∑ x, gate (vtx (wideSide 1 (tubeLeg c q)) (hxDim (c / 6))) (vtx (wideSide 1 (tubeLeg c q')) (hxDim (c / 6))) x.1 x.2 ^ 2 ≤ ∑ s ∈ range (hxDim (c / 6)), ∑ t ∈ range (hxDim (c / 6)), …
    exact frob_vertices a b
  --> H : ¬(tubeLeg c q % 2 = 0 ∧ tubeLeg c q' % 2 = 0)
  --> ⊢ ∑ x, G c 1 q q' x.1 x.2 ^ 2 ≤ wideFrob (tubeLeg c q) * wideFrob (tubeLeg c q')
  have {g d} (a : Side (g / 2) d) : ∑ s, ∑ a, ∑ b, leg 1 g d (tubeN g) s a b ^ 2 = wideFrob g := by
    unfold wideFrob
    --> ⊢ ∑ s, ∑ a, ∑ b, leg 1 g d (tubeN g) s a b ^ 2 = if g % 2 = 0 then chanFrobV (g / 2) else chanFrobGam (g / 2)
    split_ifs with H
    --> H : g % 2 = 0  ⊢ ∑ s, ∑ a, ∑ b, leg 1 g d (tubeN g) s a b ^ 2 = chanFrobV (g / 2)
    · rw [(leg_even (w := 1) a H).1, (leg_even a H).2, frob_vtx a]; /-> ⊢ ∑ s, ∑ a, ∑ b, vtx (wideSide 1 g) d s a b ^ 2 = ∑ s, ∑ a, ∑ b, vtx (g / 2) d s a b ^ 2 -/ rfl
    --> H : ¬g % 2 = 0  ⊢ ∑ s, ∑ a, ∑ b, leg 1 g d (tubeN g) s a b ^ 2 = chanFrobGam (g / 2)
    · rw [tubeN, if_neg H, leg_odd a H one_ne_zero, frob_gam a]
  rw [← this a, ← this b]
  --> ⊢ ∑ x, G c 1 q q' x.1 x.2 ^ 2 ≤ (∑ s, ∑ a, ∑ b, leg 1 (tubeLeg c q) (hxDim (c / 6)) (tubeN (tubeLeg c q)) s a b ^ 2) * ∑ s, ∑ a, ∑ b, leg 1 (tubeLeg c q') (hxDim (c / 6)) (tubeN (tubeLeg c q')) s a b ^ 2
  exact frob_gate ..

-- Left out here: 30 repetitive declarations (crude, sum_runs, sum_mul_range, …, entry_near).
end Zip.Wide
namespace Tube
open Matrix Finset Cyl Numerics1 NL
variable {c w g d B b r k n : ℕ}

lemma tail_eq [Sides.Holds] (h : Side (g / 2) d) (hb : b < B) (le : B ≤ tubeN g) :
    tubeTail w g d B b = ∑ a ∈ range (tubeN g), if a < B then 0 else ∑ s ∈ range d, tubeT w g s a b ^ 2 := by
  simp only [tubeTail]
  --> ⊢ (if g % 2 = 0 then … else if w = 0 then 0 else ∑ x ∈ range d, ∑ k ∈ range (nlLen (hxGam (g / 2)) x b), if nlCol (nlStart (hxGam (g / 2)) x b + k) < B then 0 else nlVal (nlStart (hxGam (g / 2)) x b + k) ^ 2) = ∑ a ∈ range (tubeN g), if a < B then 0 else ∑ s ∈ range d, tubeT w g s a b ^ 2
  split_ifs with hg hw
  --> hg : g % 2 = 0  ⊢ (∑ a ∈ range (tubeN g), …) = …
  · rfl
  --> hg : ¬g % 2 = 0;  hw : w = 0
  --> ⊢ 0 = ∑ a ∈ range (tubeN g), if a < B then 0 else ∑ s ∈ range d, tubeT w g s a b ^ 2
  · exact (sum_eq_zero fun a _ => ite_eq_left_iff.2 fun _ => by simp only [tubeT, hg, hw, show a ≠ b by omega]; simp).symm
  --> hg : ¬g % 2 = 0;  hw : ¬w = 0  ⊢ (∑ x ∈ range d, …) = …
  simp only [tubeN, tubeT, hg, hw, if_false] at le ⊢
  --> le : B ≤ hxChi (g / 2)
  --> ⊢ … = ∑ x ∈ range (hxChi (g / 2)), if x < B then 0 else ∑ x_1 ∈ range d, nlGet (hxGam (g / 2)) x_1 x b ^ 2
  rw [sum_congr rfl fun s hs => h.gam.sum_row (mem_range.1 hs) (hb.trans_le le) fun a x => if a < B then 0 else x ^ 2, sum_comm]
  --> ⊢ (∑ y ∈ range (hxChi (g / 2)), ∑ x ∈ range d, if y < B then 0 else entry (hxGam (g / 2)) x b y ^ 2) = …
  refine sum_congr rfl fun a ha => ?_
  --> a : ℕ;  ha : a ∈ range (hxChi (g / 2))
  --> ⊢ (∑ x ∈ range d, if a < B then 0 else entry (hxGam (g / 2)) x b a ^ 2) = if a < B then 0 else ∑ x ∈ range d, nlGet (hxGam (g / 2)) x a b ^ 2
  split_ifs
  --> h✝ : a < B  ⊢ ∑ x ∈ range d, 0 = 0
  · simp
  --> h✝ : ¬a < B
  --> ⊢ ∑ x ∈ range d, entry (hxGam (g / 2)) x b a ^ 2 = ∑ x ∈ range d, nlGet (hxGam (g / 2)) x a b ^ 2
  · exact sum_congr rfl fun s hs => by
      --> s : ℕ;  hs : s ∈ range d  ⊢ entry (hxGam (g / 2)) s b a ^ 2 = nlGet (hxGam (g / 2)) s a b ^ 2
      rw [mem_range] at hs ha
      --> ha : a < hxChi (g / 2);  hs : s < d
      rw [h.gam.get_eq hs ha, ← h.gam.entry_tr hs ha (hb.trans_le le), h.gam_tr]

lemma ptr_mono (h : r ≤ n) : tubePtr c w r ≤ tubePtr c w n := sum_le_sum_of_subset (range_mono h)

lemma ptr_lt (hr : r < n) (hk : k < tubeRun c w r) : tubePtr c w r + k < tubePtr c w n :=
  lt_of_lt_of_le (by simpa [tubePtr, sum_range_succ]) (ptr_mono hr)

lemma sum_len (n : ℕ) (f : ℕ → ℝ) :
    ∑ k ∈ range (tubeLen c w n), f k = ∑ r ∈ range (tubeRuns c w n), ∑ k ∈ range (tubeRun c w r), f (tubePtr c w r + k) := sum_runs ..

lemma side_leg (hc : c < 6 * hxSlabs) {q : ℕ} (hq : q < 4) : Side (tubeLeg c q / 2) (hxDim (c / 6)) :=
  ⟨by grind [tubeLeg], congrArg _ (by grind [tubeLeg])⟩

variable [Layer.Holds]

lemma image_eq (hc : c < 6 * hxSlabs) (hw : w < 2) (hn : tubeRuns c w n ≤ tubeRuns c w 0) (f g : ℕ → ℝ) :
    ∑ r ∈ range (tubeRuns c w n), f (tubeIdx c w w 0 (tubePtr c w r)) * ∑ k ∈ range (tubeRun c w r), g (tubePtr c w r + k) * tubeX c w (tubePtr c w r + k) =
      ∑ k ∈ range (tubeLen c w n), tubeX c w k * (f (tubeIdx c w w 0 k) * g k) := …  -- left out, as it's much like another proof

lemma get_eq (hc : c < 6 * hxSlabs) (hw : w < 2) (a0 a1 a2 a3 : ℕ) : tubeGet c w a0 a1 a2 a3 = ∑ k ∈ range (tubeLen c w 0),
    if a0 = tubeAt c w k 0 ∧ a1 = tubeAt c w k 1 ∧ a2 = tubeAt c w k 2 ∧ a3 = tubeAt c w k 3 then tubeX c w k else 0 := by
  rw [sum_len]
  --> ⊢ tubeGet c w a0 a1 a2 a3 = ∑ r ∈ range (tubeRuns c w 0), ∑ k ∈ range (tubeRun c w r), if a0 = tubeAt c w (tubePtr c w r + k) 0 ∧ a1 = tubeAt c w (tubePtr c w r + k) 1 ∧ a2 = tubeAt c w (tubePtr c w r + k) 2 ∧ a3 = tubeAt c w (tubePtr c w r + k) 3 then tubeX c w (tubePtr c w r + k) else 0
  refine sum_congr rfl fun r hr => ite_eq_left_iff.2 fun ne => (sum_eq_zero fun k hk => if_neg fun e => ne (e.1.trans ?_)).symm
  --> r : ℕ;  hr : r ∈ range (tubeRuns c w 0);  ne : ¬a0 = tubeAt c w (tubePtr c w r) 0;  k : ℕ
  --> hk : k ∈ range (tubeRun c w r)
  --> e : a0 = tubeAt c w (tubePtr c w r + k) 0 ∧ a1 = tubeAt c w (tubePtr c w r + k) 1 ∧ a2 = tubeAt c w (tubePtr c w r + k) 2 ∧ a3 = tubeAt c w (tubePtr c w r + k) 3
  --> ⊢ tubeAt c w (tubePtr c w r + k) 0 = tubeAt c w (tubePtr c w r) 0
  rw [mem_range] at hr hk
  --> hr : r < tubeRuns c w 0;  hk : k < tubeRun c w r
  have := (Layer.Holds.pairs c hc w hw 0 two_pos 0 two_pos).2 w hw
  --> this : ∀ k < tubeLen c w 0, tubePair c w (0 * tubeTwo c w) 0 (tubeIdx c w w 0 k) = tubeAt c w k (tubePos w 0 0)
  rw [show tubePos w 0 0 = 0 from ite_self _] at this
  --> this : ∀ k < tubeLen c w 0, tubePair c w (0 * tubeTwo c w) 0 (tubeIdx c w w 0 k) = tubeAt c w k 0
  have lt := ptr_lt hr hk
  --> lt : tubePtr c w r + k < tubePtr c w (tubeRuns c w 0)
  rw [← this _ lt, (Layer.Holds.runs c hc w hw).2 r hr k hk, this _ (Nat.lt_of_add_right_lt lt)]

-- Left out here: 17 repetitive declarations (leg_pos, Pr, At, …, legRow_even).
end Tube
namespace Tube
open Matrix Numerics1 NL Hex Cyl
variable {c e d i L : ℕ}
variable [Tube.Out.Holds]

lemma legRow_odd (h : Side e d) : ∃ y, legRow L d (2 * e + 1) = vecMulVec (ring L (gam e d) (sig e _)) y := by
  have e2 : (2 * e + 1) / 2 = e := by omega
  rw [legRow, show tubeN (2 * e + 1) = hxChi e by simp [tubeN, e2]]
  --> ⊢ ∃ y, row L (leg 0 (2 * e + 1) d (hxChi e)) (leg 1 (2 * e + 1) d (hxChi e)) = …
  refine ⟨_, .trans ?_ (row_cap _ _ fun s => if s.val = 0 then 1 else 0)⟩
  --> ⊢ … = row L (fun s => (if ↑s = 0 then 1 else 0) • diagonal (sig e (hxChi e))) (gam e d)
  congr <;> ext s a b
  --> s : Fin d;  a b : Fin (hxChi e)
  --> ⊢ leg 0 (2 * e + 1) d (hxChi e) s a b = ((if ↑s = 0 then 1 else 0) • diagonal (sig e (hxChi e))) a b
  · by_cases hs : s.val = 0 <;> simp [leg, tubeT, e2, hs, diagonal_apply, Fin.ext_iff, sig]
  --> s : Fin d;  a b : Fin (hxChi e)  ⊢ leg 1 (2 * e + 1) d (hxChi e) s a b = gam e d s a b
  · simp [leg, tubeT, e2, h.gam.get_eq s.2 a.2]

theorem ip_mem (hc : c < 6 * hxSlabs) (ok : 0 < tubeOut 0 c L) :
    let R q := legRow L (hxDim (c / 6)) (tubeLeg c q)
    ip (R 0 * (R 1)ᵀ) (R 2 * (R 3)ᵀ) ∈ Set.Icc (tubeOut 0 c L) (tubeOut 1 c L) := …  -- left out, as it's much like another proof

theorem near (h : i < hxSlabs) (ok : tubeOK i L = 1) (he : e / 2 = i) :
    let A := row L (vtx (2 * i + 1) (hxDim i)) (vtx (2 * i) _) * (row L (vtx (zipOther e) _) (vtx e _))ᵀ
    NearLine A (ring L (gam (2 * i) _) (sig (2 * i) _)) (tubeGap e L) ∧ ip A A ≤ tubeOut 1 (3 * e) L := by
  let R k := legRow L (hxDim i) (2 * (2 * i) + k) * (legRow L _ (2 * e + k))ᵀ
  have k (j) (hj : j < 3 := by decide) : ip (R (j / 2)) (R ((j + 1) / 2)) ∈ Set.Icc (tubeOut 0 (3 * e + j) L) (tubeOut 1 (3 * e + j) L) := by
    have := ip_mem (c := 3 * e + j) (L := L) (by omega) (by convert (of_ite ok).2 (3 * (e % 2) + j) (by omega) using 2; /-> ⊢ 3 * e + j = 6 * i + (3 * (e % 2) + j) -/ omega)
    --> this : have R := fun q => legRow L (hxDim ((3 * e + j) / 6)) (tubeLeg (3 * e + j) q); ip (R 0 * (R 1)ᵀ) (R 2 * (R 3)ᵀ) ∈ Set.Icc (tubeOut 0 (3 * e + j) L) (tubeOut 1 (3 * e + j) L)
    unfold tubeLeg at this
    --> this : have R := fun q => legRow L (hxDim ((3 * e + j) / 6)) ((2 * if q % 2 = 0 then 2 * ((3 * e + j) / 6) else (3 * e + j) / 3) + ((3 * e + j) % 3 + q / 2) / 2); …
    rwa [show (3 * e + j) / 6 = i by omega, show (3 * e + j) / 3 = e by omega, show (3 * e + j) % 3 = j by omega] at this
  intro A
  --> A : Matrix (Fin L → Fin (hxDim i)) (Fin L → Fin (hxDim i)) ℝ
  --> ⊢ NearLine A (ring L (gam (2 * i) (hxDim i)) (sig (2 * i) (hxChi (2 * i)))) (tubeGap e L) ∧ ip A A ≤ tubeOut 1 (3 * e) L
  have hA : R 0 = A := by simp [R, A, legRow_even (.even h), legRow_even ⟨by omega, congrArg _ he⟩, zipOther]
  obtain ⟨y, hy⟩ := legRow_odd (L := L) (.even h)
  --> y : (Fin L → Fin (hxDim i)) → ℝ
  --> hy : legRow L (hxDim i) (2 * (2 * i) + 1) = vecMulVec (ring L (gam (2 * i) (hxDim i)) (sig (2 * i) (hxChi (2 * i)))) y
  exact hA ▸ ⟨near_of_ip ((congrArg (· * _) hy).trans (vecMulVec_mul ..)) (abs_nonneg _) (k 0).2 (k 1).1 (k 2).2, (k 0).2⟩

theorem gap (h : i < hxSlabs) (ok : tubeOK i L = 1) :
    let T := rowT L (vtx (2 * i) (hxDim i)) (vtx (2 * i + 1) _)
    let r := ring L (gam (2 * i) _) (sig (2 * i) _)
    NearLine T r (tubeNu1 i L) ∧ NearLine (T ^ 2) r (tubeNu i L) ∧ frob (T ^ 2) ≤ tubeF i L := …  -- left out, as it's much like another proof

end Tube

end

section -- Top.Enclosed







namespace Cyl
open Numerics1

theorem enclosed [Top.Encl.Holds] : Peps.Enclosed := by
  intro i hi k hk
  --> i : ℕ;  hi : i < hxSlabs;  k : ℕ;  hk : k ≤ hxLast
  --> ⊢ Hex.torusZ (hxL k) (hxN k) (NL.vtx (2 * i) (hxDim i)) (NL.vtx (2 * i + 1) (hxDim i)) ∈ Set.Icc (Real.exp (↑(hxL k) * ↑(hxN k) * hxLo i k)) (Real.exp (↑(hxL k) * ↑(hxN k) * hxHi i k))
  replace hk := Nat.lt_succ_of_le hk
  --> hk : k < hxLast.succ
  obtain ⟨hL, hN⟩ := Peps.Tori.Holds.sizes k hk
  --> hL : 2 < hxL k;  hN : hxL k ≤ hxN k
  obtain ⟨f0, f1⟩ := Top.Encl.Holds.first i hi k hk
  --> f0 : 0 < fsOut0 0 i (hxL k);  f1 : 0 < fsOut1 0 i (hxL k)
  obtain ⟨t1, t2, t3⟩ := Tube.gap hi (Top.Encl.Holds.tube i hi k hk)
  --> t1 : Hex.NearLine (Hex.rowT (hxL k) (NL.vtx (2 * i) (hxDim i)) (NL.vtx (2 * i + 1) (hxDim i))) (Hex.ring (hxL k) (NL.gam (2 * i) (hxDim i)) (NL.sig (2 * i) (hxChi (2 * i)))) (tubeNu1 i (hxL k))
  --> t2 : Hex.NearLine (Hex.rowT (hxL k) (NL.vtx (2 * i) (hxDim i)) (NL.vtx (2 * i + 1) (hxDim i)) ^ 2) (Hex.ring (hxL k) (NL.gam (2 * i) (hxDim i)) (NL.sig (2 * i) (hxChi (2 * i)))) (tubeNu i (hxL k))
  --> t3 : frob (Hex.rowT (hxL k) (NL.vtx (2 * i) (hxDim i)) (NL.vtx (2 * i + 1) (hxDim i)) ^ 2) ≤ tubeF i (hxL k)
  have h0 := Top.Encl.Holds.pos i hi k hk
  --> h0 : 0 < topZ 0 i k
  have h : _ ∈ Set.Icc (topZ 0 i k) (topZ 1 i k) := Known.out ⟨Zip.right hi hL.le, Zip.left hi hL.le,
    Zip.len_ring (.even hi) hL.le, Zip.len_ring (.odd hi) hL.le, First.overlap hi f0, First.sandwich hi f1, t1, t2, t3⟩ h0
  --> h : (Hex.rowT (hxL k) (NL.vtx (2 * i) (hxDim i)) (NL.vtx (2 * i + 1) (hxDim i)) ^ hxN k).trace ∈ Set.Icc (topZ 0 i k) (topZ 1 i k)
  have ne : (hxL k * hxN k : ℝ) ≠ 0 := mul_ne_zero (Nat.cast_ne_zero.2 (by omega)) (Nat.cast_ne_zero.2 (by omega))
  rwa [Top.Encl.Holds.hxLo_eq, Top.Encl.Holds.hxHi_eq, mul_div_cancel₀ _ ne, mul_div_cancel₀ _ ne, Real.exp_log h0,
    Real.exp_log (h0.trans_le (h.1.trans h.2))]

end Cyl

end

section -- Peps.Lower



namespace Peps
open Numerics1

theorem lower [Low.Holds] (h : Enclosed) : pepsLower ≤ value := by
  have ⟨h0, h1⟩ : 0 < hxSlabs ∧ 1 < hxSlabs := by have := Low.Holds.slabs; /-> this : hxSlabs = 2 -/ omega
  have hL := Tori.Holds.wide
  --> hL : ∀ k < hxLast + 1, 16 < hxL k
  have ⟨_, hN⟩ := Tori.Holds.sizes _ (lt_add_one _)
  --> left✝ : 2 < hxL hxLast;  hN : hxL hxLast ≤ hxN hxLast
  exact rayleigh invar_trial (isSlab h0) (isSlab h1) (hL _ (lt_add_one _)) hN (h.shift le_rfl 0 h0).2 (h.shift le_rfl 1 h1).1

end Peps

end

section -- Top.MainL




/-- tools/ship.py fills in the bound. -/
theorem main : Facts → Lower (0.878653781431031456732043) := fun f =>
  have := Top.BoundL.holds f
  Top.BoundL.Holds.bound.trans (Peps.lower Cyl.enclosed)

end
```

## Numerical facts for the upper bound

The proof assumes some finite numerical facts, as the proposition `Facts`, with their definitions in the namespace `Numerics`. They were checked in ball arithmetic by a generated program, which isn't shown.

Some assertions are random. `Passes d` says that those hold for a draw `d` of independent uniform numbers, whose law is `Chance.law`. Of them, `Facts` says only that they hold with probability above 10⁻⁹.

## Proof for the upper bound

What is the same as in the lower bound's proof, or nearly so, is left out.

```lean
-- Left out here: 207 repetitive declarations (sealEq, _aux_Proof___elabRules_commandSealed_copy__1, «termSealed%_», …, Holds).
theorem Vm.Run.holds (h : Facts) : _root_.Vm.Run.Holds := …  -- left out, as it's much like another proof
class Zip.All.Holds : Prop where
  [parent0 : _root_.Zip.Ring.Holds]
  [parent1 : _root_.Sketch.Piece.Holds]
  [parent2 : _root_.Vm.Run.Holds]
attribute [instance] Zip.All.Holds.parent0
attribute [instance] Zip.All.Holds.parent1
attribute [instance] Zip.All.Holds.parent2
theorem Zip.All.holds (h : Facts) : _root_.Zip.All.Holds := …  -- left out, as it's much like another proof
class First.Mod.Holds : Prop where
  [parent0 : _root_.NL.Sides.Holds]
  «primes» : (∀ «i» : ℕ, «i» < (32768 : ℕ) → (((33554432 : ℕ) ≤ (Numerics1.«fsPrime» «i»)) ∧ (((Numerics1.«fsPrime» «i») < (Numerics1.«fsPrime» («i» + (1 : ℕ)))) ∧ (((Numerics1.«fsPrime» «i») < (36000000 : ℕ)) ∧ (∀ «q» : ℕ, «q» … (the rest restates the numerics in Lean)
attribute [instance] First.Mod.Holds.parent0
theorem First.Mod.holds (h : Facts) : _root_.First.Mod.Holds := …  -- left out, as it's much like another proof
class First.Test.Holds : Prop where
  [parent0 : _root_.First.Mod.Holds]
  [parent1 : _root_.NL.Fast.Holds]
  «loop» : (1 : ℝ) / 10 ^ 9 < Chance.law.real {«draw» : Chance.Draw | (∀ «i» : ℕ, «i» < (Numerics1.«hxSlabs») → ((Numerics1.«fsThrice» «draw» (0 : ℕ) ((2 : ℕ) * «i») (((2 : ℕ) * «i») + (1 : … (the rest restates the numerics in Lean)
attribute [instance] First.Test.Holds.parent0
attribute [instance] First.Test.Holds.parent1
theorem First.Test.holds (h : Facts) : _root_.First.Test.Holds := …  -- left out, as it's much like another proof

-- Left out here: 17 repetitive declarations (Holds, holds, Holds, …, Holds).
theorem Peps.Crude.holds (h : Facts) : _root_.Peps.Crude.Holds := @_root_.Peps.Crude.Holds.mk (sealed% h.2.2.2.2.2.2.2.2.2.2.2.2.2.2.2.2.2.2.2.2.2.2.2.2.2.2.2.2.2.2.2.2.1)
class Peps.Up.Holds : Prop where
  [parent0 : _root_.Peps.Tori.Holds]
  [parent1 : _root_.Peps.Crude.Holds]
  «slabs» : ((Numerics1.«hxSlabs») = (3 : ℕ))
attribute [instance] Peps.Up.Holds.parent0
attribute [instance] Peps.Up.Holds.parent1
theorem Peps.Up.holds (h : Facts) : _root_.Peps.Up.Holds := @_root_.Peps.Up.Holds.mk (_root_.Peps.Tori.holds h) (_root_.Peps.Crude.holds h) (sealed% h.2.2.2.2.2.2.2.2.2.2.2.2.2.2.2.2.2.2.2.2.2.2.2.2.2.2.2.2.2.2.2.2.2.1)
class Top.BoundU.Holds : Prop where
  [parent0 : _root_.Top.Encl.Holds]
  [parent1 : _root_.Peps.Up.Holds]
  «bound» : (Numerics1.«pepsUpper» ≤ (0.878653781431031457662550 : ℝ))
attribute [instance] Top.BoundU.Holds.parent0
attribute [instance] Top.BoundU.Holds.parent1
theorem Top.BoundU.holds (h : Facts) : _root_.Top.BoundU.Holds := @_root_.Top.BoundU.Holds.mk (_root_.Top.Encl.holds h) (_root_.Peps.Up.holds h) (sealed% h.2.2.2.2.2.2.2.2.2.2.2.2.2.2.2.2.2.2.2.2.2.2.2.2.2.2.2.2.2.2.2.2.2.2.1)

-- Left out here: 1236 repetitive declarations (instNonemptyOfAddGroup_proof, instAddLeftMonoReal_proof, instAddRightMonoReal_proof, …, value).
section
namespace Peps
open Numerics1

lemma crude [Crude.Holds] : value ≤ pepsCrude :=
  have t : Saw.IsTree fun a b up k v => Saw.args (sawX a b up k v) := fun _ _ _ _ _ _ => sawX.eq_def ..
  (t.value (G := sawStep) rfl _ _ _ Crude.Holds.depth).2

variable [Up.Holds] (h : Enclosed)
include h

lemma temple_step {k : ℕ} {u : ℝ} (hk : k ≤ hxLast) (hu : value ≤ u) : value ≤ pepsTemple k u := by
  have ⟨h0, h1, h2⟩ : 0 < hxSlabs ∧ 1 < hxSlabs ∧ 2 < hxSlabs := by have := Up.Holds.slabs; /-> this : hxSlabs = 3 -/ omega
  have hL := Tori.Holds.wide
  --> hL : ∀ k < hxLast + 1, 16 < hxL k
  have ⟨_, hN⟩ := Tori.Holds.sizes k (by omega)
  --> left✝ : 2 < hxL k;  hN : hxL k ≤ hxN k
  unfold pepsTemple
  --> ⊢ value ≤ if 0.1895 * pepsFar k u < 1 then pepsMean k + pepsFar k u / (1 - 0.1895 * pepsFar k u) * pepsVar k + pepsFinite k else u
  split_ifs with hg
  --> hg : 0.1895 * pepsFar k u < 1
  --> ⊢ value ≤ pepsMean k + pepsFar k u / (1 - 0.1895 * pepsFar k u) * pepsVar k + pepsFinite k
  exacts [temple invar_trial (isSlab h0) (isSlab h1) (isSlab h2) (hL k (by omega)) hN (h.shift hk 0 h0).2 (h.shift hk 1 h1).1 (h.shift hk 2 h2).2 hu rfl hg, hu]

theorem upper : value ≤ pepsUpper := by
  suffices ∀ k ≤ hxLast + 1, value ≤ pepsBound k from temple_step h le_rfl (this _ le_rfl)
  --> ⊢ ∀ k ≤ hxLast + 1, value ≤ pepsBound k
  intro k hk
  --> k : ℕ;  hk : k ≤ hxLast + 1
  induction k with rw [pepsBound]
  --> hk : 0 ≤ hxLast + 1  ⊢ value ≤ if 0 = 0 then pepsCrude else pepsTemple (0 - 1) (pepsBound (0 - 1))
  | zero => exact crude
  --> ih : k ≤ hxLast + 1 → value ≤ pepsBound k;  hk : k + 1 ≤ hxLast + 1
  --> ⊢ value ≤ if k + 1 = 0 then pepsCrude else pepsTemple (k + 1 - 1) (pepsBound (k + 1 - 1))
  | succ k ih => exact temple_step h (by omega) (ih (by omega))

end Peps

end

section -- Top.MainU




/-- tools/ship.py fills in the bound. -/
theorem main : Facts → Upper (0.878653781431031457662550) := fun f =>
  have := Top.BoundU.holds f
  (Peps.upper Cyl.enclosed).trans Top.BoundU.Holds.bound

end
```
